# Energy of LiMg⁷⁺ with its nuclei 1.6 bohr apart: bounds proved in Lean

## Problem

I want rigorous lower and upper bounds on the ground-state energy of LiMg⁷⁺ with its nuclei 1.6 bohr apart, in hartree. It has 8 electrons, whose total spin is free. The Hamiltonian is the nonrelativistic Coulomb one, with fixed point nuclei, and the energy includes their repulsion. The Lean file below gives their positions in bohr.

## Result

The exact value is between -185.84238 and -185.69993. The bounds differ by 0.077% of the size of the lower one.

## The claim in Lean 4

```lean
import Mathlib

open MeasureTheory

abbrev Space := EuclideanSpace ℝ (Fin 3)

/-- `N` quantum particles: their masses, their potential energy, and a condition on their wave function. -/
structure Particles (N : ℕ) where
  mass : Fin N → ℝ
  potential : (Fin N → Space) → ℝ
  Allowed : ((Fin N → Space) → ℝ) → Prop

def Particles.IsState {N : ℕ} (S : Particles N) (ψ : (Fin N → Space) → ℝ) : Prop :=
  ContDiff ℝ (⊤ : ℕ∞) ψ ∧ HasCompactSupport ψ ∧ S.Allowed ψ ∧ ∫ x, ψ x ^ 2 = 1

noncomputable def kinetic {N : ℕ} (mass : Fin N → ℝ) (ψ : (Fin N → Space) → ℝ)
    (x : Fin N → Space) : ℝ :=
  ∑ i, ∑ k, fderiv ℝ ψ x (Pi.single i (EuclideanSpace.single k 1)) ^ 2 / (2 * mass i)

noncomputable def Particles.energy {N : ℕ} (S : Particles N) (ψ : (Fin N → Space) → ℝ) : ℝ :=
  ∫ x, (kinetic S.mass ψ x + S.potential x * ψ x ^ 2)

noncomputable def Particles.groundEnergy {N : ℕ} (S : Particles N) : ℝ :=
  sInf (S.energy '' {ψ | S.IsState ψ})

/-- The Pauli principle for electrons, of which the first `up` have spin up and the rest spin down. -/
def Pauli {N : ℕ} (up : ℕ) (ψ : (Fin N → Space) → ℝ) : Prop :=
  ∀ i j : Fin N, i ≠ j → (i.val < up ↔ j.val < up) → ∀ x, ψ (x ∘ Equiv.swap i j) = -ψ x

/-- The Coulomb energy of electrons at `x`, among nuclei given as (charge, position). -/
noncomputable def coulomb {N : ℕ} (nuclei : List (ℝ × Space)) (x : Fin N → Space) : ℝ :=
  ∑ i, ((∑ j ∈ Finset.Iio i, 1 / ‖x i - x j‖) - (nuclei.map fun n => n.1 / ‖x i - n.2‖).sum)

/-- The Coulomb repulsion of the nuclei, with each pair counted once. -/
noncomputable def nuclearRepulsion : List (ℝ × Space) → ℝ
  | [] => 0
  | n :: rest => (rest.map fun m => n.1 * m.1 / ‖n.2 - m.2‖).sum + nuclearRepulsion rest

/-- `N` electrons, `up` of them with spin up, among fixed nuclei. -/
noncomputable def molecule (N up : ℕ) (nuclei : List (ℝ × Space)) : Particles N where
  mass _ := 1
  potential x := coulomb nuclei x + nuclearRepulsion nuclei
  Allowed := Pauli up

/-- The same particles, with a further condition on their wave function. -/
def Particles.restrict {N : ℕ} (S : Particles N) (P : ((Fin N → Space) → ℝ) → Prop) : Particles N :=
  { S with Allowed := fun ψ => S.Allowed ψ ∧ P ψ }

/-- The same particles, with `V` added to their potential energy. -/
def Particles.perturb {N : ℕ} (S : Particles N) (V : (Fin N → Space) → ℝ) : Particles N :=
  { S with potential := fun x => S.potential x + V x }

/-- The energy levels, by the min-max principle. They are counted from 0, with multiplicity. -/
noncomputable def Particles.level {N : ℕ} (S : Particles N) (k : ℕ) : ℝ :=
  sInf {E | ∃ ψ : Fin (k + 1) → (Fin N → Space) → ℝ, ∀ c : Fin (k + 1) → ℝ, ∑ a, c a ^ 2 = 1 →
    S.IsState (∑ a, c a • ψ a) ∧ S.energy (∑ a, c a • ψ a) ≤ E}

noncomputable def mean {N : ℕ} (f ψ : (Fin N → Space) → ℝ) : ℝ :=
  ∫ x, f x * ψ x ^ 2

/-- The value of `A` in the ground state, or its least value if there are several: the lower limit of
`A ψ` as the energy of `ψ` tends to the lowest. -/
noncomputable def Particles.groundValue {N : ℕ} (S : Particles N) (A : ((Fin N → Space) → ℝ) → ℝ) : ℝ :=
  sSup {a | ∃ ε > 0, ∀ ψ, S.IsState ψ → S.energy ψ ≤ S.groundEnergy + ε → a ≤ A ψ}

noncomputable def nuclei : List (ℝ × Space) :=
  [(12, !₂[0, 0, -0.32]), (3, !₂[0, 0, 1.28])]

noncomputable def quantity : ℝ :=
  (molecule 8 4 nuclei).groundEnergy

def Claim (bound : ℝ) : Prop :=
  bound ≤ quantity
```

## Numerical facts

These assertions were checked in ball arithmetic. The proof assumes them, as the proposition `Facts` about exact real numbers, with their definitions in the namespace `Numerics`. A body of `...` stands for an array in the certificate.

```python
# Coefficient k of a polynomial of degree n that lies below a function on the cell from r to R.
# d is the function's kth derivative in x^2 at x = r, and low bounds that derivative for all x >= r.
def qm_cell(n: Nat, r: Real, R: Real, k: Nat, d: Real, low: Real) -> Real:
    return (d if k < n else low) * (R**2 - r**2)**k / factorial(k) if r < R else (low if k == 0 else 0)

def qm_below_gaussian(c: Real, a: Real, n: Nat, r: Real, R: Real, k: Nat) -> Real:
    d = c * (-a)**k * exp(-a * r**2)
    return qm_cell(n, r, R, k, d, min(0, d))

def qm_below_shell(c: Real, a: Real, n: Nat, r: Real, R: Real, k: Nat) -> Real:
    d = c / a * (-a)**k * exp(-a * r**2)
    return qm_cell(n, r, R, k, d * (a * r**2 - k), -abs(d) * (a * r**2 + k + 1))

def qm_below_soft(c: Real, mu: Real, n: Nat, r: Real, R: Real, k: Nat) -> Real:
    d = c * (2 * mu / sqrt(pi)) * (-mu**2)**k * boys(k, mu**2 * r**2)
    return qm_cell(n, r, R, k, d, min(0, d))

def qm_below_power(c: Real, p: Nat, n: Nat, r: Real, R: Real, k: Nat) -> Real:
    d = c * prod(-(p / 2) - i for i in range(k)) / r**(p + 2 * k)
    return qm_cell(n, r, R, k, d, min(0, d))

def qm_below_poles(y: Real, z: Real, n: Nat, r: Real, R: Real, k: Nat) -> Real:
    return (qm_below_power(y, 2, n, r, R, k) + qm_below_power(z, 1, n, r, R, k) if 0 < r
        else 0 if k != 0 else y / R**2 + z / R if 0 < R and 0 <= 2 * y + z * R else -z**2 / (4 * y))

def momr(n: Nat, k: Nat, h: Real, u: Real, a: Real, b: Real) -> Real:
    return a if n == 0 else momr(n - 1, k + 1, h, u, u * a + k * h * b, a)
def mo(i: Nat, h: Real, u: Real) -> Real:
    return 1 if i == 0 else u if i == 1 else momr(i - 2, 2, h, u, u * u + h, u)
cpi = pi
def M1(i: Nat, a: Real, b: Real) -> Real:
    h = 1 / (a + a)
    u = b * h
    return sqrt(cpi / a) * exp(b * u * 0.5) * mo(i, h, u)
def cf(i: Nat, k: Nat, a: Real, b: Real, t: Real) -> Real:
    return choose(i, k) * (t / (a + t)) ** k * M1(i - k, a + t, b)
def I2(i: Nat, a: Real, b: Real, j: Nat, c: Real, d: Real, t: Real) -> Real:
    p = a + t
    l = t / p
    q = c + a * l
    e = d + b * l
    h = 1 / (p + p)
    u = b * h
    g = 1 / (q + q)
    v = e * g
    return sqrt(cpi / p) * exp(b * u * 0.5) * (sqrt(cpi / q) * exp(e * v * 0.5)) * sum(choose(i, k) * l ** k * mo(i - k, h, u) * mo(j + k, g, v) for k in range(i + 1))
def I3(i: Nat, a: Real, b: Real, j: Nat, c: Real, d: Real, m: Nat, e: Real, f: Real, t: Real, g: Real, s: Real) -> Real:
    l = t / (t + g)
    r = g / (t + g)
    A = a * ((t + g) / (a + (t + g)))
    B = b * ((t + g) / (a + (t + g)))
    return sum(cf(i, k, a, b, t + g) * sum(l ** n * r ** (k - n) * choose(k, n) * I2(j + n, c + A * l, d + B * l, m + (k - n), e + A * r, f + B * r, s + t * g / (a + (t + g))) for n in range(k + 1)) for k in range(i + 1))
def M3(i: Nat, j: Nat, k: Nat, a: Real, b: Real) -> Real:
    h = 1 / (a + a)
    u = b * h
    return sqrt(cpi / a) ** 3 * exp(b * u * 0.5) * (mo(i, h, 0) * mo(j, h, 0) * mo(k, h, u))
def bz(d: Nat, b: Real) -> Real:
    return 0 if d == 0 else b
def xo(a: Nat, b: Nat) -> Nat:
    return (a + b) % 2 + 2 * ((a // 2 + b // 2) % 2)
def dl(a: Nat, b: Nat) -> Real:
    return 1 if a == b else 0

def kte(c: Nat, u: Nat) -> Real: ...
def kw(c: Nat, u: Nat) -> Real: ...
def kn(c: Nat) -> Nat: ...
def kt(c: Nat, u: Nat) -> Real:
    return abs(kte(c, u))
def kS(c: Nat, r: Real) -> Real:
    return sum(kw(c, u) * exp(-kt(c, u) * r ** 2) for u in range(kn(c)))
def msh(i: Nat) -> Real:
    return 0 if i == 0 or i == 32000 else exp(i * 0.001 - 22)
def kP(c: Nat, s: Real, y: Real, z: Real, r: Real, R: Real, k: Nat) -> Real:
    return qm_below_poles(y, z, 5, r, R, k) + sum((s * kw(c, u) if k == 0 else 0) if kt(c, u) == 0 else qm_below_gaussian(s * kw(c, u), kt(c, u), 5, r, R, k) for u in range(kn(c)))
def kL(c: Nat, s: Real, y: Real, z: Real, i: Nat) -> Real:
    return kP(c, s, y, z, msh(i), msh(i + 1), 0) + sum(min(0, kP(c, s, y, z, msh(i), msh(i + 1), k + 1)) for k in range(5))
assert all(0 <= kL(0, 1, 0.00000004, -1, i) and 0 <= kL(1, 1, 0.0000001, -1, i) and 0 <= kL(3, 1, 0.0000001, -1, i) and -0.000000001 <= kL(2, -1, 0, 1, i) and -0.025 <= kL(0, -1, 0, 1.015, i) and -0.025 <= kL(1, -1, 0, 1.015, i) for i in range(32000))
def sz(i: Nat) -> Nat: ...
nP = sz(0)
nBig = sz(1)
nb = sz(2)
nC = sz(3)
nL = sz(4)
nq = nL * nL
def sea(s: Nat) -> Real: ...
def seb(s: Nat) -> Real: ...
def sa(s: Nat) -> Real:
    return max(sea(s), 0.001)
def sb(s: Nat) -> Real:
    return 1.6 * seb(s)
def psh(a: Nat) -> Nat: ...
def ppw(a: Nat, d: Nat) -> Nat: ...
@table(nBig)
def pc(a: Nat) -> Nat:
    return ppw(a, 0) % 2 + 2 * (ppw(a, 1) % 2)
def okk(o: Nat) -> Nat:
    return min(o - 2, 2)
def tn(o: Nat) -> Nat:
    return 1 if o == 0 else 15 if o == 1 else kn(okk(o))
def lco(e: Nat, i: Nat, a: Real, b: Real) -> Real:
    return real(i) * (i - 1) if e == 0 else 2 * real(i) * b if e == 1 else b * b - 2 * a * (2 * real(i) + 1) if e == 2 else -4 * a * b if e == 3 else 4 * a * a
@table(6, nBig, 44)
def tc(o: Nat, a: Nat, u: Nat) -> Real:
    return 1 if o == 0 else -0.5 * lco(u % 5, ppw(a, u // 5 % 3), sa(psh(a)), bz(u // 5 // 2, sb(psh(a)))) if o == 1 else kw(okk(o), u) * exp(-kt(okk(o), u) * (1.6 * (o % 2)) ** 2)
@table(6, nBig, 44, 3)
def tp(o: Nat, a: Nat, u: Nat, d: Nat) -> Nat:
    return ppw(a, d) + u % 5 - 2 if o == 1 and u // 5 == d else ppw(a, d)
@table(6, nBig, 44)
def ta(o: Nat, a: Nat, u: Nat) -> Real:
    return sa(psh(a)) + (0 if o < 2 else kt(okk(o), u))
@table(6, nBig, 44)
def tb(o: Nat, a: Nat, u: Nat) -> Real:
    return sb(psh(a)) + (0 if o < 2 else 2 * kt(okk(o), u) * (1.6 * (o % 2)))
def Gy(o: Nat, a: Nat, p: Nat, b: Nat) -> Real:
    return sum(0 if tc(o, a, u) == 0 else tc(o, a, u) * sum(0 if (tp(o, a, u, 0) + tp(p, b, v, 0)) % 2 == 1 or (tp(o, a, u, 1) + tp(p, b, v, 1)) % 2 == 1 or tc(p, b, v) == 0 else tc(p, b, v) * M3(tp(o, a, u, 0) + tp(p, b, v, 0), tp(o, a, u, 1) + tp(p, b, v, 1), tp(o, a, u, 2) + tp(p, b, v, 2), ta(o, a, u) + ta(p, b, v), tb(o, a, u) + tb(p, b, v)) for v in range(tn(p))) for u in range(tn(o)))
def Gx(o: Nat, a: Nat, p: Nat, b: Nat) -> Real:
    A = sa(psh(a)) + sa(psh(b))
    B = sb(psh(a)) + sb(psh(b))
    h = 1 / (A + A)
    w = B * h
    return sqrt(cpi / A) ** 3 * exp(B * w * 0.5) * sum(tc(o, a, u) * sum(tc(p, b, v) * (mo(tp(o, a, u, 0) + tp(p, b, v, 0), h, 0) * mo(tp(o, a, u, 1) + tp(p, b, v, 1), h, 0) * mo(tp(o, a, u, 2) + tp(p, b, v, 2), h, w)) for v in range(tn(p))) for u in range(tn(o))) if o < 2 and p < 2 else Gy(o, a, p, b)
@table(nP, nP)
def Sp(a: Nat, b: Nat) -> Real:
    return Gx(0, a, 0, b)
def Co(p: Nat, a: Nat) -> Real: ...
@table(nb, nP)
def SC(i: Nat, p: Nat) -> Real:
    return sum(Sp(p, q) * Co(i, q) for q in range(nP))
@table(nb, nb)
def GW(i: Nat, j: Nat) -> Real:
    return sum(Co(j, p) * SC(i, p) for p in range(nP)) - sum(GW(k, j) * GW(k, i) / GW(k, k) for k in range(i))
@table(nb, nP)
def Uo(i: Nat, p: Nat) -> Real:
    return (Co(i, p) - sum(GW(k, i) / sqrt(GW(k, k)) * Uo(k, p) for k in range(i))) / sqrt(GW(i, i))
def oce(p: Nat) -> Nat: ...
def oc(p: Nat) -> Nat:
    return oce(p) % 4
def pcn(c: Nat) -> Nat: ...
def pls(c: Nat, t: Nat) -> Nat: ...
def pps(a: Nat) -> Nat: ...
assert all(0 < GW(i, i) for i in range(nb))
assert all(pc(a) == oc(p) or Uo(p, a) == 0 for p in range(nb) for a in range(nP))
assert all(pls(c, t) < nP and pps(pls(c, t)) == t and pc(pls(c, t)) == c for c in range(4) for t in range(pcn(c))) and all(pps(a) < pcn(pc(a)) and pls(pc(a), pps(a)) == a for a in range(nP))
assert 6 <= nL and nL <= nC and nC <= nb and nP <= nBig

nD = sz(6)
def xi(x: Nat) -> Nat: ...
def xs(x: Nat) -> Nat: ...
def qx(x: Nat, d: Nat) -> Nat: ...
def al(a: Nat, b: Nat) -> Nat: ...
def jx(r: Nat, s: Nat) -> Nat: ...
def jr(c: Nat, k: Nat) -> Nat: ...
def js(c: Nat, k: Nat) -> Nat: ...
@table(nD)
def qc(x: Nat) -> Nat:
    return xi(qx(x, 0)) % 2 + 2 * (xi(qx(x, 1)) % 2)
assert all(xi(qx(al(a, b), d)) == ppw(a, d) + ppw(b, d) and sa(xs(qx(al(a, b), d))) == sa(psh(a)) + sa(psh(b)) and seb(xs(qx(al(a, b), d))) == seb(psh(a)) + seb(psh(b)) for a in range(nP) for b in range(nP) for d in range(3))
assert all(jr(xo(oc(r), oc(s)), jx(r, s)) == max(r, s) and js(xo(oc(r), oc(s)), jx(r, s)) == min(r, s) for r in range(nC) for s in range(nC))

nDet = sz(7)
def dt(d: Nat, i: Nat) -> Nat: ...
def dc(d: Nat) -> Real: ...
def Eup() -> Real: ...
@table(nP, nP)
def hP(a: Nat, b: Nat) -> Real:
    return 1.0000064 * Gx(1, a, 0, b) - 12 * Gx(4, a, 0, b) - 3 * Gx(5, a, 0, b)
@table(nC, nP)
def hQ(q: Nat, a: Nat) -> Real:
    return sum(Uo(q, b) * hP(a, b) for b in range(nP))
@table(nC, nC)
def hC(p: Nat, q: Nat) -> Real:
    return sum(Uo(p, a) * hQ(q, a) for a in range(nP))
@table(nDet, 2 * nC)
def mm(e: Nat, p: Nat) -> Nat:
    return sum(1 if dt(e, i) == p else 0 for i in range(8))
def cmn(d: Nat, e: Nat) -> Nat:
    return mm(e, dt(d, 0)) + mm(e, dt(d, 1)) + mm(e, dt(d, 2)) + mm(e, dt(d, 3)) + mm(e, dt(d, 4)) + mm(e, dt(d, 5)) + mm(e, dt(d, 6)) + mm(e, dt(d, 7))
def cnt(d: Nat, e: Nat, p: Nat, r: Nat, q: Nat, s: Nat) -> Nat:
    return sum(0 if dt(d, t) == p or dt(d, t) == r or dt(d, t) == q or dt(d, t) == s else mm(e, dt(d, t)) for t in range(8))
@table(nDet, 8)
def ph1(d: Nat, i: Nat) -> Real:
    return prod(-1 if dt(d, t) < dt(d, i) else 1 for t in range(8))
@table(nDet, 8, 8)
def ph2(d: Nat, i: Nat, j: Nat) -> Real:
    return ph1(d, i) * (ph1(d, j) * (-1 if dt(d, i) < dt(d, j) else 1))
def Ev0(d: Nat, x: Nat, y: Nat, u: Nat) -> Real:
    return I2(xi(x), sa(xs(x)), bz(d, sb(xs(x))), xi(y), sa(xs(y)), bz(d, sb(xs(y))), kt(3, u)) if x <= y else 0
def EvR(x: Nat, y: Nat) -> Real:
    return sum(kw(3, u) * (Ev0(0, min(qx(x, 0), qx(y, 0)), max(qx(x, 0), qx(y, 0)), u) * Ev0(0, min(qx(x, 1), qx(y, 1)), max(qx(x, 1), qx(y, 1)), u) * Ev0(1, min(qx(x, 2), qx(y, 2)), max(qx(x, 2), qx(y, 2)), u)) for u in range(kn(3))) if qc(x) == qc(y) else 0
def Ev1(x: Nat, r: Nat, a: Nat) -> Real:
    return sum(Uo(r, pls(oc(r), t)) * EvR(x, al(a, pls(oc(r), t))) for t in range(pcn(oc(r)))) if qc(x) == xo(pc(a), oc(r)) else 0
def Ev2(x: Nat, k: Nat) -> Real:
    r = jr(qc(x), k)
    s = js(qc(x), k)
    return sum(Uo(s, pls(oc(s), t)) * Ev1(x, r, pls(oc(s), t)) for t in range(pcn(oc(s)))) if r < nC else 0
def Ev3(p: Nat, a: Nat, k: Nat) -> Real:
    return sum(Uo(p, pls(oc(p), t)) * Ev2(al(a, pls(oc(p), t)), k) for t in range(pcn(oc(p))))
def Ev4(p: Nat, q: Nat, k: Nat) -> Real:
    return sum(Uo(q, pls(oc(q), t)) * Ev3(p, pls(oc(q), t), k) for t in range(pcn(oc(q)))) if q <= p else 0
def EvE(p: Nat, q: Nat, r: Nat, s: Nat) -> Real:
    return Ev4(max(p, q), min(p, q), jx(r, s)) if xo(oc(p), oc(q)) == xo(oc(r), oc(s)) else 0
def Evel(d: Nat, e: Nat) -> Real:
    return (22.5000002 * (1 if 8 <= cmn(d, e) else 0) + (0 if cmn(d, e) < 7 else sum(ph1(d, i) * sum(ph1(e, k) * ((hC(dt(d, i) // 2, dt(e, k) // 2) if dt(d, i) % 2 == dt(e, k) % 2 else 0) if 7 <= cnt(d, e, dt(d, i), dt(d, i), dt(e, k), dt(e, k)) else 0) for k in range(8)) for i in range(8)))
      + sum(0 if cnt(d, e, dt(d, i), dt(d, i), dt(d, i), dt(d, i)) < 6 else sum(0 if cnt(d, e, dt(d, i), dt(d, j), dt(d, i), dt(d, i)) < 6 or j == i else ph2(d, i, j) * sum(0 if cnt(d, e, dt(d, i), dt(d, j), dt(e, k), dt(e, k)) < 6 or dt(d, i) % 2 != dt(e, k) % 2 else sum(0 if cnt(d, e, dt(d, i), dt(d, j), dt(e, k), dt(e, l)) < 6 or l == k or dt(d, j) % 2 != dt(e, l) % 2 else ph2(e, k, l) * EvE(dt(d, i) // 2, dt(e, k) // 2, dt(d, j) // 2, dt(e, l) // 2) for l in range(8)) for k in range(8)) for j in range(8)) for i in range(8)) / 2)
def Even(z: Real) -> Real:
    return sum(dc(e) * sum(0 if cmn(d, e) < 6 else dc(d) * (Evel(d, e) - z * (1 if 8 <= cmn(d, e) else 0)) * (1 if d == e else 2) for d in range(e + 1)) for e in range(nDet))
def ciE(w: Real) -> Real:
    @table(2, sz(5), sz(5), kn(3))
    def Lv0(d: Nat, x: Nat, y: Nat, u: Nat) -> Real:
        return I2(xi(x), sa(xs(x)), bz(d, sb(xs(x))), xi(y), sa(xs(y)), bz(d, sb(xs(y))), kt(3, u)) if x <= y else 0
    @table(nD, nD)
    def LvR(x: Nat, y: Nat) -> Real:
        return sum(kw(3, u) * (Lv0(0, min(qx(x, 0), qx(y, 0)), max(qx(x, 0), qx(y, 0)), u) * Lv0(0, min(qx(x, 1), qx(y, 1)), max(qx(x, 1), qx(y, 1)), u) * Lv0(1, min(qx(x, 2), qx(y, 2)), max(qx(x, 2), qx(y, 2)), u)) for u in range(kn(3))) if qc(x) == qc(y) else 0
    @table(nD, nC, nP)
    def Lv1(x: Nat, r: Nat, a: Nat) -> Real:
        return sum(Uo(r, pls(oc(r), t)) * LvR(x, al(a, pls(oc(r), t))) for t in range(pcn(oc(r)))) if qc(x) == xo(pc(a), oc(r)) else 0
    @table(nD, sz(8))
    def Lv2(x: Nat, k: Nat) -> Real:
        r = jr(qc(x), k)
        s = js(qc(x), k)
        return sum(Uo(s, pls(oc(s), t)) * Lv1(x, r, pls(oc(s), t)) for t in range(pcn(oc(s)))) if r < nC else 0
    @table(nC, nP, sz(8))
    def Lv3(p: Nat, a: Nat, k: Nat) -> Real:
        return sum(Uo(p, pls(oc(p), t)) * Lv2(al(a, pls(oc(p), t)), k) for t in range(pcn(oc(p))))
    @table(nC, nC, sz(8))
    def Lv4(p: Nat, q: Nat, k: Nat) -> Real:
        return sum(Uo(q, pls(oc(q), t)) * Lv3(p, pls(oc(q), t), k) for t in range(pcn(oc(q)))) if q <= p else 0
    def LvE(p: Nat, q: Nat, r: Nat, s: Nat) -> Real:
        return Lv4(max(p, q), min(p, q), jx(r, s)) if xo(oc(p), oc(q)) == xo(oc(r), oc(s)) else 0
    def Lvel(d: Nat, e: Nat) -> Real:
        return (22.5000002 * (1 if 8 <= cmn(d, e) else 0) + (0 if cmn(d, e) < 7 else sum(ph1(d, i) * sum(ph1(e, k) * ((hC(dt(d, i) // 2, dt(e, k) // 2) if dt(d, i) % 2 == dt(e, k) % 2 else 0) if 7 <= cnt(d, e, dt(d, i), dt(d, i), dt(e, k), dt(e, k)) else 0) for k in range(8)) for i in range(8)))
          + sum(0 if cnt(d, e, dt(d, i), dt(d, i), dt(d, i), dt(d, i)) < 6 else sum(0 if cnt(d, e, dt(d, i), dt(d, j), dt(d, i), dt(d, i)) < 6 or j == i else ph2(d, i, j) * sum(0 if cnt(d, e, dt(d, i), dt(d, j), dt(e, k), dt(e, k)) < 6 or dt(d, i) % 2 != dt(e, k) % 2 else sum(0 if cnt(d, e, dt(d, i), dt(d, j), dt(e, k), dt(e, l)) < 6 or l == k or dt(d, j) % 2 != dt(e, l) % 2 else ph2(e, k, l) * LvE(dt(d, i) // 2, dt(e, k) // 2, dt(d, j) // 2, dt(e, l) // 2) for l in range(8)) for k in range(8)) for j in range(8)) for i in range(8)) / 2)
    def Lven(z: Real) -> Real:
        return sum(dc(e) * sum(0 if cmn(d, e) < 6 else dc(d) * (Lvel(d, e) - z * (1 if 8 <= cmn(d, e) else 0)) * (1 if d == e else 2) for d in range(e + 1)) for e in range(nDet))
    return Lven(w)
assert all(all(dt(d, i) < 2 * nC and all(dt(d, j) != dt(d, i) for j in range(i)) for i in range(8)) and sum(1 if dt(d, i) % 2 == 0 else 0 for i in range(8)) == 4 and sum(1 if dt(d, i) % 2 == 1 else 0 for i in range(8)) == 4 for d in range(nDet))
assert show(ciE(Eup())) < 0

def par(i: Nat) -> Real: ...
def Zc(o: Nat) -> Real:
    return real(12) if o == 0 else real(3)
def rho(o: Nat) -> Real:
    return par(o) * (-(Zc(o) * 1.015 / par(o) / (real(5 - o) + 1)) ** 2 / 2) - Zc(o) * 0.025 - 0.001
cK = 1 - 0.00000624 - par(0) - par(1)
th = rho(0) + rho(1) - par(2) - par(3)
nW = 85 + nL + nb
nF = 4 * nBig
nH = sz(10)
def hte(s: Nat) -> Real: ...
def hw(s: Nat) -> Real: ...
def ht(s: Nat) -> Real:
    return max(hte(s), 0.001)
def hq(i: Nat) -> Real:
    return exp(i * 0.00005) - 1
assert 0 < par(0) and 0 < par(1) and 0 < par(3) and 0 < cK and 0 < th and 0 < par(4)
assert all(0 <= hw(s) for s in range(nH + 1)) and 1 <= (cK * hq(340000) / 2 + par(3)) * hw(0)
assert all(1 <= (cK * hq(i) / 2 + par(3)) * (hw(0) + sum(hw(s + 1) * (sqrt(pi / ht(s + 1)) ** 3 * exp(-hq(i + 1) / (4 * ht(s + 1)))) for s in range(nH))) for i in range(340000))
def Yd(i: Nat, a: Nat) -> Real: ...
def Ud(i: Nat, a: Nat) -> Real: ...
def nrm(a: Nat) -> Real:
    return exp(-sb(psh(a)) ** 2 / (4 * sa(psh(a))))
@table(nW, nBig)
def Yb(i: Nat, a: Nat) -> Real:
    return Yd(i, a) * nrm(a)
@table(nW, nBig)
def Wb(i: Nat, a: Nat) -> Real:
    return Ud(i, a) * nrm(a) if i < 85 else Uo(i - 85 if i < 85 + nL else i - (85 + nL), a) if a < nP else 0
def vv(k: Nat, o: Nat) -> Real:
    return ((-rho(k) if o == 0 else par(k) if o == 1 else -Zc(k) if o == k + 2 else 0) if k < 2 else dl(0, o) if k == 2 else (par(3) if o == 0 else cK if o == 1 else 0) if k == 3
        else (-par(2) - par(3) if o == 0 else par(0) + par(1) if o == 1 else -Zc(o - 2)))
def wk(i: Nat) -> Nat:
    return 0 if i < 55 else 1 if i < 85 else 2 if i < 85 + nL else 3
@table(nF, nF)
def GH(i: Nat, j: Nat) -> Real:
    return Gx(i // nBig, i % nBig, j // nBig, j % nBig) if j <= i else 0
@table(nF, nF)
def GG(i: Nat, j: Nat) -> Real:
    return GH(max(i, j), min(i, j))
@table(nW, nF)
def Wc(i: Nat, j: Nat) -> Real:
    return vv(wk(i), j // nBig) * Wb(i, j % nBig)
@table(nW, nF)
def Hc(i: Nat, j: Nat) -> Real:
    return vv(4, j // nBig) * Yb(i, j % nBig)
@table(nW, nF)
def GY(i: Nat, j: Nat) -> Real:
    return sum(Yb(i, a) * GG(j, a) for a in range(nBig))
@table(nW, nF)
def GB(i: Nat, j: Nat) -> Real:
    return sum(Wb(i, a) * GG(j, a) for a in range(nBig))
@table(nW, nW)
def WY(i: Nat, k: Nat) -> Real:
    return sum(Wc(k, j) * GY(i, j) for j in range(nF))
def WB(k: Nat, i: Nat) -> Real:
    return sum(Wc(k, j) * GB(i, j) for j in range(nF))
@table(nW, nF)
def Rc(i: Nat, j: Nat) -> Real:
    return Hc(i, j) + sum(WY(i, k) * Wc(k, j) for k in range(85)) - Wc(i, j)
@table(nW, nF)
def GR(i: Nat, j: Nat) -> Real:
    return sum(Rc(i, k) * GG(j, k) for k in range(nF))
@table(nW, nW)
def Gm(i: Nat, k: Nat) -> Real:
    return 2 * WY(k, i) - sum(Hc(i, j) * GY(k, j) for j in range(nF)) - sum(WY(i, j) * WY(k, j) for j in range(85)) + 1 / th * sum(Rc(i, j) * GR(k, j) for j in range(nF)) + (WB(i, k) if 85 + nL <= i and 85 + nL <= k else 0)
def Gmd(i: Nat, j: Nat) -> Real: ...
def Nd(i: Nat, j: Nat) -> Real: ...
def Md(i: Nat, j: Nat) -> Real: ...
def Ue(i: Nat, j: Nat) -> Real: ...
def Xe(i: Nat, j: Nat) -> Real: ...
@table(nb, nb)
def Xd(i: Nat, j: Nat) -> Real:
    return Xe(max(i, j), min(i, j))
@table(nW, nW)
def NG(b: Nat, i: Nat) -> Real:
    return sum(Nd(b, j) * Gmd(i, j) for j in range(nW))
def Zt(i: Nat, j: Nat) -> Real:
    return (dl(i, j) if j < 85 else 0) if i < 85 else 0 if j < 85 else (Md(i - 85, j - 85) if j < 85 + nL else 2 * -Ue(i - 85, j - (85 + nL))) if i < 85 + nL else 0 if j < 85 + nL else Xd(i - (85 + nL), j - (85 + nL))
assert psd(55, lambda i, j: -WB(i, j) - dl(i, j)) and psd(30, lambda i, j: -WB(55 + i, 55 + j) - dl(i, j))
assert psd(nW, lambda a, b: 2 * Nd(a, b) - sum(Nd(a, i) * NG(b, i) for i in range(nW)) - Zt(a, b))
assert psd(nW, lambda a, b: Gmd(a, b) - Gm(a, b))

nK = sz(11)
nM = nK * 16
nG = sz(12)
nX = sz(13)
nS = sz(14)
def gge(k: Nat) -> Real: ...
def ggm(k: Nat) -> Real:
    return abs(gge(k))
def gs(k: Nat, e: Nat) -> Nat: ...
def gw(m: Nat, d: Nat) -> Nat: ...
def gc(m: Nat) -> Nat:
    return (gw(m, 0) // 2 + gw(m, 0)) % 2 + 2 * ((gw(m, 1) // 2 + gw(m, 1)) % 2)
def ax(a: Nat, d: Nat) -> Nat: ...
def ai(x: Nat) -> Nat: ...
def ah(x: Nat) -> Nat: ...
def Cg(k: Nat, m: Nat) -> Real: ...
def sg(k: Nat) -> Real: ...
def sm(m: Nat) -> Nat: ...
assert all(ai(ax(a, d)) == ppw(a, d) and ah(ax(a, d)) == psh(a) for a in range(nP) for d in range(3))
assert all(sm(m) < nM and sm(sm(m)) == m and gs(sm(m) // 16, 0) == gs(m // 16, 1) and gge(sm(m) // 16) == gge(m // 16) and all(gw(sm(m) % 16, d) // 2 % 2 == gw(m % 16, d) % 2 for d in range(3)) and all(Cg(k, sm(m)) == sg(k) * Cg(k, m) for k in range(nG)) for m in range(nM))
assert kn(5) == 1 and kte(5, 0) == 0 and kw(5, 0) == 1
@table(2, nK, 2, 4, nX, nX, kn(4))
def GI(c: Nat, k: Nat, d: Nat, g: Nat, x: Nat, y: Nat, u: Nat) -> Real:
    return I2(g // 2 % 2 + ai(x), sa(gs(k, 0)) + sa(ah(x)), bz(d, sb(gs(k, 0)) + sb(ah(x))), g % 2 + ai(y), sa(gs(k, 1)) + sa(ah(y)), bz(d, sb(gs(k, 1)) + sb(ah(y))), ggm(k) + kt(4 + c, u)) if u < kn(4 + c) else 0
def GPf(c: Nat, m: Nat, a: Nat, b: Nat) -> Real:
    return sum(kw(4 + c, u) * (GI(c, m // 16, 0, gw(m % 16, 0), ax(a, 0), ax(b, 0), u) * GI(c, m // 16, 0, gw(m % 16, 1), ax(a, 1), ax(b, 1), u) * GI(c, m // 16, 1, gw(m % 16, 2), ax(a, 2), ax(b, 2), u)) for u in range(kn(4 + c)))
@table(2, nP, nP, nM)
def GP(c: Nat, a: Nat, b: Nat, m: Nat) -> Real:
    return GPf(c, m, a, b)
@table(2, nP, nP, nG)
def G1(c: Nat, a: Nat, b: Nat, k: Nat) -> Real:
    return sum(Cg(k, m) * GP(c, a, b, m) for m in range(nM))
@table(2, nP, nG, nb)
def G2(c: Nat, a: Nat, k: Nat, q: Nat) -> Real:
    return sum(Uo(q, pls(oc(q), t)) * G1(c, a, pls(oc(q), t), k) for t in range(pcn(oc(q))))
@table(2, nG, nb, nb)
def G3(c: Nat, k: Nat, q: Nat, p: Nat) -> Real:
    return sum(Uo(p, pls(oc(p), t)) * G2(c, pls(oc(p), t), k, q) for t in range(pcn(oc(p))))
def gg1(k: Nat, l: Nat, d: Nat, g: Nat, h: Nat, t: Real) -> Real:
    return I2(g // 2 % 2 + h // 2 % 2, sa(gs(k, 0)) + sa(gs(l, 0)), bz(d, sb(gs(k, 0)) + sb(gs(l, 0))), g % 2 + h % 2, sa(gs(k, 1)) + sa(gs(l, 1)), bz(d, sb(gs(k, 1)) + sb(gs(l, 1))), ggm(k) + ggm(l) + t)
@table(2, nK, nK, 2, 4, 4, kn(4))
def gg2(c: Nat, k: Nat, l: Nat, d: Nat, g: Nat, h: Nat, u: Nat) -> Real:
    return gg1(k, l, d, g, h, kt(4 + c, u))
@table(2, nM, nM)
def gg3(c: Nat, m: Nat, n: Nat) -> Real:
    return sum(kw(4 + c, u) * (gg2(c, m // 16, n // 16, 0, gw(m % 16, 0), gw(n % 16, 0), u) * gg2(c, m // 16, n // 16, 0, gw(m % 16, 1), gw(n % 16, 1), u) * gg2(c, m // 16, n // 16, 1, gw(m % 16, 2), gw(n % 16, 2), u)) for u in range(kn(4 + c)))
@table(nK, nK, 2, 4, 4, nH + 1)
def rg1(k: Nat, l: Nat, d: Nat, g: Nat, h: Nat, s: Nat) -> Real:
    return I3(g // 2 % 2, sa(gs(k, 0)), bz(d, sb(gs(k, 0))), h // 2 % 2, sa(gs(l, 0)), bz(d, sb(gs(l, 0))), g % 2 + h % 2, sa(gs(k, 1)) + sa(gs(l, 1)), bz(d, sb(gs(k, 1)) + sb(gs(l, 1))), ht(s), ggm(k), ggm(l))
@table(nM, nM)
def rg3(m: Nat, n: Nat) -> Real:
    return hw(0) * gg3(1, m, n) + sum(hw(s + 1) * (rg1(m // 16, n // 16, 0, gw(m % 16, 0), gw(n % 16, 0), s + 1) * rg1(m // 16, n // 16, 0, gw(m % 16, 1), gw(n % 16, 1), s + 1) * rg1(m // 16, n // 16, 1, gw(m % 16, 2), gw(n % 16, 2), s + 1)) for s in range(nH))
def lam0(k: Nat, p: Nat) -> Real:
    return ggm(k) / (sa(gs(k, 1)) + sa(p) + ggm(k))
@table(nK, nS)
def A0(k: Nat, p: Nat) -> Real:
    return sa(gs(k, 0)) + (sa(gs(k, 1)) + sa(p)) * lam0(k, p)
@table(nK, nS, 2)
def B0(k: Nat, p: Nat, d: Nat) -> Real:
    return bz(d, sb(gs(k, 0))) + bz(d, sb(gs(k, 1)) + sb(p)) * lam0(k, p)
@table(nK, 2, 4, nX, 7)
def C0(k: Nat, d: Nat, g: Nat, x: Nat, j: Nat) -> Real:
    return 0 if j < g // 2 % 2 else cf(g % 2 + ai(x), j - g // 2 % 2, sa(gs(k, 1)) + sa(ah(x)), bz(d, sb(gs(k, 1)) + sb(ah(x))), ggm(k))
@table(nK, nS, nH + 1)
def lam1(k: Nat, p: Nat, s: Nat) -> Real:
    return 1 if s == 0 else ht(s) / (A0(k, p) + ht(s))
def ln0(g: Nat, x: Nat) -> Nat:
    return g // 2 % 2 + (g % 2 + ai(x) + 1)
@table(nK, nH + 1, 2, 4, nX, 7)
def C1(k: Nat, s: Nat, d: Nat, g: Nat, x: Nat, j: Nat) -> Real:
    return C0(k, d, g, x, j) if s == 0 else sum(C0(k, d, g, x, i) * cf(i, j, A0(k, ah(x)), B0(k, ah(x), d), ht(s)) for i in range(ln0(g, x)))
@table(nb, nb)
def Up0(a: Nat, b: Nat) -> Real:
    return Ue(a, b) if a < nL else 0
def YA(a: Nat, b: Nat) -> Real:
    return (dl(a, b) + Up0(a, b)) / 2 if a < 6 else 0
def YV(a: Nat, b: Nat) -> Real:
    return Up0(a, b) / 2 - YA(a, b)
@table(3, 3)
def cw(o: Nat, i: Nat) -> Real:
    return (7 if i == 0 else 1 + 6 * par(4) if i == 1 else 2) if o == 0 else (1 / par(4) if i == 0 else 1 if i == 1 else real(0))
@table(3, nb, nb)
def Wo(o: Nat, a: Nat, b: Nat) -> Real:
    return -Xd(a, b) if o == 2 else cw(o, 0) * sum(YA(c, a) * YA(c, b) for c in range(nb)) + cw(o, 1) * ((YV(a, b) + YV(b, a)) / 2 + sum(YV(c, a) * YV(c, b) for c in range(nb))) + cw(o, 2) * (YA(b, a) / 2 + sum(YA(c, a) * YV(c, b) for c in range(nb)))
@table(3, nb, nP)
def Wq(o: Nat, p: Nat, b: Nat) -> Real:
    return sum(Wo(o, p, q) * Uo(q, b) for q in range(nb))
@table(3, nP, nP)
def Wr(o: Nat, a: Nat, b: Nat) -> Real:
    return sum(Uo(p, a) * Wq(o, p, b) for p in range(nb))
@table(3, nP, nP)
def Wp(o: Nat, a: Nat, b: Nat) -> Real:
    return (Wr(o, a, b) + Wr(o, b, a)) / 2
assert all(pc(a) == pc(b) or Wp(o, a, b) == 0 for a in range(nP) for b in range(nP) for o in range(3))
def Ee(o: Nat, m: Nat, n: Nat) -> Real: ...
def Ed(o: Nat, m: Nat, n: Nat) -> Real:
    return Ee(o, max(m, n), min(m, n))
def sce(m: Nat) -> Real: ...
assert all(0 < sce(m) for m in range(nM))
def e3(k: Nat, l: Nat) -> Real:
    @table(nH + 1, 2, nS, nS, 13)
    def J(s: Nat, d: Nat, p: Nat, q: Nat, i: Nat) -> Real:
        return M1(i, A0(k, p) * lam1(k, p, s) + A0(l, q), B0(k, p, d) * lam1(k, p, s) + B0(l, q, d))
    @table(nH + 1, 2, 4, nX, nS, 7)
    def T1(s: Nat, d: Nat, g: Nat, x: Nat, q: Nat, j: Nat) -> Real:
        return sum(C1(k, s, d, g, x, i) * J(s, d, ah(x), q, i + j) for i in range(ln0(g, x)))
    @table(2, 4, 4, nX, nX, nH + 1)
    def T2(d: Nat, g: Nat, h: Nat, x: Nat, y: Nat, s: Nat) -> Real:
        return sum(C0(l, d, h, y, j) * T1(s, d, g, x, ah(y), j) for j in range(ln0(h, y)))
    @table(4, 4, nX, nX, nH + 1)
    def TW(g: Nat, h: Nat, x: Nat, y: Nat, s: Nat) -> Real:
        return hw(s) * T2(1, g, h, x, y, s)
    def one(m: Nat, n: Nat) -> Real:
        @table(nP, sz(15))
        def V(a: Nat, t: Nat) -> Real:
            b = pls(pc(a), t)
            m0 = gw(m, 0)
            n0 = gw(n, 0)
            a0 = ax(a, 0)
            b0 = ax(b, 0)
            m1 = gw(m, 1)
            n1 = gw(n, 1)
            a1 = ax(a, 1)
            b1 = ax(b, 1)
            m2 = gw(m, 2)
            n2 = gw(n, 2)
            a2 = ax(a, 2)
            b2 = ax(b, 2)
            return sum(T2(0, m0, n0, a0, b0, s) * T2(0, m1, n1, a1, b1, s) * TW(m2, n2, a2, b2, s) for s in range(nH + 1)) if t < pcn(pc(a)) else 0
        def V0(a: Nat, b: Nat) -> Real:
            return T2(0, gw(m, 0), gw(n, 0), ax(a, 0), ax(b, 0), 0) * T2(0, gw(m, 1), gw(n, 1), ax(a, 1), ax(b, 1), 0) * T2(1, gw(m, 2), gw(n, 2), ax(a, 2), ax(b, 2), 0)
        return sum((sum(Wp(o, a, pls(pc(a), t)) * (V0(a, pls(pc(a), t)) if o == 2 else V(a, t)) for a in range(nP) for t in range(pcn(pc(a)))) - Ed(o, 16 * k + m, 16 * l + n)) ** 2 for o in range(3))
    return sum((one(m, n) if gc(m) == gc(n) else sum(Ed(o, 16 * k + m, 16 * l + n) ** 2 for o in range(3))) / (sce(16 * k + m) * sce(16 * l + n)) ** 2 for m in range(16) for n in range(16))
@table(nK, nK)
def e3t(k: Nat, l: Nat) -> Real:
    return e3(k, l) if l <= k else 0
err3 = show(sqrt(2 * sum(e3t(k, l) for k in range(nK) for l in range(nK))))

@table(2, sz(5), sz(5), kn(4))
def Er0(d: Nat, x: Nat, y: Nat, u: Nat) -> Real:
    return I2(xi(x), sa(xs(x)), bz(d, sb(xs(x))), xi(y), sa(xs(y)), bz(d, sb(xs(y))), kt(4, u)) if x <= y else 0
@table(nD, nD)
def ErR(x: Nat, y: Nat) -> Real:
    return sum(kw(4, u) * (Er0(0, min(qx(x, 0), qx(y, 0)), max(qx(x, 0), qx(y, 0)), u) * Er0(0, min(qx(x, 1), qx(y, 1)), max(qx(x, 1), qx(y, 1)), u) * Er0(1, min(qx(x, 2), qx(y, 2)), max(qx(x, 2), qx(y, 2)), u)) for u in range(kn(4))) if qc(x) == qc(y) else 0
@table(nD, nL, nP)
def Er1(x: Nat, r: Nat, a: Nat) -> Real:
    return sum(Uo(r, pls(oc(r), t)) * ErR(x, al(a, pls(oc(r), t))) for t in range(pcn(oc(r)))) if qc(x) == xo(pc(a), oc(r)) else 0
@table(nD, sz(9))
def Er2(x: Nat, k: Nat) -> Real:
    r = jr(qc(x), k)
    s = js(qc(x), k)
    return sum(Uo(s, pls(oc(s), t)) * Er1(x, r, pls(oc(s), t)) for t in range(pcn(oc(s)))) if r < nL else 0
@table(nL, nP, sz(9))
def Er3(p: Nat, a: Nat, k: Nat) -> Real:
    return sum(Uo(p, pls(oc(p), t)) * Er2(al(a, pls(oc(p), t)), k) for t in range(pcn(oc(p))))
@table(nL, nL, sz(9))
def Er4(p: Nat, q: Nat, k: Nat) -> Real:
    return sum(Uo(q, pls(oc(q), t)) * Er3(p, pls(oc(q), t), k) for t in range(pcn(oc(q)))) if q <= p else 0
def ErE(p: Nat, q: Nat, r: Nat, s: Nat) -> Real:
    return Er4(max(p, q), min(p, q), jx(r, s)) if xo(oc(p), oc(q)) == xo(oc(r), oc(s)) else 0

def rm(i: Nat) -> Real:
    return 0 if i == 0 else exp(i * 0.00001 - 8)
assert all(kw(4, u) <= 0 or kt(4, u) == 0 for u in range(kn(4))) and 100000 <= kS(4, rm(1700000)) and all(rm(i + 1) <= kS(4, rm(i)) for i in range(1700000))
@table(4, nM, nM)
def Cq(o: Nat, m: Nat, n: Nat) -> Real:
    return gg3(0, m, n) if o == 3 else (0 if o == 2 else cw(o, 1) / 4) * rg3(m, n) + (Ed(o, m, n) + (err3 * sce(m) ** 2 if m == n else 0))
@table(4, nG, nM)
def Cr(o: Nat, l: Nat, m: Nat) -> Real:
    return sum(Cg(l, n) * Cq(o, m, n) for n in range(nM))
@table(4, nG, nG)
def Ck(o: Nat, k: Nat, l: Nat) -> Real:
    return sum(Cg(k, m) * Cr(o, l, m) for m in range(nM))
@table(nG, nb, nb)
def GX(l: Nat, b: Nat, c: Nat) -> Real:
    return sum(Xd(c, d) * G3(1, l, b, d) for d in range(nb))
@table(2, nG, nb, nb)
def GV(o: Nat, l: Nat, a: Nat, c: Nat) -> Real:
    return sum(Wo(o, a, b) * GX(l, b, c) for b in range(nb))
@table(2, nG, nG)
def Ce(o: Nat, k: Nat, l: Nat) -> Real:
    return Ck(o, k, l) + cw(o, 1) / 4 * (sg(k) * sg(l) * Ck(2, k, l)) - sum(G3(1, k, a, c) * GV(o, l, a, c) for a in range(nb) for c in range(nb))
@table(nG, nL, nb)
def GU(k: Nat, q: Nat, a: Nat) -> Real:
    return sum(Up0(q, b) * G3(1, k, b, a) for b in range(nb))
def Ld(P: Nat, k: Nat) -> Real: ...
def uL(c: Nat, P: Nat, i: Nat) -> Nat: ...
def uP(c: Nat, P: Nat, i: Nat) -> Nat: ...
def uO(c: Nat, P: Nat, i: Nat) -> Nat: ...
def uN(c: Nat, P: Nat) -> Nat: ...
def uC(c: Nat, P: Nat, i: Nat) -> Real: ...
def zd(i: Nat) -> Real: ...
def ZU(c: Nat, P: Nat, Q: Nat) -> Real:
    return sum(uC(c, P, i) * uC(c, Q, j) * zd(uO(c, P, i) + uP(c, Q, j) if c == 7 or uP(c, Q, j) <= uP(c, P, i) else uO(c, Q, j) + uP(c, P, i)) if uL(c, P, i) == uL(c, Q, j) else 0 for i in range(uN(c, P)) for j in range(uN(c, Q)))
@table(nq)
def qcl(P: Nat) -> Nat:
    return xo(oc(P // nL), oc(P % nL))
def qcn(c: Nat) -> Nat: ...
def qls(c: Nat, t: Nat) -> Nat: ...
def qps(a: Nat) -> Nat: ...
assert all(qls(c, t) < nq and qps(qls(c, t)) == t and qcl(qls(c, t)) == c for c in range(4) for t in range(qcn(c))) and all(qps(a) < qcn(qcl(a)) and qls(qcl(a), qps(a)) == a for a in range(nq))
assert all(Ld(q * nL + p, k) == sg(k) * Ld(p * nL + q, k) for p in range(nL) for q in range(nL) for k in range(nG)) and all(sg(k) * sg(k) == 1 for k in range(nG))
def Dd(P: Nat, Q: Nat) -> Real:
    return ZU(7, P, Q) if qcl(P) == qcl(Q) else 0
def Rm(P: Nat, Q: Nat) -> Real:
    return ErE(P // nL, Q // nL, P % nL, Q % nL)
@table(nq, sz(16))
def Dt(P: Nat, t: Nat) -> Real:
    return Dd(P, qls(qcl(P), t))
@table(nq, sz(16))
def Rt(P: Nat, t: Nat) -> Real:
    return Rm(P, qls(qcl(P), t))
@table(nq, sz(16))
def DR(b: Nat, s: Nat) -> Real:
    return sum(Dt(b, t) * Rt(qls(qcl(b), s), t) for t in range(qcn(qcl(b)))) if s < qcn(qcl(b)) else 0
@table(nq, nG)
def LA(Q: Nat, k: Nat) -> Real:
    return 2 * sum(Up0(Q // nL, a) * GU(k, Q % nL, a) for a in range(nb)) - 2 * sum(Dt(Q, t) * G3(0, k, qls(qcl(Q), t) % nL, qls(qcl(Q), t) // nL) for t in range(qcn(qcl(Q)))) - sum(Ld(Q, l) * (Ck(3, k, l) + (Ce(0, k, l) + sg(k) * sg(l) * Ce(0, k, l))) for l in range(nG))
@table(nq, nq)
def WW(P: Nat, Q: Nat) -> Real:
    return 2 * Dd(P, Q) - (sum(Dt(P, s) * DR(Q, s) for s in range(qcn(qcl(P)))) if qcl(P) == qcl(Q) else 0) + sum(Ld(P, k) * LA(Q, k) for k in range(nG))
@table(nq, nG)
def LC(Q: Nat, k: Nat) -> Real:
    return sum(Ld(Q, l) * Ce(1, k, l) for l in range(nG))
@table(nq, nq)
def LL(P: Nat, Q: Nat) -> Real:
    return sum(Ld(P, k) * LC(Q, k) for k in range(nG))
assert 0 <= par(5) and psd(nq, lambda P, Q: par(5) * dl(P, Q) - LL(P, Q))

def ti(p: Nat, q: Nat, r: Nat) -> Nat: ...
def zn(c: Nat) -> Nat: ...
def Zm(c: Nat, i: Nat, j: Nat) -> Real:
    return ZU(c, max(i, j), min(i, j)) if i < zn(c) and j < zn(c) else 0
assert all(psd(zn(c), lambda i, j: Zm(c, i, j)) for c in range(7)) and zn(4) == nL and zn(5) == nL
Z0 = (4) * sum(Zm(0, p * nL + q, p * nL + q) for p in range(nL) for q in range(nL)) + (-2) * sum(Zm(0, p * nL + q, q * nL + p) for p in range(nL) for q in range(nL)) + (1) * Zm(1, nq, nq) + (2) * sum(Zm(3, nL + p, nL + p) for p in range(nL)) + (2) * sum(Zm(6, p, p) for p in range(nL)) + (16) * sum(Zm(5, p, p) for p in range(nL))
def Z2(a: Nat, b: Nat) -> Real:
    return (-2) * sum(Zm(0, p * nL + b, p * nL + a) for p in range(nL)) + (-2) * sum(Zm(0, b * nL + q, a * nL + q) for q in range(nL)) + (1) * sum(Zm(0, p * nL + b, a * nL + p) for p in range(nL)) + (1) * sum(Zm(0, b * nL + q, q * nL + a) for q in range(nL)) + (1) * sum(Zm(1, a * nL + q, b * nL + q) for q in range(nL)) + (1) * Zm(1, a * nL + b, nq) + (1) * Zm(1, nq, a * nL + b) + (1.5) * sum(Zm(2, a * nL + q, b * nL + q) for q in range(nL)) + (2) * sum(Zm(3, ti(p, q, a), ti(p, q, b)) for p in range(nL) for q in range(nL)) + (-1) * sum(Zm(3, ti(p, q, a), ti(q, p, b)) for p in range(nL) for q in range(nL)) + (2) * sum(Zm(3, ti(p, b, a), nL + p) for p in range(nL)) + (-1) * sum(Zm(3, ti(b, q, a), nL + q) for q in range(nL)) + (2) * sum(Zm(3, nL + s, ti(s, b, a)) for s in range(nL)) + (-1) * sum(Zm(3, nL + t, ti(b, t, a)) for t in range(nL)) + (1) * Zm(3, a, b) + (-1) * Zm(3, nL + a, nL + b) + (-1) * Zm(6, a, b) + (7) * Zm(4, a, b) + (-7) * Zm(5, a, b)
def Z4(a: Nat, b: Nat, c: Nat, d: Nat) -> Real:
    return (1) * Zm(0, a * nL + b, c * nL + d) + (1) * Zm(1, a * nL + c, d * nL + b) + (-0.5) * Zm(2, a * nL + c, d * nL + b) + (-1) * Zm(2, a * nL + d, c * nL + b) + (1) * sum(Zm(3, ti(a, b, r), ti(c, d, r)) for r in range(nL)) + (2) * sum(Zm(3, ti(p, c, a), ti(p, b, d)) for p in range(nL)) + (-1) * sum(Zm(3, ti(d, q, a), ti(b, q, c)) for q in range(nL)) + (-1) * sum(Zm(3, ti(p, c, a), ti(b, p, d)) for p in range(nL)) + (-1) * sum(Zm(3, ti(c, q, a), ti(q, b, d)) for q in range(nL)) + (1) * Zm(3, ti(c, d, b), a) + (-1) * Zm(3, ti(c, d, b), nL + a) + (1) * Zm(3, a, ti(c, d, b)) + (-1) * Zm(3, nL + a, ti(c, d, b))
@table(nL, nL)
def R2m(a: Nat, b: Nat) -> Real:
    return Md(a, b) + (42 * par(5) if a < 6 else 0) * dl(a, b) + 2 * sum(Zm(5, p, p) for p in range(nL)) * dl(a, b) - Z2(a, b)
@table(nL, nL, nL, nL)
def R4m(a: Nat, b: Nat, c: Nat, d: Nat) -> Real:
    return WW(a * nL + b, c * nL + d) / 2 + (Zm(4, a, c) * dl(b, d) - Zm(5, a, c) * dl(b, d)) - Z4(a, b, c, d)
assert psd(nL, lambda a, b: R2m(a, b))
assert psd(nq, lambda P, Q: R4m(P // nL, P % nL, Q // nL, Q % nL) + R4m(P % nL, P // nL, Q % nL, Q // nL))
Elo = show(22.5 + 8 * (par(2) - 42 * par(5)) - 28 * 0.00001 - Z0)

assert Eup() <= -185.69993
assert -185.84238 <= Elo
```

The certificate's arrays, by value or by size: psh: 621; ppw: 621 × 3; oce: 170; Co: 170 × 213; pcn = [95, 47, 47, 24]; pls: 4 × 95; pps: 213; qcn = [1042, 840, 840, 642]; qls: 4 × 1042; qps: 3364; kn = [39, 32, 37, 28, 20, 1]; kte: 6 × 44; kw: 6 × 44; Yd: 313 × 621; Ud: 85 × 621; hte: 11; hw: 11; xs: 810; xi: 810; qx: 6644 × 3; al: 213 × 213; jr: 4 × 874; js: 4 × 874; jx: 75 × 75; gs: 22 × 2; gge: 22; gw: 16 × 3; ax: 213 × 3; ah: 50; ai: 50; sm: 352; sea: 340; seb: 340; sz = [213, 621, 170, 75, 58, 810, 6644, 45000, 874, 550, 10, 22, 83, 50, 19, 95, 1042]; par = [0.61, 0.14, -6.1, 0.15, 0.03, 0.012048354809102114]; Nd: 313 × 313; Md: 58 × 58; Ue: 58 × 170; Xe: 170 × 170; dt: 45000 × 8; dc: 45000; Eup = -185.69994; Ee: 3 × 352 × 352; sce: 352; Cg: 83 × 352; Ld: 3364 × 83; sg: 83; uL: 8 × 3986 × 4; uP: 8 × 3986 × 4; uO: 8 × 3986 × 4; uC: 8 × 3986 × 4; uN: 8 × 3986; zd: 3386697; zn = [3364, 3365, 3364, 3986, 58, 58, 58]; ti: 58 × 58 × 58; Gmd: 313 × 313.

The calls to `show` printed:

```text
[-4.868531371462452885933584e-6 +/- 9.35e-30]
[2.321645281205030922353389e-11 +/- 1.65e-26]
[-185.8423715100353615864087 +/- 3.32e-23]
```

## Proof

Comments that start with `-->` or `/->` are Lean's own output: what is new in the first goal and its hypotheses before the next tactic, apart from very long entries. In them, … is a subterm that hasn't changed since that goal or hypothesis was last shown.

```lean
-- Left out here: 1342 repetitive declarations (Config, unit, unitOf, …, exists_spinOrbitals).
section
open Finset Real QM Function
noncomputable section
namespace Z
macro "∑<" n:term:max i:ident ", " b:term:67 : term => `(∑ $i:ident ∈ Finset.range $n, $b)
lemma sc {M} [AddCommMonoid M] {n} {f g : ℕ → M} (h : ∀ i < n, f i = g i) : ∑<n i, f i = ∑<n i, g i :=
  sum_congr rfl fun i hi => h i (mem_range.1 hi)
syntax "swp " num : tactic
open Lean in macro_rules | `(tactic| swp $k) => do
  let mut t ← `(Lean.Parser.Tactic.Conv.convSeq| rw [Finset.sum_comm])
  for _ in [0:k.getNat] do t ← `(Lean.Parser.Tactic.Conv.convSeq| enter [2, _]; ($t))
  `(tactic| conv_lhs => ($t))
syntax "prm " "[" num,* "]" : tactic
open Lean in macro_rules | `(tactic| prm [$ks,*]) => do
  let mut a := ks.getElems.map (·.getNat)
  let mut t ← `(tactic| skip)
  for _ in [0:a.size] do
    for j in [0:a.size-1] do
      if a[j]! > a[j+1]! then
        a := a.swapIfInBounds j (j+1)
        t ← `(tactic| ($t:tactic; swp $(Syntax.mkNumLit (toString j))))
  return t
macro "srg" : tactic => `(tactic| ((repeat (refine Finset.sum_congr rfl fun _ _ => ?_)); ring))
macro "exp_sum" : tactic => `(tactic| simp only [Finset.sum_mul, Finset.mul_sum])
lemma sum_ms {n m} (a b : ℕ → ℝ) : (∑<n i, a i) * (∑<m j, b j) = ∑<n i, ∑<m j, a i * b j := sum_mul_sum ..
def dot (n : ℕ) (a b : ℕ → ℝ) : ℝ := ∑<n i, a i * b i
lemma dot_mv (n m : ℕ) (A : ℕ → ℕ → ℝ) (x y : ℕ → ℝ) :
    ∑<m j, (∑<n i, x i * A i j) * y j = ∑<n i, x i * ∑<m j, A i j * y j := by
  exp_sum; swp 0; /-> ⊢ ∑ y_1 ∈ range n, ∑ x_1 ∈ range m, x y_1 * A y_1 x_1 * y x_1 = ∑ x_1 ∈ range n, ∑ i ∈ range m, x x_1 * (A x_1 i * y i) -/ srg
lemma quad_lin (n m : ℕ) (A C : ℕ → ℕ → ℝ) (x : ℕ → ℝ) :
    quad n A (fun i => ∑<m a, x a * C a i) = quad m (fun a b => ∑<n i, C a i * ∑<n j, C b j * A i j) x := by
  rw [quad_conj]; unfold quad; exp_sum; srg
lemma dot_lin (n m : ℕ) (A C : ℕ → ℕ → ℝ) (x : ℕ → ℝ) :
    ∑<n i, (∑<m a, x a * A a i) * (∑<m a, x a * C a i) = quad m (fun a b => ∑<n i, A a i * C b i) x := by
  simp only [sum_ms, quad]; exp_sum; prm [2,0,1]; /-> ⊢ ∑ x_1 ∈ range m, ∑ y ∈ range m, ∑ x_2 ∈ range n, x x_1 * A x_1 x_2 * (x y * C y x_2) = ∑ x_1 ∈ range m, ∑ x_2 ∈ range m, ∑ i ∈ range n, x x_1 * (A x_1 i * C x_2 i) * x x_2 -/ srg
lemma quad_cg {n A} {x y : ℕ → ℝ} (h : ∀ i < n, x i = y i) : quad n A x = quad n A y :=
  sc fun i hi => sc fun j hj => by rw [h i hi, h j hj]
def rd (i j : ℕ) : ℝ := if i = j then 1 else 0
lemma sum_rd {n i} (h : i < n) (f : ℕ → ℝ) : ∑<n j, rd i j * f j = f i := by simp [rd, h]
lemma rd_comm (i j) : rd i j = rd j i := by simp [rd, eq_comm]
lemma quad_rd (n x) : quad n rd x = ∑<n i, x i ^ 2 := by unfold rd; simp [quad_diagonal]
lemma sum_lt {k n : ℕ} (h : k ≤ n) (f : ℕ → ℝ) : ∑<n i, (if i < k then f i else 0) = ∑<k i, f i := by
  rw [← sum_filter]; congr 1; ext; simp; omega

structure Dm {X} [MeasurableSpace X] (w f : X → ℝ) : Prop where
  m : Measurable f
  b : ∃ C, ∀ x, |f x| ≤ C * w x
section
variable {X Y : Type*} [MeasurableSpace X] [MeasurableSpace Y] {w v f g : X → ℝ}
lemma Dm.zero : Dm w fun _ => 0 := ⟨measurable_const, 0, by simp⟩
lemma Dm.add (a : Dm w f) (b : Dm w g) : Dm w fun x => f x + g x := by
  obtain ⟨m, C, h⟩ := a; obtain ⟨m', D, k⟩ := b
  --> m : Measurable f;  C : ℝ;  h : ∀ (x : X), |f x| ≤ C * w x;  m' : Measurable g;  D : ℝ
  --> k : ∀ (x : X), |g x| ≤ D * w x
  exact ⟨m.add m', C + D, fun x => by linarith [abs_add_le (f x) (g x), h x, k x]⟩
lemma Dm.mul (a : Dm w f) (b : Dm v g) : Dm (fun x => w x * v x) fun x => f x * g x := by
  obtain ⟨m, C, h⟩ := a; obtain ⟨m', D, k⟩ := b
  --> m : Measurable f;  C : ℝ;  h : ∀ (x : X), |f x| ≤ C * w x;  m' : Measurable g;  D : ℝ
  --> k : ∀ (x : X), |g x| ≤ D * v x
  refine ⟨m.mul m', C * D, fun x => ?_⟩
  --> x : X  ⊢ |f x * g x| ≤ C * D * (w x * v x)
  rw [abs_mul]; /-> ⊢ |f x| * |g x| ≤ C * D * (w x * v x) -/ linarith [mul_le_mul (h x) (k x) (abs_nonneg _) ((abs_nonneg _).trans (h x))]
abbrev Bd (f : X → ℝ) := Dm (fun _ => 1) f
lemma Bd.const (c : ℝ) : Bd fun _ : X => c := ⟨measurable_const, |c|, by simp⟩
lemma Dm.mulb (a : Dm w f) (b : Bd g) : Dm w fun x => f x * g x := by simpa using a.mul b
lemma Dm.bmul (a : Dm w f) (b : Bd g) : Dm w fun x => g x * f x := by simpa using b.mul a
lemma Dm.cm (a : Dm w f) (c : ℝ) : Dm w fun x => c * f x := a.bmul (Bd.const c)
lemma Dm.sub (a : Dm w f) (b : Dm w g) : Dm w fun x => f x - g x := by
  simpa [sub_eq_add_neg] using a.add (b.cm (-1))
lemma Dm.sum {ι} {s : Finset ι} {f : ι → X → ℝ} (h : ∀ i, Dm w (f i)) : Dm w fun x => ∑ i ∈ s, f i x := …  -- left out, as it's much like another proof
lemma Dm.mono (a : Dm w f) (h : ∀ x, 0 ≤ w x ∧ w x ≤ v x) : Dm v f := by
  obtain ⟨m, C, k⟩ := a
  --> m : Measurable f;  C : ℝ;  k : ∀ (x : X), |f x| ≤ C * w x
  exact ⟨m, |C|, fun x => (k x).trans (mul_le_mul (le_abs_self C) (h x).2 (h x).1 (abs_nonneg _))⟩
lemma Dm.comp (a : Dm w f) {T : Y → X} (h : Measurable T) : Dm (fun y => w (T y)) fun y => f (T y) :=
  ⟨a.m.comp h, a.b.imp fun _ k _ => k _⟩
lemma Dm.intg {μ : Measure X} (a : Dm w f) (h : Integrable w μ) : Integrable f μ := by
  obtain ⟨m, C, k⟩ := a
  --> m : Measurable f;  C : ℝ;  k : ∀ (x : X), |f x| ≤ C * w x
  exact (h.const_mul C).mono' m.aestronglyMeasurable (.of_forall k)
def DS (w : X → ℝ) : Submodule ℝ (X → ℝ) where
  carrier := {f | Dm w f}
  zero_mem' := Dm.zero
  add_mem' := Dm.add
  smul_mem' c _ h := Dm.cm h c
def w1 (y : Space) : ℝ := ((1 + ‖y‖) ^ 4)⁻¹
lemma w1p (y) : 0 < w1 y := by unfold w1; positivity
lemma w1l (y) : w1 y ≤ 1 := inv_le_one_of_one_le₀ (one_le_pow₀ (by simp))
lemma w1i : Integrable w1 := by
  have := integrable_one_add_norm (E := Space) (μ := volume) (r := 4) (by simp; norm_num)
  refine this.congr (.of_forall fun y => ?_)
  simp only [w1]; rw [Real.rpow_neg (by positivity)]; norm_cast
lemma Dm.integ {F : X × Space → ℝ} (a : Dm (fun p => w p.1 * w1 p.2) F) : Dm w fun x => ∫ y, F (x, y) := by
  obtain ⟨m, C, k⟩ := a
  --> m : Measurable F;  C : ℝ;  k : ∀ (x : X × Space), |F x| ≤ C * (w x.1 * w1 x.2)
  refine ⟨m.stronglyMeasurable.integral_prod_right'.measurable, C * ∫ y, w1 y, fun x => ?_⟩
  --> x : X  ⊢ |∫ (y : Space), F (x, y)| ≤ (C * ∫ (y : Space), w1 y) * w x
  have := norm_integral_le_of_norm_le (f := fun y => F (x, y)) (w1i.const_mul (C * w x)) (.of_forall fun y => by simpa [mul_assoc] using k (x, y))
  --> this : ‖∫ (x_1 : Space), F (x, x_1)‖ ≤ ∫ (x_1 : Space), C * w x * w1 x_1
  rw [integral_const_mul] at this
  --> this : ‖∫ (x_1 : Space), F (x, x_1)‖ ≤ C * w x * ∫ (a : Space), w1 a
  exact this.trans (le_of_eq (by ring))
end
def w2 (p : Space × Space) : ℝ := w1 p.1 * w1 p.2
abbrev V1 := DS w1
abbrev V2 := DS w2
lemma dm {X} [MeasurableSpace X] {w : X → ℝ} (f : DS w) : Dm w f.1 := f.2
lemma Dm.b1 {f} (h : Dm w1 f) : Bd f := h.mono fun y => ⟨(w1p y).le, w1l y⟩
lemma Dm.i1 {f} (h : Dm w1 f) : Integrable f := h.intg w1i
lemma Dm.i2 {f} (h : Dm w2 f) : Integrable f := h.intg (w1i.mul_prod w1i)
lemma Dm.l2 {f} (h : Dm w2 f) : Dm (fun p => w1 p.1) f := h.mono fun y => ⟨(mul_pos (w1p _) (w1p _)).le, mul_le_of_le_one_right (w1p _).le (w1l _)⟩
lemma Dm.b2 {f} (h : Dm w2 f) : Bd f := h.l2.mono fun y => ⟨(w1p _).le, w1l _⟩
lemma Dm.sw {f} (h : Dm w2 f) : Dm w2 fun p => f (p.2, p.1) := by
  have := h.comp measurable_swap; unfold w2 at *; /-> h : Dm (fun p => w1 p.1 * w1 p.2) f;  this : Dm (fun y => w1 y.swap.1 * w1 y.swap.2) fun y => f y.swap  ⊢ Dm (fun p => w1 p.1 * w1 p.2) fun p => f (p.2, p.1) -/ simpa [mul_comm, Prod.swap] using this
lemma Dm.s1 {f} (h : Dm w2 f) (y) : Dm w1 fun x => f (x, y) := h.l2.comp (T := fun x => (x, y)) (by fun_prop)
lemma Dm.s2 {f} (h : Dm w2 f) (x) : Dm w1 fun y => f (x, y) := h.sw.s1 x
lemma Dm.int2 {f} (h : Dm w2 f) : Dm w1 fun x => ∫ y, f (x, y) := Dm.integ (w := w1) h
lemma Dm.ten {f g} (a : Dm w1 f) (b : Dm w1 g) : Dm w2 fun p => f p.1 * g p.2 := (a.comp measurable_fst).mul (b.comp measurable_snd)
lemma Dm.fub {f} (h : Dm w2 f) : ∫ x, ∫ y, f (x, y) = ∫ y, ∫ x, f (x, y) := integral_integral_swap h.i2
lemma Dm.ip {f} (h : Dm w2 f) : ∫ p, f p = ∫ y, ∫ x, f (x, y) := integral_prod_symm _ h.i2
lemma rapid1 {f : Space → ℝ} (h : Rapid f) : Dm w1 f :=
  ⟨h.1, (h.2 4).imp fun C k x => by rw [w1, ← div_eq_mul_inv, le_div_iff₀' (by positivity)]; /-> ⊢ (1 + ‖x‖) ^ 4 * |f x| ≤ C -/ exact k x⟩
abbrev BF (V) [AddCommGroup V] [Module ℝ V] := V →ₗ[ℝ] V →ₗ[ℝ] ℝ
@[simps] def mkB {V} [AddCommGroup V] [Module ℝ V] (B : V → V → ℝ) (s : ∀ a b, B a b = B b a)
    (ad : ∀ a b c, B (a + b) c = B a c + B b c) (sm : ∀ (t : ℝ) a b, B (t • a) b = t * B a b) : BF V where
  toFun a := ⟨⟨B a, fun b c => by rw [s, ad, s b, s c]⟩, fun t b => by simp [s a, sm]⟩
  map_add' a b := by ext; /-> ⊢ { toFun := B (a + b), map_add' := ⋯, map_smul' := ⋯ } x✝ = ({ toFun := B a, map_add' := ⋯, map_smul' := ⋯ } + { toFun := B b, map_add' := ⋯, map_smul' := ⋯ }) x✝ -/ simp [ad]
  map_smul' t a := by ext; /-> ⊢ { toFun := B (t • a), map_add' := ⋯, map_smul' := ⋯ } x✝ = ((RingHom.id ℝ) t • { toFun := B a, map_add' := ⋯, map_smul' := ⋯ }) x✝ -/ simp [sm]
lemma bf_sum {V} [AddCommGroup V] [Module ℝ V] (B : BF V) (n m) (c d : ℕ → ℝ) (u v : ℕ → V) :
    B (∑<n i, c i • u i) (∑<m i, d i • v i) = ∑<n i, c i * ∑<m j, d j * B (u i) (v j) := by
  simp only [LinearMap.map_sum₂, LinearMap.map_smul₂]; /-> ⊢ ∑ x ∈ range n, c x • (B (u x)) (∑ i ∈ range m, d i • v i) = … -/ simp
lemma bf_quad {V} [AddCommGroup V] [Module ℝ V] (B : BF V) (n) (c : ℕ → ℝ) (u v : ℕ → V) :
    B (∑<n i, c i • u i) (∑<n i, c i • v i) = quad n (fun i j => B (u i) (v j)) c := by
  rw [bf_sum, quad]; exp_sum; /-> ⊢ ∑ x ∈ range n, ∑ i ∈ range n, c x * (c i * (B (u x)) (v i)) = ∑ i ∈ range n, ∑ j ∈ range n, c i * (B (u i)) (v j) * c j -/ srg
def ipw {X} [MeasureSpace X] {w : X → ℝ} (k : X → ℝ) (h : ∀ a b : DS w, Integrable fun x => k x * (a.1 x * b.1 x)) : BF (DS w) :=
  mkB (fun a b => ∫ x, k x * (a.1 x * b.1 x)) (by simp [mul_comm])
    (fun a b c => by rw [← integral_add (h _ _) (h _ _)]; congr 1; ext; simp; /-> x✝ : X  ⊢ k x✝ * ((↑a x✝ + ↑b x✝) * ↑c x✝) = k x✝ * (↑a x✝ * ↑c x✝) + k x✝ * (↑b x✝ * ↑c x✝) -/ ring)
    (fun t a b => by rw [← integral_const_mul]; congr 1; ext; simp; /-> x✝ : X  ⊢ k x✝ * (t * ↑a x✝ * ↑b x✝) = t * (k x✝ * (↑a x✝ * ↑b x✝)) -/ ring)
def ip : BF V1 := ipw (fun _ => 1) fun a b => (((dm a).mulb (dm b).b1).cm 1).i1
lemma ip_def (a b) : ip a b = ∫ x, a.1 x * b.1 x := by simp [ip, ipw]
lemma ip_comm (a b) : ip a b = ip b a := by simp [ip_def, mul_comm]
abbrev Ker := DS (X := Space × Space) fun _ => 1
def k2 (k : Ker) : BF V2 := ipw k.1 fun a b => (((dm a).mulb (dm b).b2).bmul (dm k)).i2
lemma k2_def (k a b) : k2 k a b = ∫ y, ∫ x, k.1 (x, y) * (a.1 (x, y) * b.1 (x, y)) :=
  (((dm a).mulb (dm b).b2).bmul (dm k)).ip
lemma k2_comm (k a b) : k2 k a b = k2 k b a := by simp [k2_def, mul_comm]
def kone : Ker := ⟨fun _ => 1, Bd.const 1⟩
def ten : V1 →ₗ[ℝ] V1 →ₗ[ℝ] V2 := LinearMap.mk₂ ℝ (fun a b => ⟨_, (dm a).ten (dm b)⟩)
  (by intros; ext; simp; ring) (by intros; ext; simp; ring) (by intros; ext; simp; ring) (by intros; ext; simp; /-> c✝ : ℝ;  m✝ n✝ : ↥V1;  x✝ : Space × Space  ⊢ ↑m✝ x✝.1 * (c✝ * ↑n✝ x✝.2) = c✝ * (↑m✝ x✝.1 * ↑n✝ x✝.2) -/ ring)
@[simp] lemma ten_ap (a b p) : (ten a b).1 p = a.1 p.1 * b.1 p.2 := rfl
def sw : V2 →ₗ[ℝ] V2 := ⟨⟨fun g => ⟨_, (dm g).sw⟩, fun _ _ => rfl⟩, fun _ _ => rfl⟩
@[simp] lemma sw_ap (g p) : (sw g).1 p = g.1 (p.2, p.1) := rfl
@[simp] lemma sw_sw (g) : sw (sw g) = g := rfl
@[simp] lemma sw_ten (a b) : sw (ten a b) = ten b a := by ext; simp [mul_comm]
def sl (y : Space) : V2 →ₗ[ℝ] V1 := ⟨⟨fun g => ⟨_, (dm g).s1 y⟩, fun _ _ => rfl⟩, fun _ _ => rfl⟩
@[simp] lemma sl_ap (g x y) : (sl y g).1 x = g.1 (x, y) := rfl
@[simp] lemma sl_ten (a b y) : sl y (ten a b) = b.1 y • a := by ext; /-> ⊢ ↑((sl y) ((ten a) b)) x✝ = ↑(↑b y • a) x✝ -/ simp [mul_comm]
/-- contract the second variable -/
def ct : V2 →ₗ[ℝ] V1 →ₗ[ℝ] V1 := LinearMap.mk₂ ℝ (fun g f => ⟨fun x => ip (sl x (sw g)) f, by
    --> ⊢ (fun x => (ip ((sl x) (sw g))) f) ∈ V1
    simp only [ip_def]; /-> ⊢ (fun x => ∫ (x_1 : Space), ↑((sl x) (sw g)) x_1 * ↑f x_1) ∈ V1 -/ exact ((dm g).mulb ((dm f).b1.comp measurable_snd)).int2⟩)
  (by intros; ext; simp) (by intros; ext; simp) (by intros; ext; simp) (by intros; ext; /-> c✝ : ℝ;  m✝ : ↥V2;  n✝ : ↥V1;  x✝ : Space  ⊢ ↑⟨fun x => (ip ((sl x) (sw m✝))) (c✝ • n✝), ⋯⟩ x✝ = ↑(c✝ • ⟨fun x => (ip ((sl x) (sw m✝))) n✝, ⋯⟩) x✝ -/ simp)
lemma ct_ip (g f x) : (ct g f).1 x = ip (sl x (sw g)) f := rfl
lemma ct_ap (g f x) : (ct g f).1 x = ∫ y, g.1 (x, y) * f.1 y := ip_def _ _
@[simp] lemma ct_ten (a b f) : ct (ten a b) f = ip b f • a := by ext; /-> x✝ : Space  ⊢ ↑((ct ((ten a) b)) f) x✝ = ↑((ip b) f • a) x✝ -/ simp [ct_ip, mul_comm]
lemma ct_fub (g : V2) (f : V1) {h} (hh : Bd h) : ∫ x, (ct g f).1 x * h x = ∫ y, f.1 y * ∫ x, g.1 (x, y) * h x := by
  simp only [ct_ap, ← integral_mul_const, ← integral_const_mul]
  --> ⊢ ∫ (x : Space) (a : Space), ↑g (x, a) * ↑f a * h x = ∫ (y : Space) (a : Space), ↑f y * (↑g (a, y) * h a)
  rw [(((dm g).mulb ((dm f).b1.comp measurable_snd)).mulb (hh.comp measurable_fst)).fub]
  --> ⊢ ∫ (y : Space) (x : Space), ↑g (x, y) * ↑f (x, y).2 * h (x, y).1 = …
  congr 1; ext; congr 1; ext; /-> x✝¹ x✝ : Space  ⊢ ↑g (x✝, x✝¹) * ↑f (x✝, x✝¹).2 * h (x✝, x✝¹).1 = ↑f x✝¹ * (↑g (x✝, x✝¹) * h x✝) -/ ring
lemma ip_ct (g a b) : ip (ct g b) a = k2 kone g (ten a b) := by
  rw [ip_def, ct_fub _ _ (dm a).b1, k2_def]; simp only [← integral_const_mul]
  --> ⊢ ∫ (y : Space) (a_1 : Space), ↑b y * (↑g (a_1, y) * ↑a a_1) = ∫ (y : Space) (x : Space), ↑kone (x, y) * (↑g (x, y) * ↑((ten a) b) (x, y))
  congr 1; ext; congr 1; ext; simp [kone]; /-> x✝¹ x✝ : Space  ⊢ ↑b x✝¹ * (↑g (x✝, x✝¹) * ↑a x✝) = ↑g (x✝, x✝¹) * (↑a x✝ * ↑b x✝¹) -/ ring
lemma ip_ct' (g a b) : ip (ct (sw g) a) b = ip (ct g b) a := by
  rw [ip_def, ct_fub _ _ (dm b).b1, ip_comm, ip_def]; /-> ⊢ ∫ (y : Space), ↑a y * ∫ (x : Space), ↑(sw g) (x, y) * ↑b x = ∫ (x : Space), ↑a x * ↑((ct g) b) x -/ simp [ct_ap]
/-- a multiple of the identity plus a bounded symmetric kernel -/
structure Op where
  e : ℝ
  k : Space → Space → ℝ
  b : Bd fun p : Space × Space => k p.1 p.2
  s : ∀ x y, k x y = k y x
def Op.ap (G : Op) (f : Space → ℝ) (x : Space) : ℝ := G.e * f x + ∫ y, G.k x y * f y
lemma Op.bd (G : Op) {X} [MeasurableSpace X] {F : X × Space → ℝ} (h : Dm (fun p => w1 p.2) F) {T : X → Space} (hT : Measurable T) :
    Bd fun z => G.ap (fun y => F (z, y)) (T z) := by
  refine Dm.add (Dm.cm ((h.comp (T := fun z => (z, T z)) (by fun_prop)).mono fun _ => ⟨(w1p _).le, w1l _⟩) _) ?_
  --> ⊢ Dm (fun x => 1) fun z => ∫ (y : Space), G.k (T z) y * (fun y => F (z, y)) y
  exact Dm.integ (w := fun _ => 1) ((G.b.comp (T := fun p : X × Space => (T p.1, p.2)) (by fun_prop)).mul h)
lemma Op.bd1 (G : Op) (f : V1) : Bd (G.ap f.1) := G.bd ((dm f).comp (measurable_snd (α := Space))) measurable_id
lemma Op.ex (G : Op) (a b : V1) : ∫ x, a.1 x * G.ap b.1 x = G.e * ip a b + ∫ x, ∫ y, G.k x y * (a.1 x * b.1 y) := by
  rw [ip_def, ← integral_const_mul, ← integral_add (((dm a).mulb (dm b).b1).cm _).i1 (((dm a).ten (dm b)).bmul G.b).int2.i1]
  --> ⊢ ∫ (x : Space), ↑a x * G.ap (↑b) x = ∫ (a_1 : Space), G.e * (↑a a_1 * ↑b a_1) + ∫ (y : Space), G.k (a_1, y).1 (a_1, y).2 * (↑a (a_1, y).1 * ↑b (a_1, y).2)
  congr 1; ext; simp only [Op.ap, mul_add, ← integral_const_mul]; congr 1; ring; congr 1; ext; /-> x✝¹ x✝ : Space  ⊢ ↑a x✝¹ * (G.k x✝¹ x✝ * ↑b x✝) = G.k x✝¹ x✝ * (↑a x✝¹ * ↑b x✝) -/ ring
lemma Op.sym (G : Op) (a b : V1) : ∫ x, a.1 x * G.ap b.1 x = ∫ x, b.1 x * G.ap a.1 x := by
  rw [G.ex, G.ex, ip_comm, (((dm a).ten (dm b)).bmul G.b).fub]
  --> ⊢ G.e * (ip b) a + ∫ (y : Space) (x : Space), G.k (x, y).1 (x, y).2 * (↑a (x, y).1 * ↑b (x, y).2) = G.e * (ip b) a + ∫ (x : Space) (y : Space), G.k x y * (↑b x * ↑a y)
  congr 2; ext; congr 1; ext; rw [G.s]; /-> x✝¹ x✝ : Space  ⊢ G.k (x✝, x✝¹).2 (x✝, x✝¹).1 * (↑a (x✝, x✝¹).1 * ↑b (x✝, x✝¹).2) = G.k x✝¹ x✝ * (↑b x✝¹ * ↑a x✝) -/ ring
def Op.f1 (G : Op) : BF V1 := mkB (fun a b => ∫ x, a.1 x * G.ap b.1 x) G.sym
  (fun a b c => by rw [← integral_add ((dm a).mulb (G.bd1 c)).i1 ((dm b).mulb (G.bd1 c)).i1]; /-> ⊢ ∫ (x : Space), ↑(a + b) x * G.ap (↑c) x = ∫ (a_1 : Space), ↑a a_1 * G.ap (↑c) a_1 + ↑b a_1 * G.ap (↑c) a_1 -/ simp [add_mul])
  (fun t a b => by simp [← integral_const_mul, mul_assoc])
lemma Op.f1_def (G : Op) (a b) : G.f1 a b = ∫ x, a.1 x * G.ap b.1 x := rfl
lemma Op.f1_comm (G : Op) (a b) : G.f1 a b = G.f1 b a := G.sym a b
lemma Op.i2 (G : Op) (a b : V2) : Integrable fun y => G.f1 (sl y a) (sl y b) :=
  ((dm a).sw.mulb (G.bd ((dm b).l2.comp (T := fun p : (Space × Space) × Space => (p.2, p.1.1)) (by fun_prop)) measurable_snd)).int2.i1
def Op.f2 (G : Op) : BF V2 := mkB (fun a b => ∫ y, G.f1 (sl y a) (sl y b)) (by simp [G.f1_comm])
  (fun a b c => by rw [← integral_add (G.i2 _ _) (G.i2 _ _)]; /-> ⊢ ∫ (y : Space), (G.f1 ((sl y) (a + b))) ((sl y) c) = ∫ (a_1 : Space), (G.f1 ((sl a_1) a)) ((sl a_1) c) + (G.f1 ((sl a_1) b)) ((sl a_1) c) -/ simp)
  (fun t a b => by simp [← integral_const_mul])
lemma Op.f2_def (G : Op) (a b) : G.f2 a b = ∫ y, G.f1 (sl y a) (sl y b) := rfl
lemma Op.f2_comm (G : Op) (a b) : G.f2 a b = G.f2 b a := by simp [G.f2_def, G.f1_comm]
lemma Op.f2_ten (G : Op) (g a b) : G.f2 g (ten a b) = G.f1 (ct g b) a := by
  rw [G.f1_def, ct_fub _ _ (G.bd1 a), G.f2_def]; simp only [sl_ten, map_smul]; /-> ⊢ ∫ (y : Space), ↑b y • (G.f1 ((sl y) g)) a = ∫ (y : Space), ↑b y * ∫ (x : Space), ↑g (x, y) * G.ap (↑a) x -/ rfl
lemma isum {X} [MeasureSpace X] {ι} {s : Finset ι} {c : ι → ℝ} {f : ι → X → ℝ} (h : ∀ i, Integrable (f i)) :
    ∫ x, ∑ i ∈ s, c i * f i x = ∑ i ∈ s, c i * ∫ x, f i x := by
  rw [integral_finsetSum _ fun i _ => (h i).const_mul _]; /-> ⊢ ∑ i ∈ s, ∫ (a : X), c i * f i a = ∑ i ∈ s, c i * ∫ (x : X), f i x -/ simp only [integral_const_mul]
def ON (n : ℕ) (f : ℕ → V1) : Prop := ∀ a < n, ∀ b < n, ip (f a) (f b) = rd a b
end Z
end
end

-- Module Fou
section
open Finset Real QM Function FourierTransform
noncomputable section
namespace Z
lemma fflip {f g : Space → ℂ} (a : Integrable f) (b : Integrable g) : ∫ x, 𝓕 f x * g x = ∫ x, f x * 𝓕 g x := by
  have := VectorFourier.integral_fourierIntegral_smul_eq_flip (L := innerₗ Space) continuous_fourierChar continuous_inner a b
  rw [flip_innerₗ] at this; exact this
def FT (φ : V1) : Space → ℂ := 𝓕 fun x => (φ.1 x : ℂ)
lemma ci (φ : V1) : Integrable fun x => (φ.1 x : ℂ) := (dm φ).i1.ofReal
lemma FTc (φ) : Continuous (FT φ) := VectorFourier.fourierIntegral_continuous continuous_fourierChar continuous_inner (ci φ)
lemma ml2 (φ : V1) : MemLp φ.1 2 := (memLp_two_iff_integrable_sq (dm φ).m.aestronglyMeasurable).2 (by simpa [sq] using ((dm φ).mulb (dm φ).b1).i1)
lemma planch (φ : V1) : Integrable (fun x => ‖FT φ x‖ ^ 2) ∧ ∫ x, ‖FT φ x‖ ^ 2 = ip φ φ := by
  have m : MemLp (fun x => (φ.1 x : ℂ)) 2 := (ml2 φ).ofReal
  have e : ∀ᵐ x, (𝓕 (m.toLp _) : Lp ℂ 2 (volume : Measure Space)) x = FT φ x := by
    refine ae_eq_of_integral_contDiff_smul_eq ((Lp.memLp _).locallyIntegrable (by norm_num)) (FTc φ).locallyIntegrable fun g a b => ?_
    --> g : Space → ℝ;  a : ContDiff ℝ (↑⊤) g;  b : HasCompactSupport g
    --> ⊢ ∫ (x : Space), g x • ↑↑(𝓕 (MemLp.toLp (fun x => ↑(↑φ x)) m)) x = ∫ (x : Space), g x • FT φ x
    let s : SchwartzMap Space ℂ := (b.comp_left Complex.ofReal_zero).toSchwartzMap (Complex.ofRealCLM.contDiff.comp a)
    have := congrArg (· s) (Lp.fourier_toTemperedDistribution_eq (m.toLp _))
    --> this : (𝓕 (Lp.toTemperedDistribution (MemLp.toLp (fun x => ↑(↑φ x)) m))) s = (Lp.toTemperedDistribution (𝓕 (MemLp.toLp (fun x => ↑(↑φ x)) m))) s
    simp only [TemperedDistribution.fourier_apply, Lp.toTemperedDistribution_apply] at this
    --> this : ∫ (x : Space), (𝓕 s) x • ↑↑(MemLp.toLp (fun x => ↑(↑φ x)) m) x = ∫ (x : Space), s x • ↑↑… x
    simp only [Complex.real_smul]
    --> ⊢ ∫ (x : Space), ↑(g x) * ↑↑(𝓕 (MemLp.toLp (fun x => ↑(↑φ x)) m)) x = ∫ (x : Space), ↑(g x) * FT φ x
    refine this.symm.trans (Eq.trans (integral_congr_ae (m.coeFn_toLp.mono fun x h => ?_)) (fflip s.integrable (ci φ)))
    --> x : Space;  h : ↑↑(MemLp.toLp (fun x => ↑(↑φ x)) m) x = (fun x => ↑(↑φ x)) x
    --> ⊢ (fun x => (𝓕 s) x • ↑↑(MemLp.toLp (fun x => ↑(↑φ x)) m) x) x = 𝓕 (fun x => ↑(g x)) x * ↑(↑φ x)
    simp only [h]; /-> ⊢ (𝓕 s) x • ↑(↑φ x) = 𝓕 (fun x => ↑(g x)) x * ↑(↑φ x) -/ rfl
  --> e : ∀ᵐ (x : Space), ↑↑(𝓕 (MemLp.toLp (fun x => ↑(↑φ x)) m)) x = FT φ x
  have n (f : Lp ℂ 2 (volume : Measure Space)) : ‖f‖ ^ 2 = ∫ x, ‖f x‖ ^ 2 := by
    rw [← real_inner_self_eq_norm_sq, MeasureTheory.L2.inner_def]; /-> ⊢ ∫ (a : Space), inner ℝ (↑↑f a) (↑↑f a) = ∫ (x : Space), ‖↑↑f x‖ ^ 2 -/ simp only [real_inner_self_eq_norm_sq]
  refine ⟨(memLp_two_iff_integrable_sq_norm (FTc φ).aestronglyMeasurable).1 ((Lp.memLp _).ae_eq e), ?_⟩
  --> ⊢ ∫ (x : Space), ‖FT φ x‖ ^ 2 = (ip φ) φ
  have := n (𝓕 (m.toLp _)); rw [Lp.norm_fourier_eq, n] at this
  --> this : ∫ (x : Space), ‖↑↑(MemLp.toLp (fun x => ↑(↑φ x)) m) x‖ ^ 2 = ∫ (x : Space), ‖↑↑(𝓕 (MemLp.toLp (fun x => ↑(↑φ x)) m)) x‖ ^ 2
  rw [ip_def]
  --> ⊢ ∫ (x : Space), ‖FT φ x‖ ^ 2 = ∫ (x : Space), ↑φ x * ↑φ x
  refine (integral_congr_ae (e.mono fun x h => ?_)).trans (this.symm.trans (integral_congr_ae (m.coeFn_toLp.mono fun x h => ?_))) <;> simp [h, sq]
lemma FTneg (φ x) : FT φ (-x) = (starRingEnd ℂ) (FT φ x) := by
  simp only [FT, fourier_eq', ← integral_conj]; congr 1; ext; /-> ⊢ Complex.exp (↑(-2 * π * inner ℝ x✝ (-x)) * Complex.I) • ↑(↑φ x✝) = (starRingEnd ℂ) (Complex.exp (↑(-2 * π * inner ℝ x✝ x) * Complex.I) • ↑(↑φ x✝)) -/ simp [← Complex.exp_conj, map_ofNat]
def gk (t : ℝ) (p : Space × Space) : ℝ := exp (-t * ‖p.1 - p.2‖ ^ 2)
def hh (t q : ℝ) : ℝ := √(π / t) ^ 3 * exp (-q / (4 * t))
lemma heatF {t} (ht : 0 < t) (φ : V1) : ∫ x, ∫ y, gk t (x, y) * (φ.1 x * φ.1 y) = ∫ x, hh t (4 * π ^ 2 * ‖x‖ ^ 2) * ‖FT φ x‖ ^ 2 := by
  let g (x : Space) : ℂ := hh t (4 * π ^ 2 * ‖x‖ ^ 2)
  have eg (x) : g x = ((√(π / t) ^ 3 : ℝ) : ℂ) * (exp (-(π ^ 2 / t) * ‖x‖ ^ 2) : ℝ) := by
    simp only [g, hh]; rw [← Complex.ofReal_mul]; congr 3; /-> ⊢ -(4 * π ^ 2 * ‖x‖ ^ 2) / (4 * t) = -(π ^ 2 / t) * ‖x‖ ^ 2 -/ field_simp
  have gi : Integrable g := by
    rw [funext eg]; suffices h : Integrable fun x : Space => exp (-(π ^ 2 / t) * ‖x‖ ^ 2) from h.ofReal.const_mul _
    --> ⊢ Integrable (fun x => rexp (-(π ^ 2 / t) * ‖x‖ ^ 2)) volume
    have : 0 < π ^ 2 / t := by positivity
    generalize π ^ 2 / t = a at this; /-> a : ℝ;  this : 0 < a  ⊢ Integrable (fun x => rexp (-a * ‖x‖ ^ 2)) volume -/ fun_prop (disch := positivity)
  have fg (z : Space) : 𝓕 g z = (exp (-t * ‖z‖ ^ 2) : ℝ) := by
    have := fourier_gaussian_innerProductSpace (b := ((π ^ 2 / t : ℝ) : ℂ)) (by rw [Complex.ofReal_re]; positivity) z
    --> this : 𝓕 (fun v => Complex.exp (-↑(π ^ 2 / t) * ↑‖v‖ ^ 2)) z = (↑π / ↑(π ^ 2 / t)) ^ (↑(Module.finrank ℝ Space) / 2) * Complex.exp (-↑π ^ 2 * ↑‖z‖ ^ 2 / ↑(π ^ 2 / t))
    have p : ((π : ℂ) / ((π ^ 2 / t : ℝ) : ℂ)) ^ ((Module.finrank ℝ Space : ℂ) / 2) = (((√(π / t) ^ 3)⁻¹ : ℝ) : ℂ) := by
      rw [← inv_pow, ← sqrt_inv, sqrt_eq_rpow, ← rpow_mul_natCast (by positivity), Complex.ofReal_cpow (by positivity), ← Complex.ofReal_div]
      --> ⊢ ↑(π / (π ^ 2 / t)) ^ (↑(Module.finrank ℝ Space) / 2) = ↑(π / t)⁻¹ ^ ↑(1 / 2 * ↑3)
      congr 1; congr 1; field_simp; simp; /-> ⊢ 3 / 2 = 2⁻¹ * 3 -/ norm_num
    rw [p] at this
    --> this : … = ↑(√(π / t) ^ 3)⁻¹ * …
    simp only [fourier_eq', eg, smul_eq_mul, mul_left_comm _ ((√(π / t) ^ 3 : ℝ) : ℂ), integral_const_mul] at this ⊢
    --> this : ∫ (v : Space), Complex.exp (↑(-2 * π * inner ℝ v z) * Complex.I) * … = …
    --> ⊢ ↑(√(π / t) ^ 3) * ∫ (a : Space), Complex.exp (↑(-2 * π * inner ℝ a z) * Complex.I) * ↑(rexp (-(π ^ 2 / t) * ‖a‖ ^ 2)) = ↑(rexp (-t * ‖z‖ ^ 2))
    conv_lhs at this => enter [2, v, 2]; rw [← Complex.ofReal_neg, ← Complex.ofReal_pow, ← Complex.ofReal_mul, ← Complex.ofReal_exp]
    --> this : ∫ (v : Space), … * ↑(rexp (-(π ^ 2 / t) * ‖v‖ ^ 2)) = …
    rw [this]; norm_cast; rw [mul_inv_cancel_left₀ (by positivity)]; congr 1; /-> ⊢ -π ^ 2 * ‖z‖ ^ 2 / (π ^ 2 / t) = -t * ‖z‖ ^ 2 -/ field_simp
  have i2 : Integrable fun x => g x * FT φ x := gi.mul_bdd (FTc φ).aestronglyMeasurable (.of_forall fun x => VectorFourier.norm_fourierIntegral_le_integral_norm ..)
  have inn (x : Space) : ∫ y, (gk t (x, y) : ℂ) * φ.1 y = 𝓕 (fun x => g x * FT φ x) (-x) := by
    have := fflip ((ci φ).comp_add_right x) gi
    --> this : ∫ (x_1 : Space), 𝓕 (fun t => ↑(↑φ (t + x))) x_1 * g x_1 = ∫ (x_1 : Space), ↑(↑φ (x_1 + x)) * 𝓕 g x_1
    rw [← integral_add_right_eq_self _ x]
    --> ⊢ ∫ (x_1 : Space), ↑(gk t (x, x_1 + x)) * ↑(↑φ (x_1 + x)) ∂volume = 𝓕 (fun x => g x * FT φ x) (-x)
    simp only [fg] at this
    --> this : … = ∫ (x_1 : Space), ↑(↑φ (x_1 + x)) * ↑(rexp (-t * ‖x_1‖ ^ 2))
    refine Eq.trans (by simp [gk, mul_comm]) (this.symm.trans ?_)
    --> ⊢ ∫ (x_1 : Space), 𝓕 (fun t => ↑(↑φ (t + x))) x_1 * g x_1 = 𝓕 (fun x => g x * FT φ x) (-x)
    have tr := VectorFourier.fourierIntegral_comp_add_right 𝐞 volume (innerₗ Space) (fun x => (φ.1 x : ℂ)) x
    --> tr : VectorFourier.fourierIntegral 𝐞 volume (innerₗ Space) ((fun x => ↑(↑φ x)) ∘ fun v => v + x) = fun w => 𝐞 (((innerₗ Space) x) w) • VectorFourier.fourierIntegral 𝐞 volume (innerₗ Space) (fun x => ↑(↑φ x)) w
    change 𝓕 (fun y => (φ.1 (y + x) : ℂ)) = fun w => _ • FT φ w at tr
    --> tr : (𝓕 fun y => ↑(↑φ (y + x))) = fun w => 𝐞 (((innerₗ Space) x) w) • FT φ w
    rw [tr, fourier_eq]; congr 1; ext w; simp [Circle.smul_def, real_inner_comm]; /-> w : Space  ⊢ ↑(𝐞 (inner ℝ x w)) * FT φ w * g w = ↑(𝐞 (inner ℝ x w)) * (g w * FT φ w) -/ ring
  have := fflip (ci φ) i2.comp_neg
  --> this : ∫ (x : Space), 𝓕 (fun x => ↑(↑φ x)) x * (g (-x) * FT φ (-x)) = ∫ (x : Space), ↑(↑φ x) * 𝓕 (fun t => g (-t) * FT φ (-t)) x
  apply Complex.ofReal_injective; simp only [← integral_complex_ofReal]; push_cast
  --> ⊢ ∫ (x : Space) (x_1 : Space), ↑(gk t (x, x_1)) * (↑(↑φ x) * ↑(↑φ x_1)) = ∫ (x : Space), ↑(hh t (4 * π ^ 2 * ‖x‖ ^ 2)) * ↑‖FT φ x‖ ^ 2
  simp only [mul_left_comm (gk _ _ : ℂ), integral_const_mul, inn, ← fourierInv_eq_fourier_neg, fourierInv_eq_fourier_comp_neg]
  --> ⊢ ∫ (x : Space), ↑(↑φ x) * 𝓕 (fun x => g (-x) * FT φ (-x)) x = …
  rw [← this]; congr 1; ext x
  --> x : Space
  --> ⊢ 𝓕 (fun x => ↑(↑φ x)) x * (g (-x) * FT φ (-x)) = ↑(hh t (4 * π ^ 2 * ‖x‖ ^ 2)) * ↑‖FT φ x‖ ^ 2
  rw [FTneg, ← Complex.mul_conj']; simp only [g, norm_neg, FT]; /-> ⊢ 𝓕 (fun x => ↑(↑φ x)) x * (↑(hh t (4 * π ^ 2 * ‖x‖ ^ 2)) * (starRingEnd ℂ) (𝓕 (fun x => ↑(↑φ x)) x)) = ↑(hh t (4 * π ^ 2 * ‖x‖ ^ 2)) * (𝓕 (fun x => ↑(↑φ x)) x * (starRingEnd ℂ) (𝓕 (fun x => ↑(↑φ x)) x)) -/ ring
lemma fou_test {n} {t w : ℕ → ℝ} {e c d : ℝ} (ht : ∀ s, 0 < t s) (hc : 0 ≤ c) (hd : 0 < d)
    (H : ∀ q, 0 ≤ q → 1 ≤ (c * q / 2 + d) * (e + ∑<n s, w s * hh (t s) q)) (φ : V1) {χ : Space → ℝ} (hχ : Test χ) :
    2 * (∫ x, φ.1 x * χ x) ≤ e * ip φ φ + (∑<n s, w s * ∫ x, ∫ y, gk (t s) (x, y) * (φ.1 x * φ.1 y)) + (c * form₁ (fun _ => 0) χ χ + d * ∫ x, χ x * χ x) := by
  let s : SchwartzMap Space ℂ := (hχ.2.comp_left Complex.ofReal_zero).toSchwartzMap (Complex.ofRealCLM.contDiff.comp hχ.1)
  have se (x) : s x = χ x := rfl
  have si (s : SchwartzMap Space ℂ) : Integrable fun x => ‖s x‖ ^ 2 := (memLp_two_iff_integrable_sq_norm s.continuous.aestronglyMeasurable).1 (s.memLp 2)
  let D k : SchwartzMap Space ℂ := LineDeriv.lineDerivOp (unit k) s
  have De (k x) : D k x = pd (unit k) χ x := by
    have := (Complex.ofRealCLM.hasFDerivAt.comp x (hχ.1.differentiable (by simp) x).hasFDerivAt).fderiv
    --> this : fderiv ℝ (⇑Complex.ofRealCLM ∘ χ) x = Complex.ofRealCLM ∘SL fderiv ℝ χ x
    exact congrArg (· (unit k)) this
  have Df (k x) : ‖𝓕 (D k) x‖ ^ 2 = 4 * π ^ 2 * x k ^ 2 * ‖𝓕 s x‖ ^ 2 := by
    have : HasTemperateGrowth fun x : Space => inner ℝ x (unit k) := by fun_prop
    simp only [D, SchwartzMap.fourier_lineDerivOp_eq, _root_.smul_apply, SchwartzMap.smulLeftCLM_apply_apply this]
    --> ⊢ ‖(2 * ↑π * Complex.I) • inner ℝ x (unit k) • (𝓕 s) x‖ ^ 2 = 4 * π ^ 2 * x.ofLp k ^ 2 * ‖(𝓕 s) x‖ ^ 2
    simp [unit, EuclideanSpace.inner_single_right, mul_pow]; /-> ⊢ 2 ^ 2 * π ^ 2 * (x.ofLp k ^ 2 * ‖(𝓕 s) x‖ ^ 2) = 4 * π ^ 2 * x.ofLp k ^ 2 * ‖(𝓕 s) x‖ ^ 2 -/ ring
  have a : ∫ x, φ.1 x * χ x ≤ ∫ x, ‖FT φ x‖ * ‖𝓕 s x‖ := by
    have := fflip (ci φ) (𝓕⁻ s).integrable
    --> this : ∫ (x : Space), 𝓕 (fun x => ↑(↑φ x)) x * (𝓕⁻ s) x = ∫ (x : Space), ↑(↑φ x) * 𝓕 (⇑(𝓕⁻ s)) x
    rw [← SchwartzMap.fourier_coe, fourier_fourierInv_eq] at this
    --> this : ∫ (x : Space), 𝓕 (fun x => ↑(↑φ x)) x * (𝓕⁻ s) x = ∫ (x : Space), ↑(↑φ x) * s x
    simp only [se, ← Complex.ofReal_mul, integral_complex_ofReal] at this
    --> this : ∫ (x : Space), 𝓕 (fun x => ↑(↑φ x)) x * (𝓕⁻ s) x = ↑(∫ (x : Space), ↑φ x * χ x)
    refine (Real.le_norm_self _).trans ?_
    --> ⊢ ‖∫ (x : Space), ↑φ x * χ x‖ ≤ ∫ (x : Space), ‖FT φ x‖ * ‖(𝓕 s) x‖
    rw [← Complex.norm_real, ← this, ← integral_neg_eq_self]
    --> ⊢ ‖∫ (x : Space), 𝓕 (fun x => ↑(↑φ x)) (-x) * (𝓕⁻ s) (-x)‖ ≤ ∫ (x : Space), ‖FT φ x‖ * ‖(𝓕 s) x‖
    refine (norm_integral_le_integral_norm _).trans (le_of_eq ?_)
    --> ⊢ ∫ (a : Space), ‖𝓕 (fun x => ↑(↑φ x)) (-a) * (𝓕⁻ s) (-a)‖ = ∫ (x : Space), ‖FT φ x‖ * ‖(𝓕 s) x‖
    congr 1; ext x; change ‖FT φ (-x) * _‖ = _
    --> x : Space  ⊢ ‖FT φ (-x) * (𝓕⁻ s) (-x)‖ = ‖FT φ x‖ * ‖(𝓕 s) x‖
    rw [FTneg, SchwartzMap.fourierInv_coe, fourierInv_eq_fourier_neg]; /-> ⊢ ‖(starRingEnd ℂ) (FT φ x) * 𝓕 (⇑s) (- -x)‖ = ‖FT φ x‖ * ‖(𝓕 s) x‖ -/ simp [SchwartzMap.fourier_coe]
  have ih (k) : Integrable fun x => hh (t k) (4 * π ^ 2 * ‖x‖ ^ 2) * ‖FT φ x‖ ^ 2 :=
    (planch φ).1.bdd_mul (c := √(π / t k) ^ 3) (by unfold hh; exact Continuous.aestronglyMeasurable (by fun_prop)) (.of_forall fun x => by
      --> k : ℕ;  x : Space  ⊢ ‖hh (t k) (4 * π ^ 2 * ‖x‖ ^ 2)‖ ≤ √(π / t k) ^ 3
      have := ht k
      --> this : 0 < t k
      unfold hh; rw [norm_of_nonneg (by positivity)]; /-> ⊢ √(π / t k) ^ 3 * rexp (-(4 * π ^ 2 * ‖x‖ ^ 2) / (4 * t k)) ≤ √(π / t k) ^ 3 -/ exact mul_le_of_le_one_right (by positivity) (exp_le_one_iff.2 (by rw [neg_div, neg_nonpos]; /-> ⊢ 0 ≤ 4 * π ^ 2 * ‖x‖ ^ 2 / (4 * t k) -/ positivity)))
  have i1 := (planch φ).1.const_mul e
  --> i1 : Integrable (fun x => e * ‖FT φ x‖ ^ 2) volume
  have i2 := integrable_finsetSum (range n) fun k _ => (ih k).const_mul (w k)
  --> i2 : Integrable (fun a => ∑ i ∈ range n, w i * (hh (t i) (4 * π ^ 2 * ‖a‖ ^ 2) * ‖FT φ a‖ ^ 2)) volume
  have i3 := integrable_finsetSum univ fun k _ => (si (𝓕 (D k))).const_mul (c / 2)
  --> i3 : Integrable (fun a => ∑ i, c / 2 * ‖(𝓕 (D i)) a‖ ^ 2) volume
  have i4 := (si (𝓕 s)).const_mul d
  --> i4 : Integrable (fun x => d * ‖(𝓕 s) x‖ ^ 2) volume
  have b := integral_mono_of_nonneg (f := fun x => 2 * (‖FT φ x‖ * ‖𝓕 s x‖)) (.of_forall fun x => by positivity) ((i1.add i2).add (i3.add i4)) (.of_forall fun x => by
    --> x : Space
    --> ⊢ (fun x => 2 * (‖FT φ x‖ * ‖(𝓕 s) x‖)) x ≤ (((fun x => e * ‖FT φ x‖ ^ 2) + fun a => ∑ i ∈ range n, w i * (hh (t i) (4 * π ^ 2 * ‖a‖ ^ 2) * ‖FT φ a‖ ^ 2)) + ((fun a => ∑ i, c / 2 * ‖(𝓕 (D i)) a‖ ^ 2) + fun x => d * ‖(𝓕 s) x‖ ^ 2)) x
    have h := mul_le_mul_of_nonneg_right (H (4 * π ^ 2 * ‖x‖ ^ 2) (by positivity)) (sq_nonneg ‖FT φ x‖)
    --> h : 1 * ‖FT φ x‖ ^ 2 ≤ (c * (4 * π ^ 2 * ‖x‖ ^ 2) / 2 + d) * (e + ∑ s ∈ range n, w s * hh (t s) (4 * π ^ 2 * ‖x‖ ^ 2)) * ‖FT φ x‖ ^ 2
    have : ∑ k, ‖𝓕 (D k) x‖ ^ 2 = 4 * π ^ 2 * ‖x‖ ^ 2 * ‖𝓕 s x‖ ^ 2 := by simp only [Df, EuclideanSpace.real_norm_sq_eq x, ← sum_mul, ← mul_sum]
    simp only [Pi.add_apply, ← mul_sum, this, ← mul_assoc (w _), ← sum_mul]
    --> ⊢ 2 * (‖FT φ x‖ * ‖(𝓕 s) x‖) ≤ e * ‖FT φ x‖ ^ 2 + (∑ i ∈ range n, w i * hh (t i) (4 * π ^ 2 * ‖x‖ ^ 2)) * ‖FT φ x‖ ^ 2 + (c / 2 * (4 * π ^ 2 * ‖x‖ ^ 2 * ‖(𝓕 s) x‖ ^ 2) + d * ‖(𝓕 s) x‖ ^ 2)
    refine le_of_mul_le_mul_left ?_ (by positivity : 0 < c * (4 * π ^ 2 * ‖x‖ ^ 2) / 2 + d)
    --> ⊢ (c * (4 * π ^ 2 * ‖x‖ ^ 2) / 2 + d) * (2 * (‖FT φ x‖ * ‖(𝓕 s) x‖)) ≤ (c * (4 * π ^ 2 * ‖x‖ ^ 2) / 2 + d) * (… + …)
    linarith [sq_nonneg (‖FT φ x‖ - (c * (4 * π ^ 2 * ‖x‖ ^ 2) / 2 + d) * ‖𝓕 s x‖)])
  --> b : ∫ (a : Space), 2 * (‖FT φ a‖ * ‖(𝓕 s) a‖) ≤ ∫ (a : Space), (((fun x => e * ‖FT φ x‖ ^ 2) + fun a => ∑ i ∈ range n, w i * (hh (t i) (4 * π ^ 2 * ‖a‖ ^ 2) * ‖FT φ a‖ ^ 2)) + ((fun a => ∑ i, c / 2 * ‖(𝓕 (D i)) a‖ ^ 2) + fun x => d * ‖(𝓕 s) x‖ ^ 2)) a
  rw [integral_add' (i1.add i2) (i3.add i4), integral_add' i1 i2, integral_add' i3 i4, isum ih, isum fun k => si _] at b
  --> b : … ≤ ((∫ (a : Space), e * ‖FT φ a‖ ^ 2) + ∑ i ∈ range n, w i * ∫ (x : Space), hh (t i) (4 * π ^ 2 * ‖x‖ ^ 2) * ‖FT φ x‖ ^ 2) + ((∑ i, c / 2 * ∫ (x : Space), ‖(𝓕 (D i)) x‖ ^ 2) + ∫ (a : Space), d * ‖(𝓕 s) a‖ ^ 2)
  simp only [integral_const_mul, (planch φ).2, ← heatF (ht _), SchwartzMap.integral_norm_sq_fourier, De, se, Complex.norm_real, norm_eq_abs, sq_abs] at b
  --> b : 2 * ∫ (a : Space), ‖FT φ a‖ * ‖(𝓕 s) a‖ ≤ (e * (ip φ) φ + ∑ x ∈ range n, w x * ∫ (x_1 : Space) (y : Space), gk (t x) (x_1, y) * (↑φ x_1 * ↑φ y)) + ((∑ x, c / 2 * ∫ (x_1 : Space), pd (unit x) χ x_1 ^ 2) + d * ∫ (x : Space), χ x ^ 2)
  rw [form₁_eq (by fun_prop) hχ.trial hχ.trial]
  --> ⊢ 2 * ∫ (x : Space), ↑φ x * χ x ≤ … + (c * (∑ k, (∫ (x : Space), pd (unit k) χ x * pd (unit k) χ x) / 2 + ∫ (x : Space), 0 * (χ x * χ x)) + d * ∫ (x : Space), χ x * χ x)
  simp only [sq, zero_mul, integral_zero, ← mul_sum, ← sum_div] at b ⊢; /-> b : … ≤ … + ((c / 2 * ∑ i, ∫ (x : Space), pd (unit i) χ x * pd (unit i) χ x) + d * ∫ (x : Space), χ x * χ x)  ⊢ 2 * ∫ (x : Space), ↑φ x * χ x ≤ … + (c * ((∑ i, ∫ (x : Space), pd (unit i) χ x * pd (unit i) χ x) / 2 + 0) + d * ∫ (x : Space), χ x * χ x) -/ linarith
lemma fou {n} {t w : ℕ → ℝ} {e c d : ℝ} (ht : ∀ s, 0 < t s) (hc : 0 ≤ c) (hd : 0 < d)
    (H : ∀ q, 0 ≤ q → 1 ≤ (c * q / 2 + d) * (e + ∑<n s, w s * hh (t s) q)) (φ χ : V1) (hχ : Trial χ.1) :
    2 * ip φ χ ≤ e * ip φ φ + (∑<n s, w s * ∫ x, ∫ y, gk (t s) (x, y) * (φ.1 x * φ.1 y)) + (c * form₁ (fun _ => 0) χ.1 χ.1 + d * ip χ χ) := by
  obtain ⟨F, h⟩ := hχ.exists_approximates
  --> F : ℕ → Space → ℝ;  h : Approximates F ↑χ
  rw [ip_def φ χ, ip_def χ]
  --> ⊢ 2 * ∫ (x : Space), ↑φ x * ↑χ x ≤ … + (c * form₁ (fun x => 0) ↑χ ↑χ + d * ∫ (x : Space), ↑χ x * ↑χ x)
  exact le_of_tendsto_of_tendsto' ((h.value.integral_mul ⟨0, by simpa using (dm φ).i1⟩).const_mul 2)
    ((((h.tendsto_form₁ h (by fun_prop)).const_mul c).add ((h.value.mul h.value).integral.const_mul d)).const_add _) fun k => fou_test ht hc hd H φ (h.test k)
end Z
end
end

-- Module Ga
section
open Finset Real QM Function Numerics
noncomputable section
namespace Z
lemma dl_eq : dl = rd := by ext; simp [dl, rd]
def am (i : ℕ) (a b x : ℝ) : ℝ := x ^ i * exp (-a * x ^ 2 + b * x)
variable {a b c d e f t g s : ℝ} {i j k : ℕ}
lemma am_mul (x) : am i a b x * am j c d x = am (i + j) (a + c) (b + d) x := by
  unfold am; rw [mul_mul_mul_comm, ← exp_add, pow_add]; congr 2; /-> ⊢ -a * x ^ 2 + b * x + (-c * x ^ 2 + d * x) = -(a + c) * x ^ 2 + (b + d) * x -/ ring
lemma am_sh (h : 0 < a) (x) : am i a b x = exp (b ^ 2 / (4 * a)) * (x ^ i * exp (-a * (x - b / (2 * a)) ^ 2)) := by
  unfold am; rw [mul_left_comm, ← exp_add]; congr 2; field_simp; /-> ⊢ a * x * (-(a * x) + b) * 4 * 2 ^ 2 = b ^ 2 * 2 ^ 2 + -(4 * (a * x * 2 - b) ^ 2) -/ ring
lemma am_int (h : 0 < a) : Integrable (am i a b) := by
  rw [funext (am_sh h)]; refine Integrable.const_mul ?_ _
  --> ⊢ Integrable (fun x => x ^ i * rexp (-a * (x - b / (2 * a)) ^ 2)) volume
  generalize b / (2 * a) = c
  --> c : ℝ  ⊢ Integrable (fun x => x ^ i * rexp (-a * (x - c) ^ 2)) volume
  have : Integrable fun x : ℝ => x ^ i * exp (-a * ‖x - c‖ ^ 2) := by fun_prop (disch := positivity)
  simpa using this
lemma am_der (x) : HasDerivAt (am i a b) (i * am (i - 1) a b x + b * am i a b x - 2 * a * am (i + 1) a b x) x := by
  refine ((hasDerivAt_pow i x).fun_mul (((hasDerivAt_pow 2 x).const_mul (-a)).fun_add ((hasDerivAt_id' x).const_mul b)).exp).congr_deriv ?_
  --> ⊢ ↑i * x ^ (i - 1) * rexp (-a * x ^ 2 + b * x) + x ^ i * (rexp (-a * x ^ 2 + b * x) * (-a * (↑2 * x ^ (2 - 1)) + b * 1)) = … - 2 * a * am (i + 1) a b x
  simp [am]; /-> ⊢ ↑i * x ^ (i - 1) * rexp (-(a * x ^ 2) + b * x) + x ^ i * (rexp (-(a * x ^ 2) + b * x) * (-(a * (2 * x)) + b)) = ↑i * (x ^ (i - 1) * rexp (-(a * x ^ 2) + b * x)) + b * (x ^ i * rexp (-(a * x ^ 2) + b * x)) - 2 * a * (x ^ (i + 1) * rexp (-(a * x ^ 2) + b * x)) -/ ring
lemma M1_eq (h : 0 < a) : ∫ x, am i a b x = M1 i a b := by
  let m i := ∫ x, am i a b x
  have r (i : ℕ) : m (i + 1) = b * (1 / (a + a)) * m i + i * (1 / (a + a)) * m (i - 1) := by
    have I (i c) := (am_int (i := i) (b := b) h).const_mul c
    --> I : ∀ (i : ℕ) (c : ℝ), Integrable (fun x => c * am i a b x) volume
    have := integral_eq_zero_of_hasDerivAt_of_integrable (am_der (i := i)) (((I _ _).add (I _ _)).sub (I _ _)) (am_int h)
    --> this : ∫ (x : ℝ), ↑i * am (i - 1) a b x + b * am i a b x - 2 * a * am (i + 1) a b x = 0
    rw [integral_sub ((I _ _).fun_add (I _ _)) (I _ _), integral_add (I _ _) (I _ _)] at this
    --> this : ((∫ (a_1 : ℝ), ↑i * am (i - 1) a b a_1) + ∫ (a_1 : ℝ), b * am i a b a_1) - ∫ (a_1 : ℝ), 2 * a * am (i + 1) a b a_1 = 0
    simp only [integral_const_mul] at this; simp only [m]; field_simp; /-> this : ((↑i * ∫ (a_1 : ℝ), am (i - 1) a b a_1) + b * ∫ (a_1 : ℝ), am i a b a_1) - 2 * a * ∫ (a_1 : ℝ), am (i + 1) a b a_1 = 0  ⊢ (∫ (x : ℝ), am (i + 1) a b x) * a * (1 + 1) = (b * ∫ (x : ℝ), am i a b x) + ↑i * ∫ (x : ℝ), am (i - 1) a b x -/ linarith
  have z : m 0 = √(cpi / a) * exp (b * (b * (1 / (a + a))) * 0.5) := by
    simp only [m, am_sh h, pow_zero, one_mul, integral_const_mul]
    --> ⊢ rexp (b ^ 2 / (4 * a)) * ∫ (a_1 : ℝ), rexp (-a * (a_1 - b / (2 * a)) ^ 2) = …
    rw [integral_sub_right_eq_self fun x => exp (-a * x ^ 2), integral_gaussian, mul_comm]; congr 2; field_simp; /-> ⊢ b ^ 2 * (1 + 1) = b ^ 2 * 4 * 0.5 -/ ring
  have q (n) : ∀ k x y, m k = m 0 * x → m (k - 1) = m 0 * y → m (n + k) = m 0 * momr n k (1 / (a + a)) (b * (1 / (a + a))) x y := by
    induction n with
    --> ⊢ ∀ (k : ℕ) (x y : ℝ), m k = m 0 * x → m (k - 1) = m 0 * y → m (0 + k) = m 0 * momr 0 k (1 / (a + a)) (b * (1 / (a + a))) x y
    | zero => intro k x y p _; rw [momr]; /-> k : ℕ;  x y : ℝ;  p : m k = m 0 * x;  a✝ : m (k - 1) = m 0 * y  ⊢ m (0 + k) = m 0 * if 0 = 0 then x else momr (0 - 1) (k + 1) (1 / (a + a)) (b * (1 / (a + a))) (b * (1 / (a + a)) * x + ↑k * (1 / (a + a)) * y) x -/ simpa using p
    | succ n ih =>
      --> ih : ∀ (k : ℕ) (x y : ℝ), m k = m 0 * x → m (k - 1) = m 0 * y → m (n + k) = m 0 * momr n k (1 / (a + a)) (b * (1 / (a + a))) x y
      --> ⊢ ∀ (k : ℕ) (x y : ℝ), m k = m 0 * x → m (k - 1) = m 0 * y → m (n + 1 + k) = m 0 * momr (n + 1) k (1 / (a + a)) (b * (1 / (a + a))) x y
      intro k x y p q; rw [momr, if_neg (by omega), Nat.add_sub_cancel, ← ih (k + 1) _ _ (by rw [r, p, q]; ring) p]; congr 1; /-> k : ℕ;  x y : ℝ;  p : m k = m 0 * x;  q : m (k - 1) = m 0 * y  ⊢ n + 1 + k = n + (k + 1) -/ omega
  simp only [M1, ← z]; change m i = _
  --> ⊢ m i = m 0 * mo i (1 / (a + a)) (b * (1 / (a + a)))
  have o : m 1 = m 0 * (b * (1 / (a + a))) := by rw [r 0]; simp; /-> ⊢ b * (a + a)⁻¹ * m 0 = m 0 * (b * (a + a)⁻¹) -/ ring
  rcases i with _ | _ | i
  --> ⊢ m 0 = m 0 * mo 0 (1 / (a + a)) (b * (1 / (a + a)))
  · simp [mo]
  --> ⊢ m (0 + 1) = m 0 * mo (0 + 1) (1 / (a + a)) (b * (1 / (a + a)))
  · simpa [mo] using o
  --> ⊢ m (i + 1 + 1) = m 0 * mo (i + 1 + 1) (1 / (a + a)) (b * (1 / (a + a)))
  · exact q i 2 _ _ (by rw [r 1, o]; simp; ring) o
lemma M1_odd (h : 0 < a) (o : i % 2 = 1) : M1 i a 0 = 0 := by
  have := integral_neg_eq_self (am i a 0) volume
  --> this : ∫ (x : ℝ), am i a 0 (-x) = ∫ (x : ℝ), am i a 0 x
  have e (x) : am i a 0 (-x) = -am i a 0 x := by simp [am, (Nat.odd_iff.2 o).neg_pow]
  simp only [e, integral_neg, M1_eq h] at this; /-> this : -M1 i a 0 = M1 i a 0 -/ linarith
def g1d (t x y : ℝ) : ℝ := exp (-t * (x - y) ^ 2)
lemma g1d_comm (x y) : g1d t x y = g1d t y x := by unfold g1d; congr 1; ring
lemma g1d_mul (x y) : g1d t x y * g1d s x y = g1d (t + s) x y := by unfold g1d; rw [← exp_add]; congr 1; /-> ⊢ -t * (x - y) ^ 2 + -s * (x - y) ^ 2 = -(t + s) * (x - y) ^ 2 -/ ring
lemma amg_int (h : 0 < a) (ht : 0 ≤ t) (y) : Integrable fun x => am i a b x * g1d t x y := by
  refine ((am_int (i := i) (b := b + 2 * t * y) (by positivity : 0 < a + t)).mul_const (exp (-t * y ^ 2))).congr (.of_forall fun x => ?_)
  --> x : ℝ
  --> ⊢ (fun x => am i (a + t) (b + 2 * t * y) x * rexp (-t * y ^ 2)) x = (fun x => am i a b x * g1d t x y) x
  simp only [am, g1d, mul_assoc, ← exp_add]; congr 2; /-> ⊢ -(a + t) * x ^ 2 + (b + 2 * (t * y)) * x + -t * y ^ 2 = -a * x ^ 2 + b * x + -t * (x - y) ^ 2 -/ ring
lemma cf_z (h : i < k) : cf i k a b t = 0 := by simp [cf, Nat.choose_eq_zero_of_lt h]
lemma cf_odd (h : 0 < a + t) (o : (i + k) % 2 = 1) : cf i k a 0 t = 0 := by
  by_cases l : i < k; /-> l : i < k -/ exact cf_z l
  --> l : ¬i < k
  rw [cf, M1_odd h (by omega), mul_zero]
lemma marg (h : 0 < a) (ht : 0 ≤ t) {n} (hn : i < n) (y) : ∫ x, am i a b x * g1d t x y = ∑<n k, cf i k a b t * am k (a * (t / (a + t))) (b * (t / (a + t))) y := by
  have p : 0 < a + t := by positivity
  rw [← sum_subset (range_mono hn) fun k _ hk => by rw [cf_z (by simpa using hk), zero_mul], ← integral_add_left_eq_self _ (t / (a + t) * y)]
  --> ⊢ ∫ (x : ℝ), am i a b (t / (a + t) * y + x) * g1d t (t / (a + t) * y + x) y ∂volume = ∑ x ∈ range i.succ, cf i x a b t * am x (a * (t / (a + t))) (b * (t / (a + t))) y
  trans ∫ x, ∑<(i + 1) k, (i.choose k * (t / (a + t)) ^ k * am k (a * (t / (a + t))) (b * (t / (a + t))) y) * am (i - k) (a + t) b x
  --> ⊢ … = ∫ (x : ℝ), ∑ k ∈ range (i + 1), ↑(i.choose k) * (t / (a + t)) ^ k * am k (a * (t / (a + t))) (b * (t / (a + t))) y * am (i - k) (a + t) b x
  · congr 1; ext x
    --> x : ℝ
    --> ⊢ am i a b (t / (a + t) * y + x) * g1d t (t / (a + t) * y + x) y = ∑ k ∈ range (i + 1), ↑(i.choose k) * (t / (a + t)) ^ k * am k (a * (t / (a + t))) (b * (t / (a + t))) y * am (i - k) (a + t) b x
    simp only [am, g1d, add_pow _ _ i, sum_mul]; refine sc fun k _ => ?_
    --> k : ℕ;  x✝ : k < i + 1
    --> ⊢ (t / (a + t) * y) ^ k * x ^ (i - k) * ↑(i.choose k) * rexp (-a * (t / (a + t) * y + x) ^ 2 + b * (t / (a + t) * y + x)) * rexp (-t * (t / (a + t) * y + x - y) ^ 2) = ↑(i.choose k) * (t / (a + t)) ^ k * (y ^ k * rexp (-(a * (t / (a + t))) * y ^ 2 + b * (t / (a + t)) * y)) * (x ^ (i - k) * rexp (-(a + t) * x ^ 2 + b * x))
    trans (t / (a + t) * y) ^ k * x ^ (i - k) * i.choose k * (exp (-(a * (t / (a + t))) * y ^ 2 + b * (t / (a + t)) * y) * exp (-(a + t) * x ^ 2 + b * x))
    --> ⊢ … = (t / (a + t) * y) ^ k * x ^ (i - k) * ↑(i.choose k) * (… * rexp (-(a + t) * x ^ 2 + b * x))
    · rw [mul_assoc, ← exp_add, ← exp_add]; congr 2; field_simp; /-> ⊢ (t * y + (a + t) * x) * (-(a * (t * y + (a + t) * x)) + (a + t) * b) + -(t * (t * y + (a + t) * x - (a + t) * y) ^ 2) = (a + t) * (t * y * (-(a * y) + b) + (a + t) * x * (-((a + t) * x) + b)) -/ ring
    --> ⊢ … * (… * rexp (-(a + t) * x ^ 2 + b * x)) = ↑(i.choose k) * (t / (a + t)) ^ k * (y ^ k * rexp (-(a * (t / (a + t))) * y ^ 2 + b * (t / (a + t)) * y)) * …
    · rw [mul_pow]; /-> ⊢ (t / (a + t)) ^ k * y ^ k * x ^ (i - k) * ↑(i.choose k) * … = … -/ ring
  --> ⊢ ∫ (x : ℝ), ∑ k ∈ range (i + 1), ↑(i.choose k) * (t / (a + t)) ^ k * am k (a * (t / (a + t))) (b * (t / (a + t))) y * am (i - k) (a + t) b x = …
  rw [isum fun _ => am_int p]; simp only [M1_eq p, cf]; /-> ⊢ ∑ x ∈ range (i + 1), ↑(i.choose x) * (t / (a + t)) ^ x * … * M1 (i - x) (a + t) b = ∑ x ∈ range i.succ, ↑(i.choose x) * (t / (a + t)) ^ x * M1 (i - x) (a + t) b * am x (a * (t / (a + t))) (b * (t / (a + t))) y -/ srg
lemma I2_sum : I2 i a b j c d t = ∑<(i + 1) k, cf i k a b t * M1 (j + k) (c + a * (t / (a + t))) (d + b * (t / (a + t))) := by
  simp only [I2, cf, M1, mul_sum]; refine sc fun _ _ => ?_; /-> x✝ : x✝¹ < i + 1  ⊢ (long) -/ ac_rfl
lemma I2_in (h : 0 < a) (ht : 0 ≤ t) (y) : ∫ x, am j c d y * (am i a b x * g1d t x y) = ∑<(i + 1) k, cf i k a b t * am (j + k) (c + a * (t / (a + t))) (d + b * (t / (a + t))) y := by
  rw [integral_const_mul, marg h ht i.lt_add_one, mul_sum]; simp only [← am_mul]; /-> ⊢ ∑ i_1 ∈ range (i + 1), am j c d y * (cf i i_1 a b t * am i_1 (a * (t / (a + t))) (b * (t / (a + t))) y) = ∑ x ∈ range (i + 1), cf i x a b t * (am j c d y * am x (a * (t / (a + t))) (b * (t / (a + t))) y) -/ srg
lemma I2_eq (h : 0 < a) (hc : 0 < c) (ht : 0 ≤ t) : ∫ y, ∫ x, am j c d y * (am i a b x * g1d t x y) = I2 i a b j c d t := by
  have p : 0 < c + a * (t / (a + t)) := by positivity
  simp only [I2_in h ht]; rw [isum fun _ => am_int p, I2_sum]; /-> ⊢ ∑ i_1 ∈ range (i + 1), cf i i_1 a b t * ∫ (x : ℝ), am (j + i_1) (c + a * (t / (a + t))) (d + b * (t / (a + t))) x = ∑ k ∈ range (i + 1), cf i k a b t * M1 (j + k) (c + a * (t / (a + t))) (d + b * (t / (a + t))) -/ simp only [M1_eq p]
lemma I2_odd (h : 0 < a) (hc : 0 < c) (ht : 0 ≤ t) (o : (i + j) % 2 = 1) : I2 i a 0 j c 0 t = 0 := by
  rw [I2_sum]; refine sum_eq_zero fun k _ => ?_
  --> k : ℕ;  x✝ : k ∈ range (i + 1)
  --> ⊢ cf i k a 0 t * M1 (j + k) (c + a * (t / (a + t))) (0 + 0 * (t / (a + t))) = 0
  by_cases l : (i + k) % 2 = 1
  --> l : (i + k) % 2 = 1
  · rw [cf_odd (by positivity) l, zero_mul]
  --> l : ¬(i + k) % 2 = 1
  · rw [zero_mul, add_zero, M1_odd (by positivity) (by omega), mul_zero]
lemma I3_eq {m} (h : 0 < a) (hc : 0 < c) (he : 0 < e) (ht : 0 < t) (hg : 0 ≤ g) (hs : 0 ≤ s) :
    ∫ y, ∫ z, ∫ x, (am m e f y * am j c d z * g1d s z y) * (am i a b x * (g1d t x z * g1d g x y)) = I3 i a b j c d m e f t g s := by
  unfold I3; extract_lets l r A B
  --> l r A B : ℝ
  --> ⊢ … = ∑ k ∈ range (i + 1), cf i k a b (t + g) * ∑ n ∈ range (k + 1), l ^ n * r ^ (k - n) * ↑(k.choose n) * I2 (j + n) (c + A * l) (d + B * l) (m + (k - n)) (e + A * r) (f + B * r) (s + t * g / (a + (t + g)))
  have k1 (x y z) : g1d t x z * g1d g x y = g1d (t + g) x (l * z + r * y) * g1d (t * g / (t + g)) z y := by
    simp only [g1d, ← exp_add, l, r]; congr 1; field_simp; /-> ⊢ (-(t * (x - z) ^ 2) + -(g * (x - y) ^ 2)) * (t + g) = -(x * (t + g) - (t * z + g * y)) ^ 2 + -(t * g * (z - y) ^ 2) -/ ring
  have k2 (k y z) : am k A B (l * z + r * y) * g1d (t * g / (t + g)) z y = (l * z + r * y) ^ k * (exp (-(A * l) * z ^ 2 + B * l * z) * exp (-(A * r) * y ^ 2 + B * r * y) * g1d (t * g / (a + (t + g))) z y) := by
    simp only [am, g1d, mul_assoc, ← exp_add]; congr 2; simp only [A, B, l, r]; field_simp; /-> ⊢ (t * z + g * y) * (-(a * (t * z + g * y)) + (t + g) * b) + -(t * g * (a + (t + g)) * (z - y) ^ 2) = (t + g) * (t * z * (-(a * z) + b) + g * y * (-(a * y) + b) + -(t * g * (z - y) ^ 2)) -/ ring
  have p1 : 0 < c + A * l := by positivity
  have p2 : 0 < e + A * r := by positivity
  have p3 : 0 ≤ s + t * g / (a + (t + g)) := by positivity
  have k3 (y z) : ∫ x, (am m e f y * am j c d z * g1d s z y) * (am i a b x * (g1d t x z * g1d g x y)) = ∑<(i + 1) k, cf i k a b (t + g) * ∑<(k + 1) n, (l ^ n * r ^ (k - n) * k.choose n) *
      (am (m + (k - n)) (e + A * r) (f + B * r) y * (am (j + n) (c + A * l) (d + B * l) z * g1d (s + t * g / (a + (t + g))) z y)) := by
    simp only [integral_const_mul, k1, ← mul_assoc (am i a b _), integral_mul_const]
    --> ⊢ am m e f y * am j c d z * g1d s z y * ((∫ (a_1 : ℝ), am i a b a_1 * g1d (t + g) a_1 (l * z + r * y)) * g1d (t * g / (t + g)) z y) = …
    rw [marg h (by positivity) i.lt_add_one, sum_mul, mul_sum]; refine sc fun k _ => ?_
    --> k : ℕ;  x✝ : k < i + 1
    --> ⊢ am m e f y * am j c d z * g1d s z y * (cf i k a b (t + g) * am k (a * ((t + g) / (a + (t + g)))) (b * ((t + g) / (a + (t + g)))) (l * z + r * y) * g1d (t * g / (t + g)) z y) = …
    rw [mul_assoc (cf ..), k2, add_pow]; simp only [← am_mul, ← g1d_mul, sum_mul, mul_sum]
    refine sc fun n _ => ?_; simp only [am, mul_pow]; /-> n : ℕ;  x✝ : n < k + 1  ⊢ (long) -/ ring
  have j1 (i b y C) := (amg_int (i := i) (b := b) p1 p3 y).const_mul C
  --> j1 : ∀ (i : ℕ) (b y C : ℝ), Integrable (fun x => C * (am i (c + A * l) b x * g1d (s + t * g / (a + (t + g))) x y)) volume
  have j2 (i b j d) : Integrable fun y => ∫ z, am j (e + A * r) d y * (am i (c + A * l) b z * g1d (s + t * g / (a + (t + g))) z y) := by
    simp only [I2_in p1 p3]; /-> ⊢ Integrable (fun y => ∑ k ∈ range (i + 1), cf i k (c + A * l) b (s + t * g / (a + (t + g))) * am (j + k) (e + A * r + (c + A * l) * ((s + t * g / (a + (t + g))) / (c + A * l + (s + t * g / (a + (t + g)))))) (d + b * ((s + t * g / (a + (t + g))) / (c + A * l + (s + t * g / (a + (t + g)))))) y) volume -/ exact integrable_finsetSum _ fun _ _ => (am_int (by positivity)).const_mul _
  simp only [k3]
  --> ⊢ ∫ (y : ℝ) (z : ℝ), ∑ k ∈ range (i + 1), cf i k a b (t + g) * ∑ n ∈ range (k + 1), l ^ n * r ^ (k - n) * ↑(k.choose n) * (am (m + (k - n)) (e + A * r) (f + B * r) y * (am (j + n) (c + A * l) (d + B * l) z * g1d (s + t * g / (a + (t + g))) z y)) = …
  conv_lhs => enter [2, y]; rw [isum fun _ => integrable_finsetSum _ fun _ _ => (j1 _ _ _ _).const_mul _]; enter [2, k]; rw [isum fun _ => j1 _ _ _ _]
  --> ⊢ ∫ (y : ℝ), ∑ k ∈ range (i + 1), cf i k a b (t + g) * ∑ i ∈ range (k + 1), l ^ i * r ^ (k - i) * ↑(k.choose i) * ∫ (x : ℝ), am (m + (k - i)) (e + A * r) (f + B * r) y * (am (j + i) (c + A * l) (d + B * l) x * g1d (s + t * g / (a + (t + g))) x y) = …
  rw [isum fun _ => integrable_finsetSum _ fun _ _ => (j2 _ _ _ _).const_mul _]
  --> ⊢ ∑ i_1 ∈ range (i + 1), cf i i_1 a b (t + g) * ∫ (x : ℝ), ∑ i ∈ range (i_1 + 1), l ^ i * r ^ (i_1 - i) * ↑(i_1.choose i) * ∫ (z : ℝ), am (m + (i_1 - i)) (e + A * r) (f + B * r) x * (am (j + i) (c + A * l) (d + B * l) z * g1d (s + t * g / (a + (t + g))) z x) = …
  refine sc fun k _ => ?_; rw [isum fun _ => j2 _ _ _ _]; /-> k : ℕ;  x✝ : k < i + 1  ⊢ cf i k a b (t + g) * ∑ i ∈ range (k + 1), l ^ i * r ^ (k - i) * ↑(k.choose i) * ∫ (x : ℝ) (z : ℝ), am (m + (k - i)) (e + A * r) (f + B * r) x * … = … -/ simp only [I2_eq p1 p2 p3]
def p3 (F : ℕ → ℝ) : ℝ := F 0 * F 1 * F 2
lemma p3_mul (F G) : p3 F * p3 G = p3 fun d => F d * G d := by unfold p3; /-> ⊢ F 0 * F 1 * F 2 * (G 0 * G 1 * G 2) = (fun d => F d * G d) 0 * (fun d => F d * G d) 1 * (fun d => F d * G d) 2 -/ ring
lemma p3_cg {F G} (h : ∀ d < 3, F d = G d) : p3 F = p3 G := by simp [p3, h]
def co (x : Space) (d : ℕ) : ℝ := if d = 0 then x 0 else if d = 1 then x 1 else x 2 + 0.32
lemma int3 (F : ℕ → ℝ → ℝ) : ∫ x : Space, p3 (fun d => F d (co x d)) = p3 fun d => ∫ x, F d x := by
  have := integral_fintype_prod_volume_eq_prod ![F 0, F 1, fun x => F 2 (x + 0.32)]
  --> this : ∫ (x : Fin (Nat.succ 0).succ.succ → ℝ), ∏ i, ![F 0, F 1, fun x => F 2 (x + 0.32)] i (x i) = ∏ i, ∫ (x : ℝ), ![F 0, F 1, fun x => F 2 (x + 0.32)] i x
  rw [← (PiLp.volume_preserving_toLp (Fin 3)).integral_comp (MeasurableEquiv.toLp 2 _).measurableEmbedding]
  --> ⊢ ∫ (x : Fin 3 → ℝ), p3 fun d => F d (co (WithLp.toLp 2 x) d) ∂volume = p3 fun d => ∫ (x : ℝ), F d x
  simpa [Fin.prod_univ_three, p3, co, integral_add_right_eq_self] using this
lemma gk3 (x y) : gk t (x, y) = p3 fun d => g1d t (co x d) (co y d) := by
  simp only [gk, p3, g1d, ← exp_add, EuclideanSpace.real_norm_sq_eq, Fin.sum_univ_three]; simp [co]; /-> ⊢ -(t * ((x.ofLp 0 - y.ofLp 0) ^ 2 + (x.ofLp 1 - y.ofLp 1) ^ 2 + (x.ofLp 2 - y.ofLp 2) ^ 2)) = -(t * (x.ofLp 0 - y.ofLp 0) ^ 2) + -(t * (x.ofLp 1 - y.ofLp 1) ^ 2) + -(t * (x.ofLp 2 - y.ofLp 2) ^ 2) -/ ring
def pr (i j k : ℕ) (a b : ℝ) (x : Space) : ℝ := am i a 0 (x 0) * am j a 0 (x 1) * am k a b (x 2 + 0.32)
lemma pr3 (i : ℕ → ℕ) (x) : pr (i 0) (i 1) (i 2) a b x = p3 fun d => am (i d) a (bz (d / 2) b) (co x d) := rfl
lemma bz_add (d) : bz d (a + b) = bz d a + bz d b := by unfold bz; /-> ⊢ (if d = 0 then 0 else a + b) = (if d = 0 then 0 else a) + if d = 0 then 0 else b -/ split_ifs <;> simp
lemma pr_mul {l m n} (x) : pr i j k a b x * pr l m n c d x = pr (i + l) (j + m) (k + n) (a + c) (b + d) x := by
  unfold pr; rw [show (0:ℝ) = 0 + 0 by simp]; simp only [← am_mul]; simp only [add_zero]; /-> ⊢ am i a 0 (x.ofLp 0) * am j a 0 (x.ofLp 1) * am k a b (x.ofLp 2 + 0.32) * (am l c 0 (x.ofLp 0) * am m c 0 (x.ofLp 1) * am n c d (x.ofLp 2 + 0.32)) = am i a 0 (x.ofLp 0) * am l c 0 (x.ofLp 0) * (am j a 0 (x.ofLp 1) * am m c 0 (x.ofLp 1)) * (am k a b (x.ofLp 2 + 0.32) * am n c d (x.ofLp 2 + 0.32)) -/ ring
lemma pr_trial (h : 0 < a) : Trial (pr i j k a b) := by
  obtain ⟨C, hC⟩ : ∃ C : Space, C = !₂[0, 0, b / (2 * a) - 0.32] := ⟨_, rfl⟩
  have : pr i j k a b = fun x => (x 0 ^ i * x 1 ^ j * (x 2 + 0.32) ^ k) * (exp (b ^ 2 / (4 * a)) * exp (-a * ‖x - C‖ ^ 2)) := by
    ext x; simp only [pr, am]; rw [mul_mul_mul_comm (x 0 ^ i), mul_mul_mul_comm (x 0 ^ i * _)]
    --> x : Space
    --> ⊢ … * (rexp (-a * x.ofLp 0 ^ 2 + 0 * x.ofLp 0) * rexp (-a * x.ofLp 1 ^ 2 + 0 * x.ofLp 1) * rexp (-a * (x.ofLp 2 + 0.32) ^ 2 + b * (x.ofLp 2 + 0.32))) = x.ofLp 0 ^ i * x.ofLp 1 ^ j * (x.ofLp 2 + 0.32) ^ k * …
    simp only [← exp_add, EuclideanSpace.real_norm_sq_eq, Fin.sum_univ_three]; congr 2; simp [hC]; field_simp; /-> ⊢ a * (a * (-x.ofLp 0 ^ 2 + -x.ofLp 1 ^ 2) + (x.ofLp 2 + 0.32) * (-(a * (x.ofLp 2 + 0.32)) + b)) * 4 * 2 ^ 2 = b ^ 2 * 2 ^ 2 + -(4 * (a ^ 2 * (x.ofLp 0 ^ 2 + x.ofLp 1 ^ 2) * 2 ^ 2 + (a * x.ofLp 2 * 2 - (b - a * 0.32 * 2)) ^ 2)) -/ ring
  rw [this]; /-> ⊢ Trial fun x => x.ofLp 0 ^ i * x.ofLp 1 ^ j * (x.ofLp 2 + 0.32) ^ k * (rexp (b ^ 2 / (4 * a)) * rexp (-a * ‖x - C‖ ^ 2)) -/ fun_prop (disch := positivity)
lemma pr_int1 (h : 0 < a) : ∫ x, pr i j k a b x = M1 i a 0 * M1 j a 0 * M1 k a b := by
  simpa [p3, M1_eq h, pr, co] using int3 fun d => if d = 0 then am i a 0 else if d = 1 then am j a 0 else am k a b
lemma M3_eq : M3 i j k a b = M1 i a 0 * M1 j a 0 * M1 k a b := by simp [M3, M1]; /-> ⊢ √(cpi / a) ^ 3 * rexp (b * (b * (a + a)⁻¹) * 0.5) * (mo i (a + a)⁻¹ 0 * mo j (a + a)⁻¹ 0 * mo k (a + a)⁻¹ (b * (a + a)⁻¹)) = √(cpi / a) * mo i (a + a)⁻¹ 0 * (√(cpi / a) * mo j (a + a)⁻¹ 0) * (√(cpi / a) * rexp (b * (b * (a + a)⁻¹) * 0.5) * mo k (a + a)⁻¹ (b * (a + a)⁻¹)) -/ ring
def tv {f : Space → ℝ} (h : Trial f) : V1 := ⟨f, rapid1 h.rapid⟩
def mu : V1 →ₗ[ℝ] V1 →ₗ[ℝ] V1 := LinearMap.mk₂ ℝ (fun a b => ⟨_, (dm a).mulb (dm b).b1⟩)
  (by intros; ext; simp; ring) (by intros; ext; simp; ring) (by intros; ext; simp; ring) (by intros; ext; simp; /-> m✝ n✝ : ↥V1;  x✝ : Space  ⊢ ↑m✝ x✝ * (c✝ * ↑n✝ x✝) = c✝ * (↑m✝ x✝ * ↑n✝ x✝) -/ ring)
@[simp] lemma mu_ap (a b x) : (mu a b).1 x = a.1 x * b.1 x := rfl
lemma mu_comm (a b) : mu a b = mu b a := by ext; /-> x✝ : Space  ⊢ ↑((mu a) b) x✝ = ↑((mu b) a) x✝ -/ simp [mul_comm]
def gK (h : 0 ≤ t) : Ker := ⟨gk t, by unfold gk; fun_prop, 1, fun p => by simp [gk]; /-> ⊢ 0 ≤ t * ‖p.1 - p.2‖ ^ 2 -/ positivity⟩
lemma gk_comm (x y) : gk t (x, y) = gk t (y, x) := by simp [gk, norm_sub_rev]
def kf : Ker →ₗ[ℝ] V2 →ₗ[ℝ] ℝ := LinearMap.mk₂ ℝ (fun k g => ∫ p, k.1 p * g.1 p)
  (fun a b g => by rw [← integral_add ((dm g).bmul (dm a)).i2 ((dm g).bmul (dm b)).i2]; /-> ⊢ ∫ (p : Space × Space), ↑(a + b) p * ↑g p = ∫ (a_1 : Space × Space), ↑a a_1 * ↑g a_1 + ↑b a_1 * ↑g a_1 -/ simp [add_mul])
  (by intros; /-> m✝ : ↥Ker;  n✝ : ↥V2  ⊢ ∫ (p : Space × Space), ↑(c✝ • m✝) p * ↑n✝ p = c✝ • ∫ (p : Space × Space), ↑m✝ p * ↑n✝ p -/ simp [← integral_const_mul, mul_assoc])
  (fun a b g => by rw [← integral_add ((dm b).bmul (dm a)).i2 ((dm g).bmul (dm a)).i2]; /-> ⊢ ∫ (p : Space × Space), ↑a p * ↑(b + g) p = ∫ (a_1 : Space × Space), ↑a a_1 * ↑b a_1 + ↑a a_1 * ↑g a_1 -/ simp [mul_add])
  (by intros; /-> m✝ : ↥Ker;  n✝ : ↥V2  ⊢ ∫ (p : Space × Space), ↑m✝ p * ↑(c✝ • n✝) p = c✝ • ∫ (p : Space × Space), ↑m✝ p * ↑n✝ p -/ simp [← integral_const_mul, mul_left_comm])
lemma kf_def (k g) : kf k g = ∫ y, ∫ x, k.1 (x, y) * g.1 (x, y) := ((dm g).bmul (dm k)).ip
lemma kf_def' (k g) : kf k g = ∫ x, ∫ y, k.1 (x, y) * g.1 (x, y) := by rw [kf_def, ((dm g).bmul (dm k)).fub]
def mu2 (a b : V2) : V2 := ⟨_, (dm a).mulb (dm b).b2⟩
lemma k2_kf (k a b) : k2 k a b = kf k (mu2 a b) := rfl
lemma mu2_ten (a b c d) : mu2 (ten a b) (ten c d) = ten (mu a c) (mu b d) := by ext; simp [mu2]; /-> x✝ : Space × Space  ⊢ ↑a x✝.1 * ↑b x✝.2 * (↑c x✝.1 * ↑d x✝.2) = ↑a x✝.1 * ↑c x✝.1 * (↑b x✝.2 * ↑d x✝.2) -/ ring
lemma int6 (F : ℕ → ℝ → ℝ → ℝ) : ∫ y : Space, ∫ x : Space, p3 (fun d => F d (co x d) (co y d)) = p3 fun d => ∫ y, ∫ x, F d x y := by
  rw [← int3]; congr 1; ext y; /-> y : Space  ⊢ (∫ (x : Space), p3 fun d => F d (co x d) (co y d)) = p3 fun d => ∫ (x : ℝ), F d x (co y d) -/ exact int3 fun d x => F d x (co y d)
lemma kf_pr (i j : ℕ → ℕ) (h : 0 < a) (hc : 0 < c) (ht : 0 ≤ t) (hg : 0 ≤ g) {G : V2} (e : ∀ x y, G.1 (x, y) = pr (i 0) (i 1) (i 2) a b x * pr (j 0) (j 1) (j 2) c d y * gk g (x, y)) :
    kf (gK ht) G = p3 fun k => I2 (i k) a (bz (k / 2) b) (j k) c (bz (k / 2) d) (g + t) := by
  simp only [← I2_eq h hc (add_nonneg hg ht)]; rw [← int6, kf_def]; congr 1; ext y; congr 1; ext x
  --> y x : Space
  --> ⊢ ↑(gK ht) (x, y) * ↑G (x, y) = p3 fun d_1 => am (j d_1) c (bz (d_1 / 2) d) (co y d_1) * (am (i d_1) a (bz (d_1 / 2) b) (co x d_1) * g1d (g + t) (co x d_1) (co y d_1))
  simp only [e, pr3, gK, gk3, ← g1d_mul, p3]; ring
lemma xo_eq {a b} (ha : a < 4) (hb : b < 4) : xo a b < 4 := by unfold xo; /-> ⊢ (a + b) % 2 + 2 * ((a / 2 + b / 2) % 2) < 4 -/ omega
def lc {V} [AddCommGroup V] [Module ℝ V] (n : ℕ) (c : ℕ → ℝ) (v : ℕ → V) : V := ∑<n i, c i • v i
section
variable {V W : Type} [AddCommGroup V] [Module ℝ V] [AddCommGroup W] [Module ℝ W]
lemma lc_map (T : V →ₗ[ℝ] W) (n c v) : T (lc n c v) = lc n c fun i => T (v i) := by simp [lc]
lemma lc_r (B : BF V) (u n c v) : B u (lc n c v) = ∑<n i, c i * B u (v i) := by simp [lc]
lemma lc_l (B : BF V) (u n c v) : B (lc n c v) u = ∑<n i, c i * B (v i) u := by simp [lc]
lemma lc_lc (n m c) (A : ℕ → ℕ → ℝ) (v : ℕ → V) : lc n c (fun i => lc m (A i) v) = lc m (fun j => ∑<n i, c i * A i j) v := by
  simp only [lc, smul_sum, sum_smul, mul_smul]; /-> ⊢ ∑ i ∈ range n, ∑ x ∈ range m, c i • A i x • v x = ∑ x ∈ range m, ∑ x_1 ∈ range n, c x_1 • A x_1 x • v x -/ exact sum_comm
lemma lc_q (B : BF V) (n c u v) : B (lc n c u) (lc n c v) = quad n (fun i j => B (u i) (v j)) c := bf_quad ..
lemma lc_b (B : BF V) (n m c d u v) : B (lc n c u) (lc m d v) = ∑<n i, c i * ∑<m j, d j * B (u i) (v j) := bf_sum ..
lemma lc_cg {n c d} {u v : ℕ → V} (h : ∀ i < n, c i = d i) (k : ∀ i < n, u i = v i) : lc n c u = lc n d v := sc fun i hi => by rw [h i hi, k i hi]
end
end Z
end
end

-- Module Bas
def Bas.Facts : Prop :=
  (∀ «i» : ℕ, «i» < (32000 : ℕ) → (((0 : ℝ) ≤ (Numerics.«kL» (0 : ℕ) (1 : ℝ) (0.00000004 : ℝ) (-(1 : ℝ)) «i»)) ∧ (((0 : ℝ) ≤ (Numerics.«kL» (1 : ℕ) (1 : ℝ) (0.0000001 : ℝ) (-(1 : ℝ)) «i»)) ∧ (((0 : ℝ) ≤ (Numerics.«kL» (3 : ℕ) (1 : ℝ) (0.0000001 : ℝ) (-(1 : ℝ)) «i»)) ∧ … (the rest restates the numerics in Lean)
section
open Finset Real QM Function Numerics
noncomputable section
namespace Z
lemma kt_p (c u) : 0 ≤ kt c u := abs_nonneg _
lemma kL_le {c s y z B} (p : 0 < y ∨ y = 0 ∧ 0 ≤ z) (h : ∀ i < 32000, B ≤ kL c s y z i) {x} (hx : 0 < x) : B ≤ y / x ^ 2 + z / x + s * kS c x := by
  have m0 : msh 0 = 0 := by simp [msh]
  have mg (u) : Minorant (msh 0) 5 (fun x => s * kw c u * exp (-kt c u * x ^ 2)) fun r R k => if kt c u = 0 then (if k = 0 then s * kw c u else 0) else qm_below_gaussian (s * kw c u) (kt c u) 5 r R k := by
    by_cases e : kt c u = 0
    --> e : kt c u = 0
    · intro r R x _ _ _ _ _; /-> hx : 0 < x✝;  r R : ℝ;  a✝⁴ : 0 ≤ msh 0;  a✝³ : msh 0 ≤ r;  a✝¹ : r ≤ x;  a✝ : r < R → x ≤ R  ⊢ ∑ k ∈ range (5 + 1), (fun r R k => …) r R k * (if r < R then (x ^ 2 - r ^ 2) / (R ^ 2 - r ^ 2) else 0) ^ k ≤ (fun x => s * kw c u * rexp (-kt c u * x ^ 2)) x -/ simp [e, sum_range_succ]
    --> e : ¬kt c u = 0
    · simpa only [e, if_false] using minorant_gaussian (s * kw c u) (kt_p c u)
  have := ((minorant_poles (r₀ := msh 0) (n := 5) y z p).add (.sum fun u (_ : u < kn c) => mg u)).le h (by norm_num) m0.ge hx (m0 ▸ hx.le) (.inl (by simp [msh]))
  --> this : B ≤ y / x ^ 2 + z / x + ∑ j ∈ range (kn c), s * kw c j * rexp (-kt c j * x ^ 2)
  simpa only [kS, mul_sum, mul_assoc] using this
def KS (c : ℕ) : Ker := lc (kn c) (kw c) fun u => gK (kt_p c u)
lemma KS_ap (c x y) : (KS c).1 (x, y) = kS c ‖x - y‖ := by simp [KS, lc, kS, gK, gk]
lemma kS_bd (c) {X} [MeasurableSpace X] {r : X → ℝ} (h : Measurable r) : Bd fun x => kS c (r x) :=
  Dm.sum fun u => Dm.cm ⟨by fun_prop, 1, fun x => by have := kt_p c u; simp; positivity⟩ _
lemma Bd.slow {E} [NormedAddCommGroup E] [NormedSpace ℝ E] [MeasurableSpace E] [BorelSpace E] {f : E → ℝ} (h : Bd f) : Slow f := by
  obtain ⟨m, C, k⟩ := h; /-> m : Measurable f;  C : ℝ;  k : ∀ (x : E), |f x| ≤ C * 1 -/ exact Slow.of_bounded m _ k
lemma sa_p (s) : 0 < sa s := lt_max_of_lt_right (by norm_num)
def pm (a : ℕ) : V1 := tv (pr_trial (i := ppw a 0) (j := ppw a 1) (k := ppw a 2) (b := sb (psh a)) (sa_p (psh a)))
lemma pm_ap (a x) : (pm a).1 x = pr (ppw a 0) (ppw a 1) (ppw a 2) (sa (psh a)) (sb (psh a)) x := rfl
lemma pm_tr (a) : Trial (pm a).1 := pr_trial (sa_p _)
lemma ta_p (o a u) : 0 < ta o a u := by
  have := sa_p (psh a); have := kt_p (okk o) u; unfold ta; /-> this✝ : 0 < sa (psh a);  this : 0 ≤ kt (okk o) u  ⊢ 0 < sa (psh a) + if o < 2 then 0 else kt (okk o) u -/ split_ifs <;> linarith
def Phi (o a : ℕ) : V1 := lc (tn o) (tc o a) fun u => tv (pr_trial (i := tp o a u 0) (j := tp o a u 1) (k := tp o a u 2) (b := tb o a u) (ta_p o a u))
lemma lc_ap {X} [MeasurableSpace X] {w : X → ℝ} (n c) (v : ℕ → DS w) (x) : (lc n c v).1 x = ∑<n i, c i * (v i).1 x := by simp [lc]
lemma lc_tr {n c} {v : ℕ → V1} (h : ∀ i, Trial (v i).1) : Trial (lc n c v).1 := by
  rw [funext (lc_ap n c v)]; /-> ⊢ Trial fun x => ∑ i ∈ range n, c i * ↑(v i) x -/ exact Trial.sum _ fun i _ => by have := h i; /-> i : ℕ;  x✝ : i ∈ range n;  this : Trial ↑(v i)  ⊢ Trial fun x => c i * ↑(v i) x -/ fun_prop
lemma Gy_eq (o a p b) : ip (Phi o a) (Phi p b) = Gy o a p b := by
  rw [Phi, Phi, lc_b, Gy]; refine sc fun u _ => ?_
  --> u : ℕ;  x✝ : u < tn o
  --> ⊢ tc o a u * ∑ j ∈ range (tn p), tc p b j * (ip (tv ⋯)) (tv ⋯) = if tc o a u = 0 then 0 else tc o a u * ∑ v ∈ range (tn p), if (tp o a u 0 + tp p b v 0) % 2 = 1 ∨ (tp o a u 1 + tp p b v 1) % 2 = 1 ∨ tc p b v = 0 then 0 else tc p b v * M3 (tp o a u 0 + tp p b v 0) (tp o a u 1 + tp p b v 1) (tp o a u 2 + tp p b v 2) (ta o a u + ta p b v) (tb o a u + tb p b v)
  split_ifs with h; /-> h : tc o a u = 0  ⊢ tc o a u * ∑ j ∈ range (tn p), tc p b j * (ip (tv ⋯)) (tv ⋯) = 0 -/ simp [h]
  --> h : ¬tc o a u = 0
  --> ⊢ tc o a u * ∑ j ∈ range (tn p), tc p b j * (ip (tv ⋯)) (tv ⋯) = tc o a u * ∑ v ∈ range (tn p), if (tp o a u 0 + tp p b v 0) % 2 = 1 ∨ (tp o a u 1 + tp p b v 1) % 2 = 1 ∨ tc p b v = 0 then 0 else tc p b v * M3 (tp o a u 0 + tp p b v 0) (tp o a u 1 + tp p b v 1) (tp o a u 2 + tp p b v 2) (ta o a u + ta p b v) (tb o a u + tb p b v)
  congr 1; refine sc fun v _ => ?_
  --> v : ℕ;  x✝ : v < tn p  ⊢ tc p b v * (ip (tv ⋯)) (tv ⋯) = …
  have P := add_pos (ta_p o a u) (ta_p p b v)
  --> P : 0 < ta o a u + ta p b v
  simp only [ip_def, tv, pr_mul, pr_int1 P, M3_eq]
  --> ⊢ tc p b v * (M1 (tp o a u 0 + tp p b v 0) (ta o a u + ta p b v) 0 * M1 (tp o a u 1 + tp p b v 1) (ta o a u + ta p b v) 0 * M1 (tp o a u 2 + tp p b v 2) (ta o a u + ta p b v) (tb o a u + tb p b v)) = if … then 0 else tc p b v * (M1 (tp o a u 0 + tp p b v 0) (ta o a u + ta p b v) 0 * M1 (tp o a u 1 + tp p b v 1) (ta o a u + ta p b v) 0 * M1 (tp o a u 2 + tp p b v 2) (ta o a u + ta p b v) (tb o a u + tb p b v))
  split_ifs with h
  --> h : (tp o a u 0 + tp p b v 0) % 2 = 1 ∨ (tp o a u 1 + tp p b v 1) % 2 = 1 ∨ tc p b v = 0
  --> ⊢ tc p b v * (M1 (tp o a u 0 + tp p b v 0) (ta o a u + ta p b v) 0 * M1 (tp o a u 1 + tp p b v 1) (ta o a u + ta p b v) 0 * M1 (tp o a u 2 + tp p b v 2) (ta o a u + ta p b v) (tb o a u + tb p b v)) = 0
  · rcases h with h | h | h; simp [M1_odd P h]; simp [M1_odd P h]; /-> h : tc p b v = 0 -/ simp [h]
  --> h : ¬((tp o a u 0 + tp p b v 0) % 2 = 1 ∨ (tp o a u 1 + tp p b v 1) % 2 = 1 ∨ tc p b v = 0)
  --> ⊢ tc p b v * (M1 (tp o a u 0 + tp p b v 0) (ta o a u + ta p b v) 0 * M1 (tp o a u 1 + tp p b v 1) (ta o a u + ta p b v) 0 * M1 (tp o a u 2 + tp p b v 2) (ta o a u + ta p b v) (tb o a u + tb p b v)) = tc p b v * (M1 (tp o a u 0 + tp p b v 0) (ta o a u + ta p b v) 0 * M1 (tp o a u 1 + tp p b v 1) (ta o a u + ta p b v) 0 * M1 (tp o a u 2 + tp p b v 2) (ta o a u + ta p b v) (tb o a u + tb p b v))
  · rfl
lemma Gx_eq (o a p b) : ip (Phi o a) (Phi p b) = Gx o a p b := by
  simp only [Gx]; split_ifs with h
  --> h : o < 2 ∧ p < 2  ⊢ (long)
  · rw [Phi, Phi, lc_b]; simp only [mul_sum]; refine sc fun u _ => sc fun v _ => ?_
    --> u : ℕ;  x✝¹ : u < tn o;  v : ℕ;  x✝ : v < tn p  ⊢ (long)
    simp only [ip_def, tv, pr_mul, pr_int1 (add_pos (ta_p o a u) (ta_p p b v)), ← M3_eq]
    simp only [ta, tb, h.1, h.2, if_true, add_zero, M3]; ac_rfl
  --> h : ¬(o < 2 ∧ p < 2)  ⊢ (ip (Phi o a)) (Phi p b) = Gy o a p b
  · exact Gy_eq ..
lemma Phi0 (a) : Phi 0 a = pm a := by ext; /-> x✝ : Space  ⊢ ↑(Phi 0 a) x✝ = ↑(pm a) x✝ -/ simp [Phi, lc, tn, tc, tp, ta, tb, tv, pm]
def cen (o : ℕ) : Space := !₂[0, 0, 1.6 * (o % 2 : ℕ) - 0.32]
def Uv (o : ℕ) (x : Space) : ℝ := kS (okk o) ‖x - cen o‖
lemma Uv_bd (o) : Bd (Uv o) := kS_bd _ (by fun_prop)
@[fun_prop] lemma Uv_sl (o) : Slow (Uv o) := (Uv_bd o).slow
lemma PhiU {o} (h : 2 ≤ o) (a x) : (Phi o a).1 x = Uv o x * (pm a).1 x := by
  simp only [Phi, lc_ap, tv, tn, tc, tp, ta, tb, show o ≠ 0 by omega, show o ≠ 1 by omega, h.not_gt, if_false, false_and, Uv, kS, sum_mul, pm_ap]
  --> ⊢ ∑ x_1 ∈ range (kn (okk o)), kw (okk o) x_1 * rexp (-kt (okk o) x_1 * (1.6 * ↑(o % 2)) ^ 2) * pr (ppw a 0) (ppw a 1) (ppw a 2) (sa (psh a) + kt (okk o) x_1) (sb (psh a) + 2 * kt (okk o) x_1 * (1.6 * ↑(o % 2))) x = ∑ i ∈ range (kn (okk o)), kw (okk o) i * rexp (-kt (okk o) i * ‖x - cen o‖ ^ 2) * pr (ppw a 0) (ppw a 1) (ppw a 2) (sa (psh a)) (sb (psh a)) x
  refine sc fun u _ => ?_
  --> u : ℕ;  x✝ : u < kn (okk o)
  --> ⊢ kw (okk o) u * rexp (-kt (okk o) u * (1.6 * ↑(o % 2)) ^ 2) * pr (ppw a 0) (ppw a 1) (ppw a 2) (sa (psh a) + kt (okk o) u) (sb (psh a) + 2 * kt (okk o) u * (1.6 * ↑(o % 2))) x = kw (okk o) u * rexp (-kt (okk o) u * ‖x - cen o‖ ^ 2) * …
  have := pr_mul (i := ppw a 0) (j := ppw a 1) (k := ppw a 2) (l := 0) (m := 0) (n := 0) (a := sa (psh a)) (b := sb (psh a)) (c := kt (okk o) u) (d := 2 * kt (okk o) u * (1.6 * (o % 2 : ℕ))) x
  --> this : pr (ppw a 0) (ppw a 1) (ppw a 2) (sa (psh a)) (sb (psh a)) x * pr 0 0 0 (kt (okk o) u) (2 * kt (okk o) u * (1.6 * ↑(o % 2))) x = pr (ppw a 0 + 0) (ppw a 1 + 0) (ppw a 2 + 0) (sa (psh a) + kt (okk o) u) (sb (psh a) + 2 * kt (okk o) u * (1.6 * ↑(o % 2))) x
  simp only [add_zero] at this; rw [← this, mul_comm (pr ..), ← mul_assoc]; congr 1
  --> this : … = pr (ppw a 0) (ppw a 1) (ppw a 2) (sa (psh a) + kt (okk o) u) … x
  --> ⊢ … * pr 0 0 0 (kt (okk o) u) (2 * kt (okk o) u * (1.6 * ↑(o % 2))) x = …
  simp only [pr, am, pow_zero, one_mul, mul_assoc, ← exp_add, EuclideanSpace.real_norm_sq_eq, Fin.sum_univ_three]; congr 2; simp [cen]; /-> ⊢ -(kt (okk o) u * (1.6 * ↑(o % 2)) ^ 2) + (-(kt (okk o) u * x.ofLp 0 ^ 2) + -(kt (okk o) u * x.ofLp 1 ^ 2) + (-(kt (okk o) u * (x.ofLp 2 + 0.32) ^ 2) + 2 * (kt (okk o) u * (1.6 * (↑(o % 2) * (x.ofLp 2 + 0.32)))))) = -(kt (okk o) u * (x.ofLp 0 ^ 2 + x.ofLp 1 ^ 2 + (x.ofLp 2 - (1.6 * ↑(o % 2) - 0.32)) ^ 2)) -/ ring
def sp (F : Fin 3 → ℝ → ℝ) (x : Space) : ℝ := F 0 (x 0) * F 1 (x 1) * F 2 (x 2 + 0.32)
lemma pd_sp {F G : Fin 3 → ℝ → ℝ} (k) (d : ∀ j, Differentiable ℝ (F j)) (h : ∀ x, HasDerivAt (F k) (G k x) x) (e : ∀ j ≠ k, G j = F j) : pd (unit k) (sp F) = sp G := by
  ext x; have := d 0; have := d 1; have := d 2
  --> x : Space;  this✝¹ : Differentiable ℝ (F 0);  this✝ : Differentiable ℝ (F 1)
  --> this : Differentiable ℝ (F 2)  ⊢ pd (unit k) (sp F) x = sp G x
  refine pd_of_line (by unfold sp; fun_prop) ?_
  --> ⊢ HasDerivAt (fun t => sp F (x + t • unit k)) (sp G x) 0
  have H (y) : HasDerivAt (fun t => F k (y + t)) (G k y) 0 := by simpa using (h (y + 0)).comp_const_add y 0
  fin_cases k
  --> h : ∀ (x : ℝ), HasDerivAt (F ((fun i => i) ⟨0, ⋯⟩)) (G ((fun i => i) ⟨0, ⋯⟩) x) x
  --> e : ∀ (j : Fin 3), j ≠ (fun i => i) ⟨0, ⋯⟩ → G j = F j
  --> H : ∀ (y : ℝ), HasDerivAt (fun t => F ((fun i => i) ⟨0, ⋯⟩) (y + t)) (G ((fun i => i) ⟨0, ⋯⟩) y) 0
  --> ⊢ HasDerivAt (fun t => sp F (x + t • unit ((fun i => i) ⟨0, ⋯⟩))) (sp G x) 0
  · simpa [sp, unit, e 1, e 2] using ((H (x 0)).mul_const (F 1 (x 1))).mul_const (F 2 (x 2 + 0.32))
  --> h : ∀ (x : ℝ), HasDerivAt (F ((fun i => i) ⟨1, ⋯⟩)) (G ((fun i => i) ⟨1, ⋯⟩) x) x
  --> e : ∀ (j : Fin 3), j ≠ (fun i => i) ⟨1, ⋯⟩ → G j = F j
  --> H : ∀ (y : ℝ), HasDerivAt (fun t => F ((fun i => i) ⟨1, ⋯⟩) (y + t)) (G ((fun i => i) ⟨1, ⋯⟩) y) 0
  --> ⊢ HasDerivAt (fun t => sp F (x + t • unit ((fun i => i) ⟨1, ⋯⟩))) (sp G x) 0
  · simpa [sp, unit, e 0, e 2] using ((H (x 1)).const_mul (F 0 (x 0))).mul_const (F 2 (x 2 + 0.32))
  --> h : ∀ (x : ℝ), HasDerivAt (F ((fun i => i) ⟨2, ⋯⟩)) (G ((fun i => i) ⟨2, ⋯⟩) x) x
  --> e : ∀ (j : Fin 3), j ≠ (fun i => i) ⟨2, ⋯⟩ → G j = F j
  --> H : ∀ (y : ℝ), HasDerivAt (fun t => F ((fun i => i) ⟨2, ⋯⟩) (y + t)) (G ((fun i => i) ⟨2, ⋯⟩) y) 0
  --> ⊢ HasDerivAt (fun t => sp F (x + t • unit ((fun i => i) ⟨2, ⋯⟩))) (sp G x) 0
  · simpa [sp, unit, e 0, e 1, add_right_comm] using (H (x 2 + 0.32)).const_mul (F 0 (x 0) * F 1 (x 1))
lemma am_der2 (i : ℕ) (a b x) : HasDerivAt (fun x => i * am (i - 1) a b x + b * am i a b x - 2 * a * am (i + 1) a b x) (∑<5 e, lco e i a b * am (i + e - 2) a b x) x := by
  refine ((((am_der x).const_mul _).fun_add ((am_der x).const_mul _)).fun_sub ((am_der x).const_mul _)).congr_deriv ?_
  --> ⊢ ↑i * (↑(i - 1) * am (i - 1 - 1) a b x + b * am (i - 1) a b x - 2 * a * am (i - 1 + 1) a b x) + b * (… - 2 * a * am (i + 1) a b x) - 2 * a * (↑(i + 1) * am (i + 1 - 1) a b x + b * am (i + 1) a b x - 2 * a * am (i + 1 + 1) a b x) = ∑ e ∈ range 5, lco e i a b * am (i + e - 2) a b x
  rcases i with _ | _ | i <;> simp [sum_range_succ, lco, am] <;> ring
lemma Phi1 (a x) : -lap (pm a).1 x / 2 = (Phi 1 a).1 x := by
  let F (k : Fin 3) := am (ppw a k) (sa (psh a)) (bz (k / 2) (sb (psh a)))
  have e (k : Fin 3) : pd (unit k) (pd (unit k) (pm a).1) = sp (update F k fun x => ∑<5 e, lco e (ppw a k) (sa (psh a)) (bz (k / 2) (sb (psh a))) * am (ppw a k + e - 2) (sa (psh a)) (bz (k / 2) (sb (psh a))) x) := by
    obtain ⟨D, h1, h2⟩ : ∃ D : ℝ → ℝ, (∀ x, HasDerivAt (F k) (D x) x) ∧ ∀ x, HasDerivAt D (∑<5 e, lco e (ppw a k) (sa (psh a)) (bz (k / 2) (sb (psh a))) * am (ppw a k + e - 2) (sa (psh a)) (bz (k / 2) (sb (psh a))) x) x := ⟨_, am_der, am_der2 _ _ _⟩
    have dF (j) : Differentiable ℝ (F j) := fun x => (am_der x).differentiableAt
    rw [show (pm a).1 = sp F from rfl, pd_sp (G := update F k D) k dF (by simpa) (by simp +contextual)]
    --> ⊢ pd (unit k) (sp (update F k D)) = …
    refine pd_sp k (fun j => ?_) (by simpa) (by simp +contextual)
    --> j : Fin 3  ⊢ Differentiable ℝ (update F k D j)
    rw [update_apply]; split_ifs; /-> h✝ : j = k  ⊢ Differentiable ℝ D -/ exacts [fun x => (h2 x).differentiableAt, dF j]
  simp only [lap, e, Fin.sum_univ_three, Phi, lc_ap, tv]
  simp [sp, F, tn, sum_range_succ, tc, tp, ta, tb, pr, bz]; ring
def vp (n : ℕ) (c : ℕ → ℝ) (o : ℕ) : V1 := lc n c (Phi o)
lemma vp_tr (n c o) : Trial (vp n c o).1 := lc_tr fun _ => lc_tr fun _ => pr_trial (ta_p ..)
lemma vpU {o} (h : 2 ≤ o) (n c x) : (vp n c o).1 x = Uv o x * (vp n c 0).1 x := by
  simp only [vp, lc_ap, PhiU h, Phi0, mul_sum]; /-> ⊢ ∑ x_1 ∈ range n, c x_1 * (Uv o x * ↑(pm x_1) x) = ∑ i ∈ range n, Uv o x * (c i * ↑(pm i) x) -/ srg
def kin (f g : Space → ℝ) := form₁ (fun _ => 0) f g
lemma form_kin {v f g} (hv : Weight v) (a : Trial f) (b : Trial g) : form₁ v f g = kin f g + ∫ x, v x * (f x * g x) := by
  rw [kin, form₁_eq hv a b, form₁_eq (by fun_prop) a b]; /-> ⊢ ∑ k, (∫ (x : Space), pd (unit k) f x * pd (unit k) g x) / 2 + ∫ (x : Space), v x * (f x * g x) = (∑ k, (∫ (x : Space), pd (unit k) f x * pd (unit k) g x) / 2 + ∫ (x : Space), 0 * (f x * g x)) + ∫ (x : Space), v x * (f x * g x) -/ simp
lemma kin_vp (n c) (g : V1) (h : Trial g.1) : kin (vp n c 0).1 g.1 = ip (vp n c 1) g := by
  have := form₁_sum_sum (V := fun _ => 0) (u := fun a => (pm a).1) (w := fun _ : ℕ => g.1) (by fun_prop) (range n) (range 1) c (fun _ => 1) (fun _ _ => pm_tr _) fun _ _ => h
  --> this : (form₁ (fun x => 0) (fun x => ∑ i ∈ range n, c i * ↑(pm i) x) fun x => ∑ j ∈ range 1, 1 * ↑g x) = ∑ i ∈ range n, ∑ j ∈ range 1, c i * form₁ (fun x => 0) ↑(pm i) ↑g * 1
  simp only [sum_range_one, one_mul, mul_one] at this
  --> this : (form₁ (fun x => 0) … fun x => ↑g x) = ∑ x ∈ range n, c x * form₁ (fun x => 0) ↑(pm x) ↑g
  simp only [vp]; rw [kin, funext (lc_ap n c _), lc_l]; simp only [Phi0]; rw [this]; refine sc fun a _ => ?_
  --> a : ℕ;  x✝ : a < n  ⊢ c a * form₁ (fun x => 0) ↑(pm a) ↑g = c a * (ip (Phi 1 a)) g
  rw [ip_def, green₁ [] (by fun_prop) (pm_tr a) h (h := (Phi 1 a).1) (dm _).b1.slow.weight (fun x _ => ContDiff.contDiffAt (by rw [funext (pm_ap a)]; unfold pr am; fun_prop)) fun x _ => by simp [Phi1]]
def fo (p : ℕ) : V1 := lc nP (Uo p) pm
lemma fo_vp (p) : fo p = vp nP (Uo p) 0 := by rw [vp, funext Phi0, fo]
lemma fo_tr (p) : Trial (fo p).1 := lc_tr pm_tr
lemma sum_ls {N m c : ℕ} {ls ps cl : ℕ → ℕ} (a : ∀ t < m, ls t < N ∧ ps (ls t) = t ∧ cl (ls t) = c) (b : ∀ i < N, cl i = c → ps i < m ∧ ls (ps i) = i)
    (F : ℕ → ℝ) (z : ∀ i < N, cl i ≠ c → F i = 0) : ∑<N i, F i = ∑<m t, F (ls t) := by
  symm; refine sum_bij_ne_zero (fun t _ _ => ls t) ?_ ?_ ?_ (by simp)
  --> ⊢ ∀ a ∈ range m, F (ls a) ≠ 0 → ls a ∈ range N
  · grind
  --> ⊢ ∀ a₁ ∈ range m, F (ls a₁) ≠ 0 → ∀ a₂ ∈ range m, F (ls a₂) ≠ 0 → ls a₁ = ls a₂ → a₁ = a₂
  · grind
  --> ⊢ ∀ b ∈ range N, F b ≠ 0 → ∃ a, ∃ (_ : a ∈ range m) (_ : F (ls a) ≠ 0), ls a = b
  · intro i hi h; rw [mem_range] at hi; have := b i hi (by grind); /-> i : ℕ;  hi : i < N;  h : F i ≠ 0;  this : ps i < m ∧ ls (ps i) = i  ⊢ ∃ a, ∃ (_ : a ∈ range m) (_ : F (ls a) ≠ 0), ls a = i -/ exact ⟨ps i, by grind, by grind, this.2⟩
lemma oc4 (p) : oc p < 4 := by unfold oc; /-> ⊢ oce p % 4 < 4 -/ omega
lemma pc4 (p) : pc p < 4 := by unfold pc; /-> ⊢ ppw p 0 % 2 + 2 * (ppw p 1 % 2) < 4 -/ omega
variable (B : Bas.Facts)
include B
lemma szs : 6 ≤ nL ∧ nL ≤ nC ∧ nC ≤ nb ∧ nP ≤ nBig := by obtain ⟨-, -, -, -, h⟩ := B; /-> h : (6 ≤ nL ∧ nL ≤ nC ∧ nC ≤ nb ∧ nP ≤ nBig) ∧ True -/ tauto
lemma fo_on : ON nb fo := by
  have := orbitals_of_gramSchmidt (M := nP) (n := nb) (b := fun a => (pm a).1) (U := Uo) (fun a _ => pm_tr a) Sp Co GW
    (fun p _ q _ => by rw [← ip_def, Sp, ← Gx_eq, Phi0, Phi0]) (fun j _ i _ => by rw [GW]; rfl) (fun i p => by rw [Uo]) B.2.1
  --> this : Orbitals nb (combine nP (fun a => ↑(pm a)) Uo)
  intro a ha b hb; simp only [ip_def, fo, lc_ap]; /-> a : ℕ;  ha : a < nb;  b : ℕ;  hb : b < nb  ⊢ ∫ (x : Space), (∑ i ∈ range nP, Uo a i * ↑(pm i) x) * ∑ i ∈ range nP, Uo b i * ↑(pm i) x = rd a b -/ exact this.2 a ha b hb
lemma sum_pc {c} (h : c < 4) {F G : ℕ → ℝ} (z : ∀ i < nP, pc i ≠ c → F i = 0) (e : ∀ i < nP, pc i = c → F i = G i) : ∑<nP i, F i = ∑<(pcn c) t, G (pls c t) := by
  obtain ⟨-, -, -, ⟨a, b⟩, -⟩ := B
  --> a : ∀ c < 4, ∀ t < pcn c, pls c t < nP ∧ pps (pls c t) = t ∧ pc (pls c t) = c
  --> b : ∀ a < nP, pps a < pcn (pc a) ∧ pls (pc a) (pps a) = a
  rw [sum_ls (a c h) (fun i hi e => e ▸ b i hi) F z]; /-> ⊢ ∑ t ∈ range (pcn c), F (pls c t) = ∑ t ∈ range (pcn c), G (pls c t) -/ exact sc fun t ht => e _ (a c h t ht).1 (a c h t ht).2.2
lemma fo_ex {p} (h : p < nb) (T : V1 →ₗ[ℝ] ℝ) (G : ℕ → ℝ) (e : ∀ a < nP, pc a = oc p → T (pm a) = G a) :
    T (fo p) = ∑<(pcn (oc p)) t, Uo p (pls (oc p) t) * G (pls (oc p) t) := by
  rw [fo, lc_map]; /-> ⊢ (lc nP (Uo p) fun i => T (pm i)) = ∑ t ∈ range (pcn (oc p)), Uo p (pls (oc p) t) * G (pls (oc p) t) -/ exact sum_pc B (G := fun a => Uo p a * G a) (oc4 p) (fun a ha n => by simp [(B.2.2.1 p h a ha).resolve_left n]) fun a ha n => by simp [e a ha n]
lemma fo_z {p} (h : p < nb) (T : V1 →ₗ[ℝ] ℝ) (e : ∀ a < nP, pc a = oc p → T (pm a) = 0) : T (fo p) = 0 := by
  simpa using fo_ex B h T (fun _ => 0) e
end Z
end
end

-- Module Eri
def Eri.Facts : Prop :=
  (∀ «a» : ℕ, «a» < Numerics.«nP» → (∀ «b» : ℕ, «b» < Numerics.«nP» → (∀ «d» : ℕ, «d» < (3 : ℕ) → (((Numerics.«xi» (Numerics.«qx» (Numerics.«al» «a» «b») «d»)) = ((Numerics.«ppw» «a» «d») + (Numerics.«ppw» «b» «d»))) ∧ (((Numerics.«sa» (Numerics.«xs» (Numerics.«qx» (Numerics.«al» «a» «b») «d»))) = ((Numerics.«sa» (Numerics.«psh» «a»)) + (Numerics.«sa» (Numerics.«psh» «b»)))) ∧ ((Numerics.«seb» (Numerics.«xs» (Numerics.«qx» (Numerics.«al» «a» «b») «d»))) = ((Numerics.«seb» (Numerics.«psh» «a»)) + (Numerics.«seb» (Numerics.«psh» «b»))))))))) ∧
  (∀ «r» : ℕ, «r» < Numerics.«nC» → (∀ «s» : ℕ, «s» < Numerics.«nC» → (((Numerics.«jr» (Numerics.«xo» (Numerics.«oc» «r») (Numerics.«oc» «s»)) (Numerics.«jx» «r» «s»)) = (max «r» «s»)) ∧ ((Numerics.«js» (Numerics.«xo» (Numerics.«oc» «r») (Numerics.«oc» «s»)) (Numerics.«jx» «r» «s»)) = (min «r» «s»))))) ∧
  True
section
open Finset Real QM Function Numerics
noncomputable section
namespace Z
def JJ (c : ℕ) : BF V1 := ten.compr₂ (kf (KS c))
lemma JJ_def (c a b) : JJ c a b = kf (KS c) (ten a b) := rfl
lemma kf_KS (c g) : kf (KS c) g = ∑<(kn c) u, kw c u * kf (gK (kt_p c u)) g := by simp [KS, lc]
lemma I2_comm {i j a b c d t} (h : 0 < a) (hc : 0 < c) (ht : 0 ≤ t) : I2 i a b j c d t = I2 j c d i a b t := by
  rw [← I2_eq h hc ht, ← I2_eq hc h ht, integral_integral_swap]
  --> ⊢ ∫ (y : ℝ) (x : ℝ), am j c d x * (am i a b y * g1d t y x) = ∫ (y : ℝ) (x : ℝ), am i a b y * (am j c d x * g1d t x y)
  · congr 1; ext; congr 1; ext; rw [g1d_comm]; /-> ⊢ am j c d x✝ * (am i a b x✝¹ * g1d t x✝ x✝¹) = am i a b x✝¹ * (am j c d x✝ * g1d t x✝ x✝¹) -/ ring
  --> ⊢ Integrable (uncurry fun y x => am j c d y * (am i a b x * g1d t x y)) (volume.prod volume)
  · simp only [← mul_assoc]
    --> ⊢ Integrable (uncurry fun y x => am j c d y * am i a b x * g1d t x y) (volume.prod volume)
    exact ((am_int hc).mul_prod (am_int h)).mul_bdd (c := 1) (by unfold g1d; fun_prop) (.of_forall fun p => by simp [g1d]; /-> p : ℝ × ℝ  ⊢ 0 ≤ t * (p.2 - p.1) ^ 2 -/ positivity)
lemma eri_ok (B : Bas.Facts) (E : Eri.Facts) (c n : ℕ) (hn : n ≤ nC) (T0 : ℕ → ℕ → ℕ → ℕ → ℝ) (R T2 : ℕ → ℕ → ℝ) (T1 T3 T4 : ℕ → ℕ → ℕ → ℝ)
    (h0 : ∀ d x y u, T0 d x y u = if x ≤ y then I2 (xi x) (sa (xs x)) (bz d (sb (xs x))) (xi y) (sa (xs y)) (bz d (sb (xs y))) (kt c u) else 0)
    (hR : ∀ x y, R x y = if qc x = qc y then ∑<(kn c) u, kw c u * p3 fun d => T0 (d / 2) (min (qx x d) (qx y d)) (max (qx x d) (qx y d)) u else 0)
    (h1 : ∀ x r a, T1 x r a = if qc x = xo (pc a) (oc r) then ∑<(pcn (oc r)) t, Uo r (pls (oc r) t) * R x (al a (pls (oc r) t)) else 0)
    (h2 : ∀ x k, T2 x k = if jr (qc x) k < n then ∑<(pcn (oc (js (qc x) k))) t, Uo (js (qc x) k) (pls (oc (js (qc x) k)) t) * T1 x (jr (qc x) k) (pls (oc (js (qc x) k)) t) else 0)
    (h3 : ∀ p a k, T3 p a k = ∑<(pcn (oc p)) t, Uo p (pls (oc p) t) * T2 (al a (pls (oc p) t)) k)
    (h4 : ∀ p q k, T4 p q k = if q ≤ p then ∑<(pcn (oc q)) t, Uo q (pls (oc q) t) * T3 p (pls (oc q) t) k else 0)
    {p q r s} (hp : p < n) (hq : q < n) (hr : r < n) (hs : s < n) :
    JJ c (mu (fo p) (fo q)) (mu (fo r) (fo s)) = if xo (oc p) (oc q) = xo (oc r) (oc s) then T4 (max p q) (min p q) (jx r s) else 0 := by
  have S := (szs B).2.2.1
  --> S : nC ≤ nb
  obtain ⟨e1, e2, -⟩ := E
  --> e1 : ∀ a < nP, ∀ b < nP, ∀ d < 3, xi (qx (al a b) d) = ppw a d + ppw b d ∧ sa (xs (qx (al a b) d)) = sa (psh a) + sa (psh b) ∧ seb (xs (qx (al a b) d)) = seb (psh a) + seb (psh b)
  --> e2 : ∀ r < nC, ∀ s < nC, jr (xo (oc r) (oc s)) (jx r s) = max r s ∧ js (xo (oc r) (oc s)) (jx r s) = min r s
  have xc (a b) : xo a b = xo b a := by simp [xo, add_comm]
  have qa {a b} (ha : a < nP) (hb : b < nP) : qc (al a b) = xo (pc a) (pc b) := by
    simp only [qc, (e1 a ha b hb 0 (by simp)).1, (e1 a ha b hb 1 (by simp)).1, xo, pc]; /-> ⊢ (ppw a 0 + ppw b 0) % 2 + 2 * ((ppw a 1 + ppw b 1) % 2) = (ppw a 0 % 2 + 2 * (ppw a 1 % 2) + (ppw b 0 % 2 + 2 * (ppw b 1 % 2))) % 2 + 2 * (((ppw a 0 % 2 + 2 * (ppw a 1 % 2)) / 2 + (ppw b 0 % 2 + 2 * (ppw b 1 % 2)) / 2) % 2) -/ omega
  have P {a b e f} (ha : a < nP) (hb : b < nP) (he : e < nP) (hf : f < nP) : JJ c (mu (pm a) (pm b)) (mu (pm e) (pm f)) = R (al a b) (al e f) := by
    have : JJ c (mu (pm a) (pm b)) (mu (pm e) (pm f)) = ∑<(kn c) u, kw c u * p3 fun d => I2 (xi (qx (al a b) d)) (sa (xs (qx (al a b) d))) (bz (d / 2) (sb (xs (qx (al a b) d)))) (xi (qx (al e f) d)) (sa (xs (qx (al e f) d))) (bz (d / 2) (sb (xs (qx (al e f) d)))) (kt c u) := by
      rw [JJ_def, kf_KS]; refine sc fun u _ => ?_
      --> u : ℕ;  x✝ : u < kn c  ⊢ kw c u * (kf (gK ⋯)) ((ten ((mu (pm a)) (pm b))) ((mu (pm e)) (pm f))) = …
      rw [kf_pr (b := sb (psh a) + sb (psh b)) (d := sb (psh e) + sb (psh f)) (fun d => ppw a d + ppw b d) (fun d => ppw e d + ppw f d) (add_pos (sa_p (psh a)) (sa_p (psh b))) (add_pos (sa_p (psh e)) (sa_p (psh f))) _ le_rfl fun x y => by simp [pm_ap, pr_mul, gk]]
      --> ⊢ (kw c u * p3 fun k => I2 (ppw a k + ppw b k) (sa (psh a) + sa (psh b)) (bz (k / 2) (sb (psh a) + sb (psh b))) (ppw e k + ppw f k) (sa (psh e) + sa (psh f)) (bz (k / 2) (sb (psh e) + sb (psh f))) (0 + kt c u)) = …
      congr 1; /-> ⊢ (p3 fun k => I2 (ppw a k + ppw b k) (sa (psh a) + sa (psh b)) (bz (k / 2) (sb (psh a) + sb (psh b))) (ppw e k + ppw f k) (sa (psh e) + sa (psh f)) (bz (k / 2) (sb (psh e) + sb (psh f))) (0 + kt c u)) = p3 fun d => I2 (xi (qx (al a b) d)) (sa (xs (qx (al a b) d))) (bz (d / 2) (sb (xs (qx (al a b) d)))) (xi (qx (al e f) d)) (sa (xs (qx (al e f) d))) (bz (d / 2) (sb (xs (qx (al e f) d)))) (kt c u) -/ exact p3_cg fun d hd => by simp only [sb, e1 a ha b hb d hd, e1 e he f hf d hd, mul_add, zero_add]
    rw [this, hR]; generalize al a b = x; generalize al e f = y; split_ifs with h
    --> x y : ℕ;  h : qc x = qc y
    --> ⊢ (∑ u ∈ range (kn c), kw c u * p3 fun d => I2 (xi (qx x d)) (sa (xs (qx x d))) (bz (d / 2) (sb (xs (qx x d)))) (xi (qx y d)) (sa (xs (qx y d))) (bz (d / 2) (sb (xs (qx y d)))) (kt c u)) = ∑ u ∈ range (kn c), kw c u * p3 fun d => T0 (d / 2) (min (qx x d) (qx y d)) (max (qx x d) (qx y d)) u
    · refine sc fun u _ => ?_; congr 2; ext d; rw [h0, if_pos min_le_max]
      --> u : ℕ;  x✝ : u < kn c;  d : ℕ
      --> ⊢ … = I2 (xi (min (qx x d) (qx y d))) (sa (xs (min (qx x d) (qx y d)))) (bz (d / 2) (sb (xs (min (qx x d) (qx y d))))) (xi (max (qx x d) (qx y d))) (sa (xs (max (qx x d) (qx y d)))) (bz (d / 2) (sb (xs (max (qx x d) (qx y d))))) (kt c u)
      rcases le_total (qx x d) (qx y d) with l | l
      --> l : qx x d ≤ qx y d
      · simp [l]
      --> l : qx y d ≤ qx x d
      · rw [min_eq_right l, max_eq_left l, I2_comm (sa_p _) (sa_p _) (kt_p ..)]
    --> x y : ℕ;  h : ¬qc x = qc y
    --> ⊢ (∑ u ∈ range (kn c), kw c u * p3 fun d => I2 (xi (qx x d)) (sa (xs (qx x d))) (bz (d / 2) (sb (xs (qx x d)))) (xi (qx y d)) (sa (xs (qx y d))) (bz (d / 2) (sb (xs (qx y d)))) (kt c u)) = 0
    · refine sum_eq_zero fun u _ => ?_
      --> u : ℕ;  x✝ : u ∈ range (kn c)  ⊢ (kw c u * …) = 0
      obtain o | o : (xi (qx x 0) + xi (qx y 0)) % 2 = 1 ∨ (xi (qx x 1) + xi (qx y 1)) % 2 = 1 := by unfold qc at h; /-> h : ¬xi (qx x 0) % 2 + 2 * (xi (qx x 1) % 2) = xi (qx y 0) % 2 + 2 * (xi (qx y 1) % 2) -/ omega
      all_goals simp [p3, bz, I2_odd (sa_p _) (sa_p _) (kt_p c u) o]
  split_ifs with h
  --> h : xo (oc p) (oc q) = xo (oc r) (oc s)
  --> ⊢ ((JJ c) ((mu (fo p)) (fo q))) ((mu (fo r)) (fo s)) = T4 (max p q) (min p q) (jx r s)
  · have mx (p q) : mu (fo p) (fo q) = mu (fo (min p q)) (fo (max p q)) ∧ xo (oc p) (oc q) = xo (oc (min p q)) (oc (max p q)) := by
      rcases le_total p q with l | l <;> simp [l, mu_comm (fo p), xc (oc p)]
    rw [(mx p q).1, (mx r s).1, h4, if_pos min_le_max]
    --> ⊢ ((JJ c) ((mu (fo (min p q))) (fo (max p q)))) ((mu (fo (min r s))) (fo (max r s))) = ∑ t ∈ range (pcn (oc (min p q))), Uo (min p q) (pls (oc (min p q)) t) * T3 (max p q) (pls (oc (min p q)) t) (jx r s)
    refine fo_ex B (by omega) ((JJ c).flip _ ∘ₗ mu.flip _) (fun a => T3 _ a _) fun a ha ca => ?_
    --> a : ℕ;  ha : a < nP;  ca : pc a = oc (min p q)
    --> ⊢ ((LinearMap.flip (JJ c)) … ∘ₗ mu.flip (fo (max p q))) (pm a) = T3 (max p q) a (jx r s)
    rw [h3]
    --> ⊢ … = ∑ t ∈ range (pcn (oc (max p q))), Uo (max p q) (pls (oc (max p q)) t) * T2 (al a (pls (oc (max p q)) t)) (jx r s)
    refine fo_ex B (p := max p q) (by omega) ((JJ c).flip _ ∘ₗ mu _) (fun b => T2 (al a b) _) fun b hb cb => ?_
    --> b : ℕ;  hb : b < nP;  cb : pc b = oc (max p q)
    --> ⊢ ((LinearMap.flip (JJ c)) ((mu (fo (min r s))) (fo (max r s))) ∘ₗ mu (pm a)) (pm b) = T2 (al a b) (jx r s)
    have Q : qc (al a b) = xo (oc r) (oc s) := by rw [qa ha hb, ca, cb, ← (mx ..).2, h]
    have j := e2 r (by omega) s (by omega)
    --> j : jr (xo (oc r) (oc s)) (jx r s) = max r s ∧ js (xo (oc r) (oc s)) (jx r s) = min r s
    rw [h2, Q, j.1, j.2, if_pos (by omega)]
    --> ⊢ … = ∑ t ∈ range (pcn (oc (min r s))), Uo (min r s) (pls (oc (min r s)) t) * T1 (al a b) (max r s) (pls (oc (min r s)) t)
    refine fo_ex B (p := min r s) (by omega) (JJ c _ ∘ₗ mu.flip _) (T1 _ _) fun e he ce => ?_
    --> e : ℕ;  he : e < nP;  ce : pc e = oc (min r s)
    --> ⊢ ((JJ c) ((mu (pm a)) (pm b)) ∘ₗ mu.flip (fo (max r s))) (pm e) = T1 (al a b) (max r s) e
    rw [h1, if_pos (by rw [Q, ce, ← (mx ..).2])]
    --> ⊢ … = ∑ t ∈ range (pcn (oc (max r s))), Uo (max r s) (pls (oc (max r s)) t) * R (al a b) (al e (pls (oc (max r s)) t))
    exact fo_ex B (p := max r s) (by omega) (JJ c _ ∘ₗ mu _) (fun f => R _ (al e f)) fun f hf _ => P ha hb he hf
  --> h : ¬xo (oc p) (oc q) = xo (oc r) (oc s)  ⊢ ((JJ c) ((mu (fo p)) (fo q))) ((mu (fo r)) (fo s)) = 0
  · refine fo_z B (by omega) ((JJ c).flip _ ∘ₗ mu.flip _) fun a ha ca => ?_
    --> a : ℕ;  ha : a < nP;  ca : pc a = oc p
    --> ⊢ ((LinearMap.flip (JJ c)) ((mu (fo r)) (fo s)) ∘ₗ mu.flip (fo q)) (pm a) = 0
    refine fo_z B (p := q) (by omega) ((JJ c).flip _ ∘ₗ mu _) fun b hb cb => ?_
    --> b : ℕ;  hb : b < nP;  cb : pc b = oc q
    --> ⊢ ((LinearMap.flip (JJ c)) ((mu (fo r)) (fo s)) ∘ₗ mu (pm a)) (pm b) = 0
    refine fo_z B (p := r) (by omega) (JJ c _ ∘ₗ mu.flip _) fun e he ce => ?_
    --> e : ℕ;  he : e < nP;  ce : pc e = oc r  ⊢ ((JJ c) ((mu (pm a)) (pm b)) ∘ₗ mu.flip (fo s)) (pm e) = 0
    refine fo_z B (p := s) (by omega) (JJ c _ ∘ₗ mu _) fun f hf cf => (P ha hb he hf).trans ?_
    --> f : ℕ;  hf : f < nP;  cf : pc f = oc s  ⊢ R (al a b) (al e f) = 0
    rw [hR, qa ha hb, qa he hf, ca, cb, ce, cf, if_neg h]
end Z
end
end

-- Module NB
section
open Finset Real QM Function
noncomputable section
namespace Z
abbrev Cf := Config 8
def wS (S : Finset (Fin 8)) (x : Cf) : ℝ := ∏ l, if l ∈ S then 1 else w1 (x l)
lemma wSp (S x) : 0 < wS S x := prod_pos fun l _ => by split_ifs; /-> h✝ : l ∈ S  ⊢ 0 < 1 -/ exacts [one_pos, w1p _]
lemma wSl (S x) : wS S x ≤ 1 := prod_le_one (fun l _ => by split_ifs; exacts [zero_le_one, (w1p _).le]) fun l _ => by split_ifs; /-> h✝ : l ∈ S  ⊢ 1 ≤ 1 -/ exacts [le_rfl, w1l _]
abbrev VN := DS (wS ∅)
variable {i j k : Fin 8} {S : Finset (Fin 8)} {F G : Cf → ℝ}
lemma wS_up (h : i ∉ S) (x y) : wS S (update x i y) = wS (insert i S) x * w1 y := by
  unfold wS
  --> ⊢ (∏ l, if l ∈ S then 1 else w1 (update x i y l)) = (∏ l, if l ∈ insert i S then 1 else w1 (x l)) * w1 y
  rw [← mul_prod_erase _ _ (mem_univ i), ← mul_prod_erase _ _ (mem_univ i)]
  --> ⊢ ((if i ∈ S then 1 else w1 (update x i y i)) * ∏ x_1 ∈ univ.erase i, if x_1 ∈ S then 1 else w1 (update x i y x_1)) = ((if i ∈ insert i S then 1 else w1 (x i)) * ∏ x_1 ∈ univ.erase i, if x_1 ∈ insert i S then 1 else w1 (x x_1)) * w1 y
  simp only [h, if_false, update_self, mem_insert_self, if_true, one_mul]
  --> ⊢ (w1 y * …) = (∏ x_1 ∈ univ.erase i, …) * w1 y
  rw [mul_comm]; congr 1; /-> ⊢ (∏ x_1 ∈ univ.erase i, …) = ∏ x_1 ∈ univ.erase i, … -/ exact prod_congr rfl fun l hl => by simp [ne_of_mem_erase hl]
lemma wS_in (h : i ∉ S) (x) : wS S x = wS (insert i S) x * w1 (x i) := by simpa using wS_up h x (x i)
lemma Dm.bN (h : Dm (wS S) F) : Bd F := h.mono fun x => ⟨(wSp _ _).le, wSl _ _⟩
lemma Dm.iN (h : Dm (wS ∅) F) : Integrable F := h.intg (by
  --> ⊢ Integrable (wS ∅) volume
  unfold wS; simp only [notMem_empty, if_false]; /-> ⊢ Integrable (fun x => ∏ x_1, w1 (x x_1)) volume -/ exact Integrable.fintype_prod (f := fun _ => w1) fun _ => w1i)
lemma Dm.up (h : Dm (wS S) F) (hi : i ∉ S) : Dm (fun p : Cf × Space => wS (insert i S) p.1 * w1 p.2) fun p => F (update p.1 i p.2) := by
  simpa only [wS_up hi] using h.comp (measurable_update' (a := i))
lemma Dm.up' (h : Dm (wS S) F) (hi : i ∉ S) : Dm (fun p : Cf × Space => w1 p.2) fun p => F (update p.1 i p.2) :=
  (h.up hi).mono fun _ => ⟨(mul_pos (wSp _ _) (w1p _)).le, mul_le_of_le_one_left (w1p _).le (wSl _ _)⟩
lemma Dm.fill (h : Dm (wS (insert i S)) F) (hi : i ∉ S) (f : V1) : Dm (wS S) fun x => F x * f.1 (x i) := by
  simpa only [← wS_in hi] using h.mul ((dm f).comp (measurable_pi_apply i))
lemma Dm.fill2 (h : Dm (wS (insert j (insert i ∅))) F) (hi : j ≠ i) (f : V2) : Dm (wS ∅) fun x => F x * f.1 (x i, x j) := by
  convert h.mul ((dm f).comp (T := fun x : Cf => (x i, x j)) (by fun_prop)) using 2
  --> x✝ : Cf  ⊢ wS ∅ x✝ = wS (insert j (insert i ∅)) x✝ * w2 (x✝ i, x✝ j)
  rw [wS_in (notMem_empty i), wS_in (i := j) (by simpa), w2]; /-> ⊢ wS (insert j (insert i ∅)) x✝ * w1 (x✝ j) * w1 (x✝ i) = wS (insert j (insert i ∅)) x✝ * (w1 (x✝ i, x✝ j).1 * w1 (x✝ i, x✝ j).2) -/ ring
lemma rapidN (h : Rapid F) : Dm (wS ∅) F := by
  have : Dm (fun x : Cf => ((1 + ‖x‖) ^ 32)⁻¹) F := ⟨h.1, (h.2 32).imp fun C k x => by rw [← div_eq_mul_inv, le_div_iff₀' (by positivity)]; /-> C : ℝ;  k : ∀ (x : Cf), (1 + ‖x‖) ^ 32 * |F x| ≤ C;  x : Cf  ⊢ (1 + ‖x‖) ^ 32 * |F x| ≤ C -/ exact k x⟩
  refine this.mono fun x => ⟨by positivity, ?_⟩
  --> x : Cf  ⊢ ((1 + ‖x‖) ^ 32)⁻¹ ≤ wS ∅ x
  calc _ = ∏ _l : Fin 8, ((1 + ‖x‖) ^ 4)⁻¹ := by simp [← pow_mul]
    _ ≤ _ := prod_le_prod (by intros; positivity) fun l _ => by
      --> l : Fin 8;  x✝ : l ∈ univ  ⊢ ((1 + ‖x‖) ^ 4)⁻¹ ≤ if l ∈ ∅ then 1 else w1 (x l)
      simp only [notMem_empty, if_false, w1]; gcongr; /-> ⊢ ‖x l‖ ≤ ‖x‖ -/ exact norm_le_pi_norm x l
lemma sl_le (i : Fin 8) (a : Integrable F) (b : Integrable G) (h : ∀ x, ∫ y, F (update x i y) ≤ ∫ y, G (update x i y)) : ∫ x, F x ≤ ∫ x, G x :=
  (Slice.one i).integral_le a b (by simpa using h)
lemma sl_eq (i : Fin 8) (a : Integrable F) (b : Integrable G) (h : ∀ x, ∫ y, F (update x i y) = ∫ y, G (update x i y)) : ∫ x, F x = ∫ x, G x :=
  (sl_le i a b fun x => (h x).le).antisymm (sl_le i b a fun x => (h x).ge)
def u2 (i j : Fin 8) (x : Cf) (y z : Space) : Cf := update (update x j z) i y
@[simp] lemma u2_i (x y z) : u2 i j x y z i = y := by simp [u2]
lemma u2_j (h : j ≠ i) (x y z) : u2 i j x y z j = z := by simp [u2, h]
@[simp] lemma u2_u2 (x a b y z) : u2 i j (u2 i j x a b) y z = u2 i j x y z := by
  funext l; simp only [u2, update_apply]; /-> l : Fin 8  ⊢ (if l = i then y else if l = j then z else if l = i then a else if l = j then b else x l) = if l = i then y else if l = j then z else x l -/ split_ifs <;> rfl
@[simp] lemma u2_ui (x a y z) : u2 i j (update x i a) y z = u2 i j x y z := by
  funext l; simp only [u2, update_apply]; /-> l : Fin 8  ⊢ (if l = i then y else if l = j then z else if l = i then a else x l) = if l = i then y else if l = j then z else x l -/ split_ifs <;> rfl
@[simp] lemma u2_uj (x a y z) : u2 i j (update x j a) y z = u2 i j x y z := by simp [u2]
lemma sl2_le (hij : j ≠ i) (a : Dm (wS ∅) F) (b : Dm (wS ∅) G) (h : ∀ x, ∫ z, ∫ y, F (u2 i j x y z) ≤ ∫ z, ∫ y, G (u2 i j x y z)) : ∫ x, F x ≤ ∫ x, G x := by
  let r : V1 := ⟨w1, by unfold w1; fun_prop, 1, fun y => by simp [abs_of_pos (w1p y)]⟩
  have p : 0 < ∫ y, w1 y := (integral_pos_iff_support_of_nonneg (fun y => (w1p y).le) w1i).2 (by
    --> ⊢ 0 < volume (support w1)
    rw [show support w1 = Set.univ from Set.eq_univ_of_forall fun y => (w1p y).ne']; /-> ⊢ 0 < volume Set.univ -/ simp)
  have I {F : Cf → ℝ} (a : Dm (wS ∅) F) : Integrable fun x : Cf => (∫ y, F (update x i y)) * w1 (x i) := ((a.up (notMem_empty i)).integ.fill (notMem_empty i) r).iN
  have E {F : Cf → ℝ} (a : Dm (wS ∅) F) : (∫ x, F x) * ∫ y, w1 y = ∫ x : Cf, (∫ y, F (update x i y)) * w1 (x i) := by
    rw [← integral_mul_const]; /-> ⊢ ∫ (a : Cf), F a * ∫ (y : Space), w1 y = ∫ (x : Cf), (∫ (y : Space), F (update x i y)) * w1 (x i) -/ exact sl_eq i (a.iN.mul_const _) (I a) fun x => by simp [integral_const_mul, integral_mul_const]
  refine le_of_mul_le_mul_right ?_ p
  --> ⊢ (∫ (x : Cf), F x) * ∫ (y : Space), w1 y ≤ (∫ (x : Cf), G x) * ∫ (y : Space), w1 y
  rw [E a, E b]; refine sl_le j (I a) (I b) fun x => ?_
  --> x : Fin 8 → Space
  --> ⊢ ∫ (y : Space), (∫ (y_1 : Space), F (update (update x j y) i y_1)) * w1 (update x j y i) ≤ ∫ (y : Space), (∫ (y_1 : Space), G (update (update x j y) i y_1)) * w1 (update x j y i)
  simp only [update_of_ne hij.symm, integral_mul_const]; /-> ⊢ (∫ (a : Space) (y : Space), F (update (update x j a) i y)) * w1 (x i) ≤ (∫ (a : Space) (y : Space), G (update (update x j a) i y)) * w1 (x i) -/ exact mul_le_mul_of_nonneg_right (h x) (w1p _).le
def s1 (i : Fin 8) (x : Cf) : VN →ₗ[ℝ] V1 := ⟨⟨fun F => ⟨fun y => F.1 (update x i y),
  ((dm F).up' (notMem_empty i)).comp (T := fun y => (x, y)) (by fun_prop)⟩, fun _ _ => rfl⟩, fun _ _ => rfl⟩
@[simp] lemma s1_ap (x F y) : (s1 i x F).1 y = F.1 (update x i y) := rfl
@[simp] lemma s1_up (x F y) : s1 i (update x i y) F = s1 i x F := by ext; /-> ⊢ ↑((s1 i (update x i y)) F) x✝ = ↑((s1 i x) F) x✝ -/ simp
def s2 (h : j ≠ i) (x : Cf) : VN →ₗ[ℝ] V2 := ⟨⟨fun F => ⟨fun p => F.1 (u2 i j x p.1 p.2),
  ((dm F).comp (T := fun p : Space × Space => u2 i j x p.1 p.2) (by unfold u2; fun_prop)).mono fun p => ⟨(wSp _ _).le, by
    --> ⊢ wS ∅ (u2 i j x p.1 p.2) ≤ w2 p
    rw [u2, wS_up (notMem_empty i), wS_up (by simpa), w2, mul_assoc, mul_comm (w1 p.2)]
    --> ⊢ wS (insert j (insert i ∅)) x * (w1 p.1 * w1 p.2) ≤ w1 p.1 * w1 p.2
    exact mul_le_of_le_one_left (mul_pos (w1p _) (w1p _)).le (wSl _ _)⟩⟩, fun _ _ => rfl⟩, fun _ _ => rfl⟩
@[simp] lemma s2_ap (h : j ≠ i) (x F p) : (s2 h x F).1 p = F.1 (u2 i j x p.1 p.2) := rfl
lemma s2_sw (h : j ≠ i) (x F) : s2 h.symm x F = sw (s2 h x F) := by ext; /-> x✝ : Space × Space  ⊢ ↑((s2 ⋯ x) F) x✝ = ↑(sw ((s2 h x) F)) x✝ -/ simp [u2, update_comm h]
abbrev ip2 := k2 kone
lemma ip2_def (a b) : ip2 a b = ∫ z, ∫ y, a.1 (y, z) * b.1 (y, z) := by simp [k2_def, kone]
lemma ip2_sw (a b) : ip2 (sw a) b = ip2 a (sw b) := by
  simp only [ip2_def]; /-> ⊢ ∫ (z : Space) (y : Space), ↑(sw a) (y, z) * ↑b (y, z) = ∫ (z : Space) (y : Space), ↑a (y, z) * ↑(sw b) (y, z) -/ exact ((dm a).mulb (dm b).sw.b2).fub
lemma ip2_ten (a b c d) : ip2 (ten a b) (ten c d) = ip a c * ip b d := by rw [← ip_ct]; /-> ⊢ (ip ((ct ((ten a) b)) d)) c = (ip a) c * (ip b) d -/ simp [mul_comm]
lemma ip2_pos (a) : 0 ≤ ip2 a a := by rw [ip2_def]; /-> ⊢ 0 ≤ ∫ (z : Space) (y : Space), ↑a (y, z) * ↑a (y, z) -/ exact integral_nonneg fun _ => integral_nonneg fun _ => mul_self_nonneg _
lemma ov2 (h : j ≠ i) (b : V2) (F : VN) : Dm (wS (insert j (insert i ∅))) fun x => ip2 b (s2 h x F) := by
  have := ((((dm F).bmul ((dm b).b2.comp (T := fun x : Cf => (x i, x j)) (by fun_prop))).up (notMem_empty i)).integ.up (i := j) (by simpa)).integ
  --> this : Dm (wS (insert j (insert i ∅))) fun x => ∫ (y : Space) (y_1 : Space), ↑b (update (update (x, y).1 j (x, y).2, y_1).1 i (update (x, y).1 j (x, y).2, y_1).2 i, update (update (x, y).1 j (x, y).2, y_1).1 i (update (x, y).1 j (x, y).2, y_1).2 j) * ↑F (update (update (x, y).1 j (x, y).2, y_1).1 i (update (x, y).1 j (x, y).2, y_1).2)
  simpa [ip2_def, h, u2] using this
/-- `|a⟩⟨b|` on a pair -/
def R2 (h : j ≠ i) (a b : V2) (F : VN) : VN := ⟨_, (ov2 h b F).fill2 h a⟩
def R1 (i : Fin 8) (a b : V1) (F : VN) : VN := ⟨fun x => ip b (s1 i x F) * a.1 (x i), by
  --> ⊢ (fun x => (ip b) ((s1 i x) F) * ↑a (x i)) ∈ VN
  simp only [ip_def]; /-> ⊢ (fun x => (∫ (x_1 : Space), ↑b x_1 * ↑((s1 i x) F) x_1) * ↑a (x i)) ∈ VN -/ exact (((dm F).up (notMem_empty i)).bmul ((dm b).b1.comp measurable_snd)).integ.fill (notMem_empty i) a⟩
@[simp] lemma s1_R1 (x a b F) : s1 i x (R1 i a b F) = ip b (s1 i x F) • a := by ext; /-> x✝ : Space  ⊢ ↑((s1 i x) (R1 i a b F)) x✝ = ↑((ip b) ((s1 i x) F) • a) x✝ -/ simp [R1]
@[simp] lemma s2_u2 (h : j ≠ i) (x y z F) : s2 h (u2 i j x y z) F = s2 h x F := by ext; /-> x✝ : Space × Space  ⊢ ↑((s2 h (u2 i j x y z)) F) x✝ = ↑((s2 h x) F) x✝ -/ simp
@[simp] lemma s2_ui (h : j ≠ i) (x y F) : s2 h (update x i y) F = s2 h x F := by ext; /-> x✝ : Space × Space  ⊢ ↑((s2 h (update x i y)) F) x✝ = ↑((s2 h x) F) x✝ -/ simp
@[simp] lemma s2_uj (h : j ≠ i) (x y F) : s2 h (update x j y) F = s2 h x F := by ext; /-> x✝ : Space × Space  ⊢ ↑((s2 h (update x j y)) F) x✝ = ↑((s2 h x) F) x✝ -/ simp
@[simp] lemma s2_R2 (h : j ≠ i) (x a b F) : s2 h x (R2 h a b F) = ip2 b (s2 h x F) • a := by ext; /-> x✝ : Space × Space  ⊢ ↑((s2 h x) (R2 h a b F)) x✝ = ↑((ip2 b) ((s2 h x) F) • a) x✝ -/ simp [R2, u2_j h]
lemma s1_R2 (h : j ≠ i) (x a b F) : s1 i x (R2 h a b F) = ip2 b (s2 h x F) • sl (x j) a := by ext; /-> x✝ : Space  ⊢ ↑((s1 i x) (R2 h a b F)) x✝ = ↑((ip2 b) ((s2 h x) F) • (sl (x j)) a) x✝ -/ simp [R2, h]
lemma s1_R2' (h : j ≠ i) (x a b F) : s1 j x (R2 h a b F) = ip2 b (s2 h x F) • sl (x i) (sw a) := by ext; /-> x✝ : Space  ⊢ ↑((s1 j x) (R2 h a b F)) x✝ = ↑((ip2 b) ((s2 h x) F) • (sl (x i)) (sw a)) x✝ -/ simp [R2, h.symm]
def ipN : BF VN := ipw (fun _ => 1) fun a b => (((dm a).mulb (dm b).bN).cm 1).iN
lemma ipN_def (a b) : ipN a b = ∫ x, a.1 x * b.1 x := by simp [ipN, ipw]
lemma Op.dN (G : Op) (i : Fin 8) (a b : VN) : Dm (wS ∅) fun x => a.1 x * G.ap (s1 i x b).1 (x i) :=
  (dm a).mulb (G.bd ((dm b).up' (notMem_empty i)) (measurable_pi_apply i))
lemma Op.sN (G : Op) (a b : VN) (x : Cf) : ∫ y, a.1 (update x i y) * G.ap (s1 i (update x i y) b).1 (update x i y i) = G.f1 (s1 i x a) (s1 i x b) := by
  simp [G.f1_def]
def gN (G : Op) (i : Fin 8) (a b : VN) : ℝ := ∫ x, a.1 x * G.ap (s1 i x b).1 (x i)
lemma gN_comm (G i a b) : gN G i a b = gN G i b a := sl_eq i (G.dN ..).iN (G.dN ..).iN fun x => by rw [G.sN, G.sN, G.f1_comm]
def Op.fN (G : Op) (i : Fin 8) : BF VN := mkB (gN G i) (gN_comm G i)
  (fun a b c => by unfold gN; rw [← integral_add (G.dN ..).iN (G.dN ..).iN]; /-> ⊢ ∫ (x : Cf), ↑(a + b) x * G.ap (↑((s1 i x) c)) (x i) = ∫ (a_1 : Cf), ↑a a_1 * G.ap (↑((s1 i a_1) c)) (a_1 i) + ↑b a_1 * G.ap (↑((s1 i a_1) c)) (a_1 i) -/ simp [add_mul])
  (fun t a b => by simp [gN, ← integral_const_mul, mul_assoc])
lemma Op.fN_comm (G : Op) (i a b) : G.fN i a b = G.fN i b a := gN_comm ..
/-- `Q` is the integral of the slice functional `q`. -/
def L1 (i : Fin 8) (q : Cf → ℝ) (Q : ℝ) : Prop := ∃ F : Cf → ℝ, Integrable F ∧ Q = ∫ x, F x ∧ ∀ x, q x = ∫ y, F (update x i y)
def L2 (h : j ≠ i) (q : Cf → ℝ) (Q : ℝ) : Prop := ∃ F : VN, Q = ∫ x, F.1 x ∧ ∀ x, q x = ∫ p, (s2 h x F).1 p
lemma L2.mk {h : j ≠ i} {q : Cf → ℝ} (a : Dm (wS ∅) F) (e : ∀ x, q x = ∫ z, ∫ y, F (u2 i j x y z)) : L2 h q (∫ x, F x) :=
  ⟨⟨F, a⟩, rfl, fun x => by rw [(dm _).ip]; /-> ⊢ q x = ∫ (y : Space) (x_1 : Space), ↑((s2 h x) ⟨F, a⟩) (x_1, y) -/ exact e x⟩
lemma L2.add {h : j ≠ i} {q r Q R} (a : L2 h q Q) (b : L2 h r R) : L2 h (fun x => q x + r x) (Q + R) := by
  obtain ⟨F, rfl, e⟩ := a; obtain ⟨G, rfl, e'⟩ := b
  --> F : ↥VN;  e : ∀ (x : Cf), q x = ∫ (p : Space × Space), ↑((s2 h x) F) p;  G : ↥VN
  --> e' : ∀ (x : Cf), r x = ∫ (p : Space × Space), ↑((s2 h x) G) p
  --> ⊢ L2 h (fun x => q x + r x) ((∫ (x : Cf), ↑F x) + ∫ (x : Cf), ↑G x)
  exact ⟨F + G, (integral_add (dm F).iN (dm G).iN).symm, fun x => by beta_reduce; rw [e, e', ← integral_add (dm _).i2 (dm _).i2]; /-> x : Cf  ⊢ ∫ (a : Space × Space), ↑((s2 h x) F) a + ↑((s2 h x) G) a = ∫ (p : Space × Space), ↑((s2 h x) (F + G)) p -/ rfl⟩
lemma L2.cm {h : j ≠ i} {q Q} (a : L2 h q Q) (c : ℝ) : L2 h (fun x => c * q x) (c * Q) := by
  obtain ⟨F, rfl, e⟩ := a
  --> F : ↥VN;  e : ∀ (x : Cf), q x = ∫ (p : Space × Space), ↑((s2 h x) F) p
  --> ⊢ L2 h (fun x => c * q x) (c * ∫ (x : Cf), ↑F x)
  exact ⟨c • F, (integral_const_mul ..).symm, fun x => by beta_reduce; rw [e, ← integral_const_mul]; /-> x : Cf  ⊢ ∫ (a : Space × Space), c * ↑((s2 h x) F) a = ∫ (p : Space × Space), ↑((s2 h x) (c • F)) p -/ rfl⟩
lemma L2.sum {h : j ≠ i} {q : ℕ → Cf → ℝ} {Q : ℕ → ℝ} (n) (a : ∀ k, L2 h (q k) (Q k)) : L2 h (fun x => ∑<n k, q k x) (∑<n k, Q k) := by
  induction n with
  --> ⊢ L2 h (fun x => ∑ k ∈ range 0, q k x) (∑ k ∈ range 0, Q k)
  | zero => exact ⟨0, by simp, by simp⟩
  --> ih : L2 h (fun x => ∑ k ∈ range n, q k x) (∑ k ∈ range n, Q k)
  --> ⊢ L2 h (fun x => ∑ k ∈ range (n + 1), q k x) (∑ k ∈ range (n + 1), Q k)
  | succ n ih => simpa only [sum_range_succ] using ih.add (a n)
lemma L2.le {h : j ≠ i} {q r Q R} (a : L2 h q Q) (b : L2 h r R) (l : ∀ x, q x ≤ r x) : Q ≤ R := by
  obtain ⟨F, rfl, e⟩ := a; obtain ⟨G, rfl, e'⟩ := b
  --> F : ↥VN;  e : ∀ (x : Cf), q x = ∫ (p : Space × Space), ↑((s2 h x) F) p;  G : ↥VN
  --> e' : ∀ (x : Cf), r x = ∫ (p : Space × Space), ↑((s2 h x) G) p  ⊢ ∫ (x : Cf), ↑F x ≤ ∫ (x : Cf), ↑G x
  refine sl2_le h (dm F) (dm G) fun x => ?_
  --> x : Cf  ⊢ ∫ (z : Space) (y : Space), ↑F (u2 i j x y z) ≤ ∫ (z : Space) (y : Space), ↑G (u2 i j x y z)
  have := l x; /-> this : q x ≤ r x -/ rwa [e, e', (dm _).ip, (dm _).ip] at this
lemma L2.ker (h : j ≠ i) (k : Ker) (a b : VN) : L2 h (fun x => k2 k (s2 h x a) (s2 h x b)) (∫ x : Cf, k.1 (x i, x j) * (a.1 x * b.1 x)) :=
  .mk (((dm a).mulb (dm b).bN).bmul ((dm k).comp (T := fun x : Cf => (x i, x j)) (by fun_prop))) fun x => by simp [k2_def, u2_j h]
lemma L2.ip (h : j ≠ i) (a b : VN) : L2 h (fun x => ip2 (s2 h x a) (s2 h x b)) (ipN a b) := L2.ker h kone a b
lemma L2.op (h : j ≠ i) (G : Op) (a b : VN) : L2 h (fun x => G.f2 (s2 h x a) (s2 h x b)) (G.fN i a b) :=
  .mk (G.dN i a b) fun x => by simp only [u2, G.sN]; /-> ⊢ (G.f2 ((s2 h x) a)) ((s2 h x) b) = ∫ (z : Space), (G.f1 ((s1 i (update x j z)) a)) ((s1 i (update x j z)) b) -/ rfl
lemma Op.fN_pos (G : Op) (p : ∀ a, 0 ≤ G.f1 a a) (i a) : 0 ≤ G.fN i a a := by
  have := sl_le (F := fun _ => 0) i (by simp) (G.dN i a a).iN fun x => by rw [G.sN]; /-> x : Fin 8 → Space  ⊢ ∫ (y : Space), 0 ≤ (G.f1 ((s1 i x) a)) ((s1 i x) a) -/ simpa using p _
  --> this : ∫ (x : Cf), 0 ≤ ∫ (x : Cf), ↑a x * G.ap (↑((s1 i x) a)) (x i)
  rw [integral_zero] at this; /-> this : 0 ≤ ∫ (x : Cf), ↑a x * G.ap (↑((s1 i x) a)) (x i) -/ exact this
lemma Op.orth (G : Op) (h : k ≠ i) (a b : VN) (f : V1) (c : Cf → ℝ) (hb : ∀ x, b.1 x = c x * f.1 (x k))
    (hc : ∀ x y, c (update x k y) = c x) (ha : ∀ x, ip (s1 k x a) f = 0) : G.fN i a b = 0 := by
  refine (sl_eq (G := fun _ => 0) k (G.dN i a b).iN (by simp) fun x => ?_).trans (by simp)
  --> x : Fin 8 → Space
  --> ⊢ ∫ (y : Space), ↑a (update x k y) * G.ap (↑((s1 i (update x k y)) b)) (update x k y i) = ∫ (y : Space), 0
  have e (y) : G.ap (s1 i (update x k y) b).1 (update x k y i) = f.1 y * G.ap (fun z => c (update x i z)) (x i) := by
    simp only [Op.ap, s1_ap, update_comm h, hb, hc, update_self, update_of_ne h.symm, ← mul_assoc, integral_mul_const]; /-> ⊢ G.e * c (update x i (x i)) * ↑f y + (∫ (a : Space), G.k (x i) a * c (update x i a)) * ↑f y = ↑f y * (G.e * c (update x i (x i)) + ∫ (y : Space), G.k (x i) y * c (update x i y)) -/ ring
  have := ha x; simp only [ip_def, s1_ap] at this
  --> this : ∫ (x_1 : Space), ↑a (update x k x_1) * ↑f x_1 = 0
  simp only [e, ← mul_assoc, integral_mul_const, this]; /-> ⊢ 0 * G.ap (fun z => c (update x i z)) (x i) = ∫ (y : Space), 0 -/ simp
def Ph (n : ℕ) (t b : ℕ → V2) (i j : Fin 8) (F : VN) : VN := if h : j ≠ i then ∑<n m, R2 h (t m) (b m) F else 0
lemma s2_Ph (h : j ≠ i) (n t b F x) : s2 h x (Ph n t b i j F) = ∑<n m, ip2 (b m) (s2 h x F) • t m := by simp [Ph, h]
lemma Ph_ap (h : j ≠ i) (n t b F x) : (Ph n t b i j F).1 x = ∑<n m, ip2 (b m) (s2 h x F) * (t m).1 (x i, x j) := by simp [Ph, h, R2]
def QA (f : ℕ → V1) (k : Fin 8) (F : VN) : VN := F - ∑<6 a, R1 k (f a) (f a) F
def g1 (F : VN) (i : Fin 8) (a b : V1) : ℝ := ipN F (R1 i a b F)
lemma QA_norm {f} (o : ON 6 f) (k F) : ipN (QA f k F) (QA f k F) = ipN F F - ∑<6 a, g1 F k (f a) (f a) := by
  have : ipN (QA f k F) (QA f k F) = ipN F (QA f k F) := by
    simp only [ipN_def]; refine sl_eq k ((dm _).mulb (dm _).bN).iN ((dm _).mulb (dm _).bN).iN fun x => ?_
    --> x : Fin 8 → Space
    --> ⊢ ∫ (y : Space), ↑(QA f k F) (update x k y) * ↑(QA f k F) (update x k y) = ∫ (y : Space), ↑F (update x k y) * ↑(QA f k F) (update x k y)
    simp only [← s1_ap, ← ip_def]
    --> ⊢ (ip ((s1 k x) (QA f k F))) ((s1 k x) (QA f k F)) = (ip ((s1 k x) F)) ((s1 k x) (QA f k F))
    have z (a) (h : a < 6) : ip (f a) (s1 k x (QA f k F)) = 0 := by
      simp only [QA, map_sub, map_sum, s1_R1, map_smul, smul_eq_mul]
      --> ⊢ (ip (f a)) ((s1 k x) F) - ∑ x_1 ∈ range 6, (ip (f x_1)) ((s1 k x) F) * (ip (f a)) (f x_1) = 0
      rw [sc fun b hb => by rw [o a h b hb, mul_comm], sum_rd h, sub_self]
    nth_rw 1 [QA]; rw [map_sub, LinearMap.map_sub₂, map_sum, LinearMap.map_sum₂, sum_eq_zero, sub_zero]
    --> ⊢ ∀ x_1 ∈ range 6, (ip ((s1 k x) (R1 k (f x_1) (f x_1) F))) ((s1 k x) (QA f k F)) = 0
    intro a ha; /-> a : ℕ;  ha : a ∈ range 6  ⊢ (ip ((s1 k x) (R1 k (f a) (f a) F))) ((s1 k x) (QA f k F)) = 0 -/ simp [z a (mem_range.1 ha)]
  rw [this]; /-> ⊢ (ipN F) (QA f k F) = (ipN F) F - ∑ a ∈ range 6, g1 F k (f a) (f a) -/ simp [QA, g1]
lemma cross (G : Op) (hj : j ≠ i) (hk : k ≠ i) (hjk : k ≠ j) {n f} {t t' b : ℕ → V2} (o : ∀ m, ∀ a < 6, ct (t m) (f a) = 0) (F F') :
    G.fN i (Ph n t b i k F') (Ph n t' b i j F) = G.fN i (Ph n t b i k F') (Ph n t' b i j (QA f k F)) := by
  have : Ph n t' b i j (QA f k F) = Ph n t' b i j F - ∑<6 a, Ph n t' b i j (R1 k (f a) (f a) F) := by
    ext x; simp [Ph_ap hj, QA, sub_mul, sum_mul]; /-> x : Cf  ⊢ ∑ x_1 ∈ range n, ∑ i_1 ∈ range 6, (ip2 (b x_1)) ((s2 hj x) (R1 k (f i_1) (f i_1) F)) * ↑(t' x_1) (x i, x j) = ∑ x_1 ∈ range 6, ∑ m ∈ range n, (ip2 (b m)) ((s2 hj x) (R1 k (f x_1) (f x_1) F)) * ↑(t' m) (x i, x j) -/ exact sum_comm
  rw [this, map_sub, map_sum, sum_eq_zero, sub_zero]; intro a ha
  --> a : ℕ;  ha : a ∈ range 6  ⊢ ((G.fN i) (Ph n t b i k F')) (Ph n t' b i j (R1 k (f a) (f a) F)) = 0
  refine G.orth hk _ _ (f a) (fun x => ∑<n m, (∫ z, ∫ y, (b m).1 (y, z) * ip (f a) (s1 k (u2 i j x y z) F)) * (t' m).1 (x i, x j)) (fun x => ?_) (fun x y => ?_) fun x => ?_
  --> x : Cf
  --> ⊢ ↑… x = (∑ m ∈ range n, (∫ (z : Space) (y : Space), ↑(b m) (y, z) * (ip (f a)) ((s1 k (u2 i j x y z)) F)) * ↑(t' m) (x i, x j)) * ↑(f a) (x k)
  · have e (y z) : u2 i j x y z k = x k := by simp [u2, hk, hjk]
    simp only [Ph_ap hj, ip2_def, s2_ap, R1, e, ← mul_assoc, integral_mul_const, sum_mul]; /-> ⊢ ∑ x_1 ∈ range n, (∫ (a_1 : Space) (a_2 : Space), ↑(b x_1) (a_2, a_1) * (ip (f a)) ((s1 k (u2 i j x a_2 a_1)) F)) * ↑(f a) (x k) * ↑(t' x_1) (x i, x j) = ∑ i_1 ∈ range n, (∫ (z : Space) (y : Space), ↑(b i_1) (y, z) * …) * ↑(t' i_1) (x i, x j) * ↑(f a) (x k) -/ srg
  --> x : Fin 8 → Space;  y : Space
  --> ⊢ ∑ m ∈ range n, (∫ (z : Space) (y_1 : Space), ↑(b m) (y_1, z) * (ip (f a)) ((s1 k (u2 i j (update x k y) y_1 z)) F)) * ↑(t' m) (update x k y i, update x k y j) = ∑ m ∈ range n, (∫ (z : Space) (y : Space), ↑(b m) (y, z) * (ip (f a)) ((s1 k (u2 i j x y z)) F)) * ↑(t' m) (x i, x j)
  · simp only [u2, update_comm hk, update_comm hjk, s1_up, update_of_ne hk.symm, update_of_ne hjk.symm]
  --> x : Cf  ⊢ (ip ((s1 k x) (Ph n t b i k F'))) (f a) = 0
  · simp [Ph, hk, s1_R2', ← ct_ip, o _ a (mem_range.1 ha)]
lemma cost (G : Op) (p : ∀ a, 0 ≤ G.f1 a a) {n f} {tA tV b : ℕ → V2} (o : ∀ m, ∀ a < 6, ct (tV m) (f a) = 0) {η lam : ℝ} (hη : 0 < η)
    (hl : ∀ u, η⁻¹ * G.f2 (∑<n m, ip2 (b m) u • tA m) (∑<n m, ip2 (b m) u • tA m) + G.f2 (∑<n m, ip2 (b m) u • tV m) (∑<n m, ip2 (b m) u • tV m) ≤ lam * ip2 u u) (i F) :
    G.fN i (∑ j ∈ univ.erase i, (Ph n tA b i j F + Ph n tV b i j F)) (∑ j ∈ univ.erase i, (Ph n tA b i j F + Ph n tV b i j F)) ≤
    ∑ j ∈ univ.erase i, (7 * G.fN i (Ph n tA b i j F) (Ph n tA b i j F) + (1 + 6 * η) * G.fN i (Ph n tV b i j F) (Ph n tV b i j F)
      + 2 * G.fN i (Ph n tA b i j F) (Ph n tV b i j F) + 6 * lam * ipN (QA f j F) (QA f j F)) := by
  have cs (a b : VN) (η : ℝ) (h : 0 < η) : 2 * G.fN i a b ≤ η * G.fN i a a + η⁻¹ * G.fN i b b := by
    have := G.fN_pos p i (η • a - b); simp [G.fN_comm i b a] at this
    --> this : η * ((G.fN i) a) b ≤ η * (η * ((G.fN i) a) a - ((G.fN i) a) b) + ((G.fN i) b) b
    field_simp; /-> ⊢ 2 * ((G.fN i) a) b * η ≤ η ^ 2 * ((G.fN i) a) a + ((G.fN i) b) b -/ linarith
  have l (j) (h : j ≠ i) (F) := (((L2.op h G (Ph n tA b i j F) (Ph n tA b i j F)).cm η⁻¹).add (L2.op h G (Ph n tV b i j F) (Ph n tV b i j F))).le ((L2.ip h F F).cm lam) fun x => by simp only [s2_Ph]; /-> j : Fin 8;  h : j ≠ i;  x : Cf  ⊢ η⁻¹ * (G.f2 (∑ m ∈ range n, (ip2 (b m)) ((s2 h x) F) • tA m)) (∑ m ∈ range n, (ip2 (b m)) ((s2 h x) F) • tA m) + (G.f2 (∑ m ∈ range n, (ip2 (b m)) ((s2 h x) F) • tV m)) (∑ m ∈ range n, (ip2 (b m)) ((s2 h x) F) • tV m) ≤ lam * (ip2 ((s2 h x) F)) ((s2 h x) F) -/ exact hl _
  --> l : ∀ (j : Fin 8), j ≠ i → ∀ (F : ↥VN), η⁻¹ * ((G.fN i) (Ph n tA b i j F)) (Ph n tA b i j F) + ((G.fN i) (Ph n tV b i j F)) (Ph n tV b i j F) ≤ lam * (ipN F) F
  let D j := G.fN i (Ph n tA b i j F) (Ph n tA b i j F) + η * G.fN i (Ph n tV b i j F) (Ph n tV b i j F) + lam * ipN (QA f j F) (QA f j F)
  let P j := Ph n tA b i j F + Ph n tV b i j F
  have key : ∀ j ∈ univ.erase i, ∀ k ∈ univ.erase i, G.fN i (P j) (P k) ≤ D j / 2 + D k / 2 + if j = k then G.fN i (P j) (P j) - D j else 0 := by
    intro j hj k hk; replace hj := ne_of_mem_erase hj; replace hk := ne_of_mem_erase hk
    --> j k : Fin 8;  hj : j ≠ i;  hk : k ≠ i
    split_ifs with e
    --> e : j = k  ⊢ ((G.fN i) (P j)) (P k) ≤ D j / 2 + D k / 2 + (((G.fN i) (P j)) (P j) - D j)
    · subst e; /-> hk : j ≠ i  ⊢ ((G.fN i) (P j)) (P j) ≤ D j / 2 + D j / 2 + (((G.fN i) (P j)) (P j) - D j) -/ linarith
    --> e : ¬j = k  ⊢ ((G.fN i) (P j)) (P k) ≤ D j / 2 + D k / 2 + 0
    have a := cs (Ph n tA b i j F) (Ph n tA b i k F) 1 one_pos
    --> a : 2 * ((G.fN i) (Ph n tA b i j F)) (Ph n tA b i k F) ≤ 1 * ((G.fN i) (Ph n tA b i j F)) (Ph n tA b i j F) + 1⁻¹ * ((G.fN i) (Ph n tA b i k F)) (Ph n tA b i k F)
    have b1 := cs (Ph n tV b i k F) (Ph n tA b i j (QA f k F)) η hη
    --> b1 : 2 * ((G.fN i) (Ph n tV b i k F)) (Ph n tA b i j (QA f k F)) ≤ η * ((G.fN i) (Ph n tV b i k F)) (Ph n tV b i k F) + η⁻¹ * ((G.fN i) (Ph n tA b i j (QA f k F))) (Ph n tA b i j (QA f k F))
    have b2 := cs (Ph n tV b i j F) (Ph n tA b i k (QA f j F)) η hη
    --> b2 : 2 * ((G.fN i) (Ph n tV b i j F)) (Ph n tA b i k (QA f j F)) ≤ η * ((G.fN i) (Ph n tV b i j F)) (Ph n tV b i j F) + η⁻¹ * ((G.fN i) (Ph n tA b i k (QA f j F))) (Ph n tA b i k (QA f j F))
    have c := cs (Ph n tV b i k (QA f j F)) (Ph n tV b i j (QA f k F)) 1 one_pos
    --> c : 2 * ((G.fN i) (Ph n tV b i k (QA f j F))) (Ph n tV b i j (QA f k F)) ≤ 1 * ((G.fN i) (Ph n tV b i k (QA f j F))) (Ph n tV b i k (QA f j F)) + 1⁻¹ * ((G.fN i) (Ph n tV b i j (QA f k F))) (Ph n tV b i j (QA f k F))
    rw [← cross G hj hk (Ne.symm e) o, G.fN_comm] at b1 c; rw [← cross G hk hj e o] at b2 c
    --> b1 : 2 * ((G.fN i) (Ph n tA b i j F)) (Ph n tV b i k F) ≤ …
    --> b2 : 2 * ((G.fN i) (Ph n tV b i j F)) (Ph n tA b i k F) ≤ …
    --> c : 2 * ((G.fN i) (Ph n tV b i j F)) (Ph n tV b i k F) ≤ …
    simp only [P, D, map_add, LinearMap.add_apply]
    linarith [l j hj (QA f k F), l k hk (QA f j F)]
  rw [LinearMap.map_sum₂]; simp only [map_sum]
  --> ⊢ ∑ x ∈ univ.erase i, ∑ x_1 ∈ univ.erase i, ((G.fN i) (Ph n tA b i x F + Ph n tV b i x F)) (Ph n tA b i x_1 F + Ph n tV b i x_1 F) ≤ …
  refine (sum_le_sum fun j hj => sum_le_sum (key j hj)).trans (le_of_eq ?_)
  --> ⊢ ∑ i_1 ∈ univ.erase i, ∑ i_2 ∈ univ.erase i, (D i_1 / 2 + D i_2 / 2 + if i_1 = i_2 then ((G.fN i) (P i_1)) (P i_1) - D i_1 else 0) = …
  have c : (univ.erase i).card = 7 := by simp
  generalize univ.erase i = s at c
  --> s : Finset (Fin 8);  c : #s = 7  ⊢ ∑ i_1 ∈ s, ∑ i_2 ∈ s, … = ∑ j ∈ s, …
  trans ∑ j ∈ s, (6 * D j + G.fN i (P j) (P j))
  --> ⊢ … = ∑ j ∈ s, (6 * D j + ((G.fN i) (P j)) (P j))
  · simp only [sum_add_distrib, sum_ite_eq, sum_const, c, sum_ite_mem, inter_self, sum_sub_distrib, nsmul_eq_mul, ← mul_sum, ← sum_div]; /-> ⊢ ↑7 * ((∑ i ∈ s, D i) / 2) + ↑7 * ((∑ i ∈ s, D i) / 2) + (∑ x ∈ s, ((G.fN i) (P x)) (P x) - ∑ i ∈ s, D i) = 6 * ∑ i ∈ s, D i + ∑ x ∈ s, ((G.fN i) (P x)) (P x) -/ ring
  --> ⊢ ∑ j ∈ s, (6 * D j + ((G.fN i) (P j)) (P j)) = …
  · refine sum_congr rfl fun j _ => ?_
    --> j : Fin 8;  x✝ : j ∈ s  ⊢ 6 * D j + ((G.fN i) (P j)) (P j) = … + …
    simp only [P, D, map_add, LinearMap.add_apply, G.fN_comm i (Ph n tV b i j F) (Ph n tA b i j F)]; /-> ⊢ 6 * (… + η * … + lam * (ipN (QA f j F)) (QA f j F)) + (((G.fN i) (Ph n tA b i j F)) (Ph n tA b i j F) + … + (((G.fN i) (Ph n tA b i j F)) (Ph n tV b i j F) + ((G.fN i) (Ph n tV b i j F)) (Ph n tV b i j F))) = 7 * ((G.fN i) (Ph n tA b i j F)) (Ph n tA b i j F) + (1 + 6 * η) * ((G.fN i) (Ph n tV b i j F)) (Ph n tV b i j F) + 2 * ((G.fN i) (Ph n tA b i j F)) (Ph n tV b i j F) + … -/ ring
lemma sum_er (F : Fin 8 → Fin 8 → ℝ) : ∑ i, ∑ j ∈ univ.erase i, F i j = ∑ i, ∑ j ∈ univ.erase i, F j i := by
  simp only [sum_erase_eq_sub (mem_univ _), sum_sub_distrib]; rw [sum_comm]
def vn (y : Space) : ℝ := -(nuclei.map fun n => n.1 / ‖y - n.2‖).sum
lemma vn_w : Weight vn := by unfold vn; simp only [nuclei, List.map, List.sum_cons, List.sum_nil]; /-> ⊢ Weight fun y => -(12 / ‖y - !₂[0, 0, -0.32]‖ + (3 / ‖y - !₂[0, 0, 1.28]‖ + 0)) -/ fun_prop
lemma nucrep : nuclearRepulsion nuclei = 22.5 := by
  simp only [nuclearRepulsion, nuclei, List.map, List.sum_cons, List.sum_nil, EuclideanSpace.norm_eq, Fin.sum_univ_three]
  --> ⊢ 12 * 3 / √(‖(!₂[0, 0, -0.32] - !₂[0, 0, 1.28]).ofLp 0‖ ^ 2 + ‖(!₂[0, 0, -0.32] - !₂[0, 0, 1.28]).ofLp 1‖ ^ 2 + ‖(!₂[0, 0, -0.32] - !₂[0, 0, 1.28]).ofLp 2‖ ^ 2) + 0 + (0 + 0) = 22.5
  simp [Real.sqrt_sq_eq_abs]; /-> ⊢ 12 * 3 / |-0.32 - 1.28| = 22.5 -/ norm_num
lemma sum_io (F : Fin 8 → Fin 8 → ℝ) (h : ∀ i j, F i j = F j i) : ∑ i, ∑ j ∈ Iio i, F i j = (∑ i, ∑ j ∈ univ.erase i, F i j) / 2 := by
  have e (i : Fin 8) : univ.erase i = Iio i ∪ Ioi i := by ext; simp only [mem_erase, mem_univ, mem_union, mem_Iio, mem_Ioi, and_true]; omega
  have : ∑ i, ∑ j ∈ Ioi i, F i j = ∑ i, ∑ j ∈ Iio i, F i j := by
    rw [sum_comm' (t' := univ) (s' := Iio) (by simp)]; simp [h]
  simp only [e, sum_union (disjoint_Ioi_Iio _).symm, sum_add_distrib, this]; ring
lemma en_split {ψ : Cf → ℝ} (h : Test ψ) : (molecule 8 4 nuclei).energy ψ = ∑ i, ((∫ x, gradSqOf i ψ x) / 2 + ∫ x, vn (x i) * ψ x ^ 2) +
    (∑ i, ∑ j ∈ Iio i, ∫ x, 1 / ‖x i - x j‖ * ψ x ^ 2) + 22.5 * ∫ x, ψ x ^ 2 := by
  rw [energy_eq (regular_molecule ..).weight h.trial]
  --> ⊢ ∑ i, (∫ (x : Config 8), gradSqOf i ψ x) / (2 * (molecule 8 4 nuclei).mass i) + ∫ (x : Fin 8 → Space), (molecule 8 4 nuclei).potential x * ψ x ^ 2 = …
  have e (x : Cf) : (molecule 8 4 nuclei).potential x = ∑ i, vn (x i) + ∑ i, ∑ j ∈ Iio i, 1 / ‖x i - x j‖ + 22.5 := by
    simp only [molecule, coulomb, nucrep, vn, sum_sub_distrib, sum_neg_distrib]; /-> ⊢ ∑ x_1, ∑ j < x_1, 1 / ‖x x_1 - x j‖ - ∑ x_1, (List.map (fun n => n.1 / ‖x x_1 - n.2‖) nuclei).sum + 22.5 = -∑ x_1, (List.map (fun n => n.1 / ‖x x_1 - n.2‖) nuclei).sum + ∑ x_1, ∑ j < x_1, 1 / ‖x x_1 - x j‖ + 22.5 -/ ring
  have := vn_w
  --> this : Weight vn
  simp (disch := fun_prop) only [e, add_mul, sum_mul, integral_add, integral_finsetSum, integral_const_mul, sum_add_distrib]
  --> ⊢ … + (((∑ i, ∫ (a : Fin 8 → Space), vn (a i) * ψ a ^ 2) + ∑ x, ∑ i < x, ∫ (a : Fin 8 → Space), 1 / ‖a x - a i‖ * ψ a ^ 2) + 22.5 * ∫ (a : Fin 8 → Space), ψ a ^ 2) = ((∑ x, (∫ (x_1 : Config 8), gradSqOf x ψ x_1) / 2 + ∑ x, ∫ (x_1 : Cf), vn (x_1 x) * ψ x_1 ^ 2) + …) + 22.5 * ∫ (x : Cf), ψ x ^ 2
  simp only [molecule, mul_one]; /-> ⊢ … + (((∑ i, ∫ (a : Fin 8 → Space), vn (a i) * ψ a ^ 2) + ∑ x, ∑ i < x, ∫ (a : Fin 8 → Space), 1 / ‖a x - a i‖ * ψ a ^ 2) + 22.5 * ∫ (a : Fin 8 → Space), ψ a ^ 2) = ((∑ x, (∫ (x_1 : Config 8), gradSqOf x ψ x_1) / 2 + …) + …) + 22.5 * ∫ (x : Cf), ψ x ^ 2 -/ ring
def g2 (F : VN) (i j : Fin 8) (a b : V2) : ℝ := if h : j ≠ i then ipN F (R2 h a b F) else 0
theorem nbody (G : Op) (p : ∀ a, 0 ≤ G.f1 a a) {n np nq : ℕ} {f} (onn : ON 6 f) {tA tV tt b e cg : ℕ → V2} (o : ∀ m, ∀ a < 6, ct (tV m) (f a) = 0) {η lam μ δ : ℝ} (hη : 0 < η)
    (hl : ∀ u, η⁻¹ * G.f2 (∑<n m, ip2 (b m) u • tA m) (∑<n m, ip2 (b m) u • tA m) + G.f2 (∑<n m, ip2 (b m) u • tV m) (∑<n m, ip2 (b m) u • tV m) ≤ lam * ip2 u u)
    (Q : V1 →ₗ[ℝ] V1) (hQ : ∀ m y, sl y (tt m) = Q (sl y (tA m + tV m))) (M W : ℕ → ℕ → ℝ)
    (ob : ∀ u φ : V1, Test u.1 → μ * ip u u + quad np M (fun p => ip (f p) u) - 2 * ip u (Q φ) - G.f1 φ φ ≤ form₁ vn u.1 u.1)
    (K : Ker) (hK : ∀ y z, y ≠ z → 0 < K.1 (y, z) ∧ 1 ≤ (1 / ‖y - z‖ + δ) * K.1 (y, z))
    (C : V2 → ℝ) (hC : ∀ u, C u = 2 * ip2 u (∑<n m, ip2 (b m) u • tt m) + (7 * G.f2 (∑<n m, ip2 (b m) u • tA m) (∑<n m, ip2 (b m) u • tA m) + (1 + 6 * η) * G.f2 (∑<n m, ip2 (b m) u • tV m) (∑<n m, ip2 (b m) u • tV m) + 2 * G.f2 (∑<n m, ip2 (b m) u • tA m) (∑<n m, ip2 (b m) u • tV m)))
    (tb : ∀ u, quad nq W (fun p => ip2 (e p) u) + C u + C (sw u) + k2 K (∑<nq p, ip2 (e p) u • cg p) (∑<nq p, ip2 (e p) u • cg p) ≤ 2 * ip2 u (∑<nq p, ip2 (e p) u • cg p))
    (F : VN) (hF : Test F.1) (nF : ∫ x, F.1 x ^ 2 = 1) :
    22.5 + 8 * (μ - 42 * lam) - 28 * δ + ∑<np p, ∑<np q, M p q * (∑ i, g1 F i (f p) (f q)) + 42 * lam * (∑<6 a, ∑ i, g1 F i (f a) (f a))
      + (∑<nq p, ∑<nq q, W p q * ∑ i, ∑ j ∈ univ.erase i, g2 F i j (e p) (e q)) / 2 ≤ (molecule 8 4 nuclei).energy F.1 := by
  have n1 : ipN F F = 1 := by simpa [ipN_def, sq] using nF
  let c i j := 2 * ipN F (Ph n tt b i j F) + (7 * G.fN i (Ph n tA b i j F) (Ph n tA b i j F) + (1 + 6 * η) * G.fN i (Ph n tV b i j F) (Ph n tV b i j F) + 2 * G.fN i (Ph n tA b i j F) (Ph n tV b i j F))
  have Lc {i j} (h : j ≠ i) : L2 h (fun x => C (s2 h x F)) (c i j) := by
    simp only [hC, ← s2_Ph]
    --> ⊢ L2 h (fun x => 2 * (ip2 ((s2 h x) F)) ((s2 h x) (Ph n tt b i j F)) + (7 * (G.f2 ((s2 h x) (Ph n tA b i j F))) ((s2 h x) (Ph n tA b i j F)) + (1 + 6 * η) * (G.f2 ((s2 h x) (Ph n tV b i j F))) ((s2 h x) (Ph n tV b i j F)) + 2 * (G.f2 ((s2 h x) (Ph n tA b i j F))) ((s2 h x) (Ph n tV b i j F)))) (c i j)
    exact ((L2.ip ..).cm _).add ((((L2.op ..).cm _).add ((L2.op ..).cm _)).add ((L2.op ..).cm _))
  have wv := vn_w
  --> wv : Weight vn
  have one (i) : μ + ∑<np p, ∑<np q, M p q * g1 F i (f p) (f q) - ∑ j ∈ univ.erase i, c i j - ∑ j ∈ univ.erase i, 6 * lam * ipN (QA f j F) (QA f j F) ≤ (∫ x, gradSqOf i F.1 x) / 2 + ∫ x, vn (x i) * F.1 x ^ 2 := by
    have co := cost G p o hη hl i F
    --> co : ((G.fN i) (∑ j ∈ univ.erase i, (Ph n tA b i j F + Ph n tV b i j F))) (∑ j ∈ univ.erase i, (Ph n tA b i j F + Ph n tV b i j F)) ≤ ∑ j ∈ univ.erase i, (7 * ((G.fN i) (Ph n tA b i j F)) (Ph n tA b i j F) + (1 + 6 * η) * ((G.fN i) (Ph n tV b i j F)) (Ph n tV b i j F) + 2 * ((G.fN i) (Ph n tA b i j F)) (Ph n tV b i j F) + 6 * lam * (ipN (QA f j F)) (QA f j F))
    set φ := ∑ j ∈ univ.erase i, (Ph n tA b i j F + Ph n tV b i j F) with hφ
    obtain ⟨H, hH⟩ : ∃ H : VN, H = μ • F + ∑<np p, ∑<np q, M p q • R1 i (f p) (f q) F - (2:ℝ) • ∑ j ∈ univ.erase i, Ph n tt b i j F := ⟨_, rfl⟩
    have d1 := (dm F).mulb (dm H).bN
    --> d1 : Dm (wS ∅) fun x => ↑F x * ↑H x
    have := sl_le (G := fun x => gradSqOf i F.1 x / 2 + vn (x i) * F.1 x ^ 2) i (d1.sub (G.dN i φ φ)).iN (by fun_prop) fun x => by
      --> x : Fin 8 → Space
      --> ⊢ ∫ (y : Space), ↑F (update x i y) * ↑H (update x i y) - ↑φ (update x i y) * G.ap (↑((s1 i (update x i y)) φ)) (update x i y i) ≤ ∫ (y : Space), gradSqOf i (↑F) (update x i y) / 2 + vn (update x i y i) * ↑F (update x i y) ^ 2
      have T : Test (s1 i x F).1 := by have := (Slice.one i).test hF x; simp only [Slice.one_put] at this; /-> this : Test fun y => ↑F (update x i y) -/ exact this
      have q : Q (s1 i x φ) = s1 i x (∑ j ∈ univ.erase i, Ph n tt b i j F) := by
        simp only [hφ, map_sum]; refine sum_congr rfl fun j hj => ?_
        --> j : Fin 8;  hj : j ∈ univ.erase i
        --> ⊢ Q ((s1 i x) (Ph n tA b i j F + Ph n tV b i j F)) = (s1 i x) (Ph n tt b i j F)
        simp [Ph, ne_of_mem_erase hj, s1_R2, hQ, sum_add_distrib]
      convert ob _ (s1 i x φ) T using 1
      --> ⊢ … = (μ * (ip ((s1 i x) F)) ((s1 i x) F) + quad np M fun p => (ip (f p)) ((s1 i x) F)) - 2 * (ip ((s1 i x) F)) (Q ((s1 i x) φ)) - (G.f1 ((s1 i x) φ)) ((s1 i x) φ)
      · rw [integral_sub (by exact (dm (s1 i x ⟨_, d1⟩)).i1) (by exact (dm (s1 i x ⟨_, G.dN i φ φ⟩)).i1), G.sN, q]
        --> ⊢ (∫ (a : Space), ↑F (update x i a) * ↑H (update x i a)) - (G.f1 ((s1 i x) φ)) ((s1 i x) φ) = … - 2 * (ip ((s1 i x) F)) ((s1 i x) (∑ j ∈ univ.erase i, Ph n tt b i j F)) - (G.f1 ((s1 i x) φ)) ((s1 i x) φ)
        simp only [← s1_ap, ← ip_def]; simp only [hH, map_sub, map_add, map_smul, map_sum, s1_R1, smul_eq_mul, quad, ip_comm (f _)]
        congr 3; /-> ⊢ ∑ x_1 ∈ range np, ∑ x_2 ∈ range np, M x_1 x_2 * ((ip ((s1 i x) F)) (f x_2) * (ip ((s1 i x) F)) (f x_1)) = ∑ x_1 ∈ range np, ∑ x_2 ∈ range np, (ip ((s1 i x) F)) (f x_1) * M x_1 x_2 * (ip ((s1 i x) F)) (f x_2) -/ srg
      --> ⊢ … = form₁ vn ↑((s1 i x) F) ↑((s1 i x) F)
      · unfold form₁; congr 1; ext y
        --> y : Space
        --> ⊢ … = ∑ k, pd (unit k) (↑((s1 i x) F)) y * pd (unit k) (↑((s1 i x) F)) y / 2 + vn y * (↑((s1 i x) F) y * ↑((s1 i x) F) y)
        have := fun k => (Slice.one i).pd_put (hF.smooth.differentiable (by simp)) x (unit k) y
        --> this : ∀ (k : Fin 3), pd (unit k) (fun y => ↑F ((Slice.one i).put x y)) y = pd ((Slice.one i).embed (unit k)) (↑F) ((Slice.one i).put x y)
        simp only [Slice.one_put, Slice.one_embed] at this
        --> this : ∀ (k : Fin 3), pd (unit k) (fun y => ↑F (update x i y)) y = pd (unitOf i k) (↑F) (update x i y)
        simp only [show (s1 i x F).1 = fun y => F.1 (update x i y) from rfl, this, gradSqOf, sq, sum_div, update_self, unitOf]
    --> this : ∫ (x : Cf), ↑F x * ↑H x - ↑φ x * G.ap (↑((s1 i x) φ)) (x i) ≤ ∫ (x : Cf), gradSqOf i (↑F) x / 2 + vn (x i) * ↑F x ^ 2
    rw [integral_sub d1.iN (G.dN i φ φ).iN, integral_add (by fun_prop) (by fun_prop), integral_div, ← ipN_def] at this
    --> this : (ipN F) H - ∫ (a : Cf), ↑φ a * G.ap (↑((s1 i a) φ)) (a i) ≤ (∫ (a : Cf), gradSqOf i (↑F) a) / 2 + ∫ (a : Cf), vn (a i) * ↑F a ^ 2
    change _ - G.fN i φ φ ≤ _ at this
    --> this : (ipN F) H - ((G.fN i) φ) φ ≤ (∫ (a : Cf), gradSqOf i (↑F) a) / 2 + ∫ (a : Cf), vn (a i) * ↑F a ^ 2
    simp only [hH, map_sub (ipN F), map_add (ipN F), map_smul (ipN F), map_sum (ipN F), smul_eq_mul, n1] at this
    --> this : μ * 1 + ∑ x ∈ range np, ∑ x_1 ∈ range np, M x x_1 * (ipN F) (R1 i (f x) (f x_1) F) - 2 * ∑ x ∈ univ.erase i, (ipN F) (Ph n tt b i x F) - ((G.fN i) φ) φ ≤ …
    simp only [c, g1, sum_add_distrib, ← mul_sum] at co ⊢; /-> co : ((G.fN i) φ) φ ≤ 7 * ∑ i_1 ∈ univ.erase i, ((G.fN i) (Ph n tA b i i_1 F)) (Ph n tA b i i_1 F) + (1 + 6 * η) * ∑ i_1 ∈ univ.erase i, ((G.fN i) (Ph n tV b i i_1 F)) (Ph n tV b i i_1 F) + 2 * ∑ i_1 ∈ univ.erase i, ((G.fN i) (Ph n tA b i i_1 F)) (Ph n tV b i i_1 F) + 6 * lam * ∑ i ∈ univ.erase i, (ipN (QA f i F)) (QA f i F)  ⊢ (long) -/ linarith
  have two (i j) (hj : j ∈ univ.erase i) : ∑<nq p, ∑<nq q, W p q * g2 F i j (e p) (e q) + c i j + c j i ≤ (∫ x, 1 / ‖x i - x j‖ * F.1 x ^ 2) + δ := by
    have h := ne_of_mem_erase hj
    --> h : j ≠ i
    have L' : L2 h (fun x => C (sw (s2 h x F))) (c j i) := by
      obtain ⟨H, a, b⟩ := Lc h.symm
      --> hl : ∀ (u : ↥V2), η⁻¹ * (G.f2 (∑ m ∈ range n, (ip2 (b✝ m)) u • tA m)) (∑ m ∈ range n, (ip2 (b✝ m)) u • tA m) + (G.f2 (∑ m ∈ range n, (ip2 (b✝ m)) u • tV m)) (∑ m ∈ range n, (ip2 (b✝ m)) u • tV m) ≤ lam * (ip2 u) u
      --> hC : ∀ (u : ↥V2), C u = 2 * (ip2 u) (∑ m ∈ range n, (ip2 (b✝ m)) u • tt m) + (7 * (G.f2 (∑ m ∈ range n, (ip2 (b✝ m)) u • tA m)) (∑ m ∈ range n, (ip2 (b✝ m)) u • tA m) + (1 + 6 * η) * (G.f2 (∑ m ∈ range n, (ip2 (b✝ m)) u • tV m)) (∑ m ∈ range n, (ip2 (b✝ m)) u • tV m) + 2 * (G.f2 (∑ m ∈ range n, (ip2 (b✝ m)) u • tA m)) (∑ m ∈ range n, (ip2 (b✝ m)) u • tV m))
      --> H : ↥VN;  a : c j i = ∫ (x : Cf), ↑H x
      --> b : ∀ (x : Cf), (fun x => C ((s2 ⋯ x) F)) x = ∫ (p : Space × Space), ↑((s2 ⋯ x) H) p
      refine ⟨H, a, fun x => ?_⟩
      --> x : Cf  ⊢ (fun x => C (sw ((s2 h x) F))) x = ∫ (p : Space × Space), ↑((s2 h x) H) p
      have := b x; simp only [s2_sw h] at this; /-> this : C (sw ((s2 h x) F)) = ∫ (p : Space × Space), ↑(sw ((s2 h x) H)) p -/ exact this.trans (integral_prod_swap (s2 h x H).1)
    have := ((((L2.sum nq fun p => L2.sum nq fun q => (L2.ip h F (R2 h (e p) (e q) F)).cm (W p q)).add (Lc h)).add L').add (L2.ker h K (Ph nq cg e i j F) (Ph nq cg e i j F))).le ((L2.ip h F (Ph nq cg e i j F)).cm 2) fun x => by
      --> x : Cf
      --> ⊢ ∑ k ∈ range nq, ∑ k_1 ∈ range nq, W k k_1 * (ip2 ((s2 h x) F)) ((s2 h x) (R2 h (e k) (e k_1) F)) + C ((s2 h x) F) + C (sw ((s2 h x) F)) + ((k2 K) ((s2 h x) (Ph nq cg e i j F))) ((s2 h x) (Ph nq cg e i j F)) ≤ 2 * (ip2 ((s2 h x) F)) ((s2 h x) (Ph nq cg e i j F))
      simp only [s2_Ph]; refine le_trans (le_of_eq ?_) (tb (s2 h x F)); congr 3
      --> ⊢ … = quad nq W fun p => (ip2 (e p)) ((s2 h x) F)
      simp only [quad, s2_R2, map_smul, smul_eq_mul, k2_comm kone (e _)]; /-> ⊢ ∑ x_1 ∈ range nq, ∑ x_2 ∈ range nq, W x_1 x_2 * (((k2 kone) ((s2 h x) F)) (e x_2) * (ip2 ((s2 h x) F)) (e x_1)) = ∑ x_1 ∈ range nq, ∑ x_2 ∈ range nq, ((k2 kone) ((s2 h x) F)) (e x_1) * W x_1 x_2 * ((k2 kone) ((s2 h x) F)) (e x_2) -/ srg
    --> this : ∑ k ∈ range nq, ∑ k_1 ∈ range nq, W k k_1 * (ipN F) (R2 h (e k) (e k_1) F) + c i j + c j i + ∫ (x : Cf), ↑K (x i, x j) * (↑(Ph nq cg e i j F) x * ↑(Ph nq cg e i j F) x) ≤ 2 * (ipN F) (Ph nq cg e i j F)
    generalize Ph nq cg e i j F = H at this
    --> H : ↥VN;  this : … + ∫ (x : Cf), ↑K (x i, x j) * (↑H x * ↑H x) ≤ 2 * (ipN F) H
    have i1 := (((dm F).mulb (dm H).bN).cm 2).iN
    --> i1 : Integrable (fun x => 2 * (↑F x * ↑H x)) volume
    have i2 := (((dm H).mulb (dm H).bN).bmul ((dm K).comp (T := fun x : Cf => (x i, x j)) (by fun_prop))).iN
    --> i2 : Integrable (fun x => ↑K (x i, x j) * (↑H x * ↑H x)) volume
    have z : ∫ x : Cf, (2 * (F.1 x * H.1 x) - K.1 (x i, x j) * (H.1 x * H.1 x)) ≤ ∫ x, (1 / ‖x i - x j‖ * F.1 x ^ 2 + δ * F.1 x ^ 2) := by
      refine integral_mono_ae (i1.sub i2) (by fun_prop) (ae_distinct.mono fun x hx => ?_)
      --> x : Config 8;  hx : ∀ (i j : Fin 8), i ≠ j → x i ≠ x j  ⊢ (fun x => …) x ≤ (fun x => …) x
      obtain ⟨a, b⟩ := hK _ _ (hx i j h.symm)
      --> hl : ∀ (u : ↥V2), η⁻¹ * (G.f2 (∑ m ∈ range n, (ip2 (b✝ m)) u • tA m)) (∑ m ∈ range n, (ip2 (b✝ m)) u • tA m) + (G.f2 (∑ m ∈ range n, (ip2 (b✝ m)) u • tV m)) (∑ m ∈ range n, (ip2 (b✝ m)) u • tV m) ≤ lam * (ip2 u) u
      --> hC : ∀ (u : ↥V2), C u = 2 * (ip2 u) (∑ m ∈ range n, (ip2 (b✝ m)) u • tt m) + (7 * (G.f2 (∑ m ∈ range n, (ip2 (b✝ m)) u • tA m)) (∑ m ∈ range n, (ip2 (b✝ m)) u • tA m) + (1 + 6 * η) * (G.f2 (∑ m ∈ range n, (ip2 (b✝ m)) u • tV m)) (∑ m ∈ range n, (ip2 (b✝ m)) u • tV m) + 2 * (G.f2 (∑ m ∈ range n, (ip2 (b✝ m)) u • tA m)) (∑ m ∈ range n, (ip2 (b✝ m)) u • tV m))
      --> a : 0 < ↑K (x i, x j);  b : 1 ≤ (1 / ‖x i - x j‖ + δ) * ↑K (x i, x j)
      refine le_of_mul_le_mul_left ?_ a
      --> ⊢ ↑K (x i, x j) * … ≤ ↑K (x i, x j) * …
      beta_reduce
      --> ⊢ ↑K (x i, x j) * (2 * (↑F x * ↑H x) - ↑K (x i, x j) * (↑H x * ↑H x)) ≤ ↑K (x i, x j) * (1 / ‖x i - x j‖ * ↑F x ^ 2 + δ * ↑F x ^ 2)
      linarith [sq_nonneg (F.1 x - K.1 (x i, x j) * H.1 x), mul_le_mul_of_nonneg_right b (sq_nonneg (F.1 x))]
    rw [integral_sub i1 i2, integral_add (by fun_prop) (by fun_prop), integral_const_mul, integral_const_mul, nF, ← ipN_def] at z
    --> z : 2 * (ipN F) H - ∫ (a : Cf), ↑K (a i, a j) * (↑H a * ↑H a) ≤ (∫ (a : Cf), 1 / ‖a i - a j‖ * ↑F a ^ 2) + δ * 1
    simp only [g2, dif_pos h]; /-> ⊢ ∑ x ∈ range nq, ∑ x_1 ∈ range nq, W x x_1 * (ipN F) (R2 h (e x) (e x_1) F) + c i j + c j i ≤ … -/ linarith
  have A := sum_le_sum fun i (_ : i ∈ univ) => one i
  --> A : ∑ i, (μ + ∑ p ∈ range np, ∑ q ∈ range np, M p q * g1 F i (f p) (f q) - ∑ j ∈ univ.erase i, c i j - ∑ j ∈ univ.erase i, 6 * lam * (ipN (QA f j F)) (QA f j F)) ≤ ∑ i, ((∫ (x : Config 8), gradSqOf i (↑F) x) / 2 + ∫ (x : Cf), vn (x i) * ↑F x ^ 2)
  have B := sum_le_sum fun i (_ : i ∈ univ) => sum_le_sum (two i)
  --> B : ∑ i, ∑ i_1 ∈ univ.erase i, (∑ p ∈ range nq, ∑ q ∈ range nq, W p q * g2 F i i_1 (e p) (e q) + c i i_1 + c i_1 i) ≤ ∑ i, ∑ i_1 ∈ univ.erase i, ((∫ (x : Cf), 1 / ‖x i - x i_1‖ * ↑F x ^ 2) + δ)
  rw [en_split hF, nF, sum_io _ fun i j => by simp only [norm_sub_rev]]
  --> ⊢ … ≤ ∑ i, ((∫ (x : Config 8), gradSqOf i (↑F) x) / 2 + ∫ (x : Cf), vn (x i) * ↑F x ^ 2) + (∑ i, ∑ j ∈ univ.erase i, ∫ (x : Cf), 1 / ‖x i - x j‖ * ↑F x ^ 2) / 2 + 22.5 * 1
  clear_value c
  simp only [sum_add_distrib, sum_sub_distrib] at A B ⊢
  --> A : ∑ x, μ + ∑ x, ∑ p ∈ range np, ∑ q ∈ range np, M p q * g1 F x (f p) (f q) - ∑ x, ∑ j ∈ univ.erase x, c x j - ∑ x, ∑ j ∈ univ.erase x, … ≤ ∑ x, (∫ (x_1 : Config 8), gradSqOf x (↑F) x_1) / 2 + ∑ x, ∫ (x_1 : Cf), vn (x_1 x) * ↑F x_1 ^ 2
  --> B : ∑ x, ∑ x_1 ∈ univ.erase x, ∑ p ∈ range nq, ∑ q ∈ range nq, W p q * g2 F x x_1 (e p) (e q) + ∑ x, ∑ x_1 ∈ univ.erase x, c x x_1 + ∑ x, ∑ x_1 ∈ univ.erase x, c x_1 x ≤ (∑ x, ∑ x_1 ∈ univ.erase x, ∫ (x_2 : Cf), 1 / ‖x_2 x - x_2 x_1‖ * ↑F x_2 ^ 2) + ∑ x, ∑ x ∈ univ.erase x, δ
  --> ⊢ … ≤ (∑ x, (∫ (x_1 : Config 8), gradSqOf x (↑F) x_1) / 2 + ∑ x, ∫ (x_1 : Cf), vn (x_1 x) * ↑F x_1 ^ 2) + … + 22.5 * 1
  rw [sum_er fun i j => c j i] at B
  --> B : … + ∑ i, ∑ j ∈ univ.erase i, c i j ≤ …
  rw [sum_er fun i j => 6 * lam * ipN (QA f j F) (QA f j F)] at A
  --> A : … - ∑ i, ∑ j ∈ univ.erase i, 6 * lam * (ipN (QA f i F)) (QA f i F) ≤ …
  have e1 : ∑ i, ∑<np p, ∑<np q, M p q * g1 F i (f p) (f q) = ∑<np p, ∑<np q, M p q * (∑ i, g1 F i (f p) (f q)) := by exp_sum; /-> ⊢ … = ∑ x ∈ range np, ∑ x_1 ∈ range np, ∑ i, M x x_1 * g1 F i (f x) (f x_1) -/ prm [2,0,1]
  have e2 : ∑ i, ∑ j ∈ univ.erase i, ∑<nq p, ∑<nq q, W p q * g2 F i j (e p) (e q) = ∑<nq p, ∑<nq q, W p q * ∑ i, ∑ j ∈ univ.erase i, g2 F i j (e p) (e q) := by exp_sum; /-> ⊢ … = ∑ x ∈ range nq, ∑ x_1 ∈ range nq, ∑ x_2, ∑ i ∈ univ.erase x_2, W x x_1 * g2 F x_2 i (e x) (e x_1) -/ prm [2,3,0,1]
  rw [e1] at A; rw [e2] at B; rw [sum_comm (s := range 6)]
  --> A : ∑ x, μ + ∑ p ∈ range np, ∑ q ∈ range np, M p q * ∑ i, g1 F i (f p) (f q) - ∑ x, ∑ j ∈ univ.erase x, c x j - … ≤ …
  --> B : ∑ p ∈ range nq, ∑ q ∈ range nq, W p q * ∑ i, ∑ j ∈ univ.erase i, g2 F i j (e p) (e q) + ∑ x, ∑ x_1 ∈ univ.erase x, c x x_1 + ∑ i, ∑ j ∈ univ.erase i, c i j ≤ …
  --> ⊢ … + 42 * lam * ∑ y, ∑ x ∈ range 6, g1 F y (f x) (f x) + … ≤ …
  simp only [QA_norm onn, n1, sum_const, card_erase_of_mem (mem_univ _), card_univ, Fintype.card_fin, nsmul_eq_mul, ← mul_sum, sum_sub_distrib] at A B
  --> A : ↑8 * μ + … - ∑ x, ∑ j ∈ univ.erase x, c x j - ↑(8 - 1) * (6 * lam * (↑8 * 1 - ∑ x, ∑ a ∈ range 6, g1 F x (f a) (f a))) ≤ …
  --> B : … + ∑ x, ∑ x_1 ∈ univ.erase x, c x x_1 ≤ … + ↑8 * (↑(8 - 1) * δ)
  push_cast at A B; /-> A : 8 * μ + … - ∑ x, ∑ j ∈ univ.erase x, c x j - 7 * (6 * lam * (8 * 1 - …)) ≤ …;  B : … ≤ … + 8 * (7 * δ) -/ linarith
end Z
end
end

-- Module Up
def Up.Facts : Prop :=
  (∀ «d» : ℕ, «d» < Numerics.«nDet» → ((∀ «i» : ℕ, «i» < (8 : ℕ) → (((Numerics.«dt» «d» «i») < ((2 : ℕ) * Numerics.«nC»)) ∧ (∀ «j» : ℕ, «j» < «i» → ((Numerics.«dt» «d» «j») ≠ (Numerics.«dt» «d» «i»))))) ∧ (((∑ «i» ∈ Finset.range (8 : ℕ), (if (((Numerics.«dt» «d» «i») % (2 : ℕ)) = (0 : ℕ)) then (1 : ℕ) else (0 : ℕ))) = (4 : ℕ)) ∧ ((∑ «i» ∈ Finset.range (8 : ℕ), (if (((Numerics.«dt» «d» «i») % (2 : ℕ)) = (1 : ℕ)) then (1 : ℕ) else (0 : ℕ))) = (4 : ℕ))))) ∧
  (((Numerics.«ciE» (Numerics.«Eup»))) < (0 : ℝ)) ∧
  True
section
open Finset Real QM Function Numerics QM.CI
noncomputable section
namespace Z
def dA (d : ℕ) : Finset ℕ := (range 8).image (dt d)
structure Gd (d : ℕ) : Prop where
  inj : Set.InjOn (dt d) (range 8)
  sub : dA d ⊆ range (2 * nC)
variable {d e : ℕ}
lemma Gd.card (g : Gd d) : (dA d).card = 8 := by rw [dA, card_image_of_injOn g.inj, card_range]
lemma dA_mem {i} (h : i < 8) : dt d i ∈ dA d := mem_image_of_mem _ (mem_range.2 h)
lemma Gd.mm (g : Gd d) (p) : mm d p = if p ∈ dA d then 1 else 0 := by
  rw [← sum_ite_eq' (dA d) p fun _ => 1, dA, sum_image g.inj]; /-> ⊢ Numerics.mm d p = ∑ x ∈ range 8, if dt d x = p then 1 else 0 -/ rfl
lemma cnt_eq (g : Gd d) (h : Gd e) (p r q s) : cnt d e p r q s = (((dA d).erase p).erase r ∩ ((dA e).erase q).erase s).card := by
  trans ((dA d).filter fun x => ¬(x = p ∨ x = r ∨ x = q ∨ x = s) ∧ x ∈ dA e).card
  --> ⊢ cnt d e p r q s = #({x ∈ dA d | ¬(x = p ∨ x = r ∨ x = q ∨ x = s) ∧ x ∈ dA e})
  · rw [card_filter]; nth_rw 1 [dA]; rw [sum_image g.inj]; refine sc fun t _ => ?_; rw [h.mm]; /-> t : ℕ;  x✝ : t < 8  ⊢ (if dt d t = p ∨ dt d t = r ∨ dt d t = q ∨ dt d t = s then 0 else if dt d t ∈ dA e then 1 else 0) = if ¬(dt d t = p ∨ dt d t = r ∨ dt d t = q ∨ dt d t = s) ∧ dt d t ∈ dA e then 1 else 0 -/ grind
  --> ⊢ #({x ∈ dA d | ¬(x = p ∨ x = r ∨ x = q ∨ x = s) ∧ x ∈ dA e}) = …
  · congr 1; ext; simp; /-> ⊢ a✝ ∈ dA d ∧ (¬a✝ = p ∧ ¬a✝ = r ∧ ¬a✝ = q ∧ ¬a✝ = s) ∧ a✝ ∈ dA e ↔ ¬a✝ = r ∧ ¬a✝ = p ∧ a✝ ∈ dA d ∧ ¬a✝ = s ∧ ¬a✝ = q ∧ a✝ ∈ dA e -/ tauto
lemma cmn_eq (g : Gd d) (h : Gd e) : cmn d e = (dA d ∩ dA e).card := by
  rw [← filter_mem_eq_inter, card_filter]; nth_rw 1 [dA]; rw [sum_image g.inj]; /-> ⊢ cmn d e = ∑ x ∈ range 8, if dt d x ∈ dA e then 1 else 0 -/ simp only [← h.mm, sum_range_succ, cmn, sum_range_zero, zero_add]
lemma cnt_le (d e p r q s) : cnt d e p r q s ≤ cnt d e p r q q ∧ cnt d e p r q q ≤ cnt d e p r p p ∧ cnt d e p r p p ≤ cnt d e p p p p ∧ cnt d e p p p p ≤ cmn d e := by
  rw [show cmn d e = ∑<8 t, mm e (dt d t) by simp [cmn, sum_range_succ]]
  --> ⊢ cnt d e p r q s ≤ cnt d e p r q q ∧ cnt d e p r q q ≤ cnt d e p r p p ∧ cnt d e p r p p ≤ cnt d e p p p p ∧ cnt d e p p p p ≤ ∑ t ∈ range 8, mm e (dt d t)
  refine ⟨?_, ?_, ?_, ?_⟩ <;> exact sum_le_sum fun _ _ => by grind
lemma dot_bb {M k} {X Y : Finset ℕ} (h : X ⊆ range M) (a : X.card = k) (b : Y.card = k) : CI.dot M (basis X) (basis Y) = if k ≤ (X ∩ Y).card then 1 else 0 := by
  rw [dot_basis h, basis, Pi.single_apply]; refine if_congr ⟨fun e => by simp [e, b], fun l => ?_⟩ rfl rfl
  --> l : k ≤ #(X ∩ Y)  ⊢ X = Y
  exact (eq_of_subset_of_card_le inter_subset_left (by omega : X.card ≤ (X ∩ Y).card)).symm.trans (eq_of_subset_of_card_le inter_subset_right (by omega))
lemma Gd.sum (g : Gd d) (F : ℕ → ℝ) (z : ∀ p ∉ dA d, F p = 0) : ∑<(2 * nC) p, F p = ∑<8 i, F (dt d i) := by
  rw [← sum_subset g.sub fun p _ => z p, dA, sum_image g.inj]
lemma Gd.ph (g : Gd d) (i) : phase (dt d i) (dA d) = ph1 d i := by rw [phase, dA, prod_image g.inj]; /-> ⊢ (∏ x ∈ range 8, if dt d x < dt d i then -1 else 1) = ph1 d i -/ rfl
lemma Gd.a1 (g : Gd d) {i} (h : i < 8) : ann (dt d i) (basis (dA d)) = ph1 d i • basis ((dA d).erase (dt d i)) := by
  rw [ann_basis, if_pos (dA_mem h), g.ph]
lemma Gd.m2 (g : Gd d) {i j} (h : i < 8) (k : j < 8) (n : j ≠ i) : dt d j ∈ (dA d).erase (dt d i) :=
  mem_erase.2 ⟨fun e => n (g.inj (by simpa) (by simpa) e), dA_mem k⟩
lemma Gd.a2 (g : Gd d) {i j} (h : i < 8) (k : j < 8) : ann (dt d j) (ann (dt d i) (basis (dA d))) = if j = i then 0 else ph2 d i j • basis (((dA d).erase (dt d i)).erase (dt d j)) := by
  rw [g.a1 h, map_smul, ann_basis]; by_cases n : j = i; /-> n : j = i  ⊢ (ph1 d i • if dt d j ∈ (dA d).erase (dt d i) then phase (dt d j) ((dA d).erase (dt d i)) • … else 0) = if j = i then 0 else ph2 d i j • basis (((dA d).erase (dt d i)).erase (dt d j)) -/ simp [n]
  --> n : ¬j = i
  --> ⊢ (ph1 d i • if dt d j ∈ (dA d).erase (dt d i) then phase (dt d j) ((dA d).erase (dt d i)) • … else 0) = if j = i then 0 else ph2 d i j • basis (((dA d).erase (dt d i)).erase (dt d j))
  rw [if_pos (g.m2 h k n), if_neg n, smul_smul, ph2, ← g.ph j]; congr 2
  --> ⊢ phase (dt d j) ((dA d).erase (dt d i)) = phase (dt d j) (dA d) * if dt d i < dt d j then -1 else 1
  rw [phase, phase, ← mul_prod_erase _ _ (dA_mem h)]; /-> ⊢ (∏ q ∈ (dA d).erase (dt d i), if q < dt d j then -1 else 1) = ((if dt d i < dt d j then -1 else 1) * ∏ x ∈ (dA d).erase (dt d i), if x < dt d j then -1 else 1) * if dt d i < dt d j then -1 else 1 -/ split_ifs <;> ring
lemma az {p A} (h : p ∉ A) : ann p (basis A) = 0 := by simp [ann_basis, h]
lemma az2 {p A} (h : p ∉ A) (q) : ann p (ann q (basis A)) = 0 := by rw [ann_ann, az h]; /-> ⊢ -(ann q) 0 = 0 -/ simp
lemma el_ok (g : Gd d) (h : Gd e) : CI.element (2 * nC) (· % 2) 22.5000002 (fun p q => hC (p / 2) (q / 2)) (fun p q r s => EvE (p / 2) (q / 2) (r / 2) (s / 2)) (basis (dA d)) (basis (dA e)) = Evel d e := by
  unfold CI.element Evel
  refine congrArg₂ (· + ·) (congrArg₂ (· + ·) ?_ ?_) (congrArg (· / 2) ?_)
  --> ⊢ 22.5000002 * ((CI.dot (2 * nC)) (basis (dA d))) (basis (dA e)) = 22.5000002 * ↑(if 8 ≤ cmn d e then 1 else 0)
  · rw [dot_bb g.sub g.card h.card, cmn_eq g h]; /-> ⊢ (22.5000002 * if 8 ≤ #(dA d ∩ dA e) then 1 else 0) = 22.5000002 * ↑(if 8 ≤ #(dA d ∩ dA e) then 1 else 0) -/ simp
  --> ⊢ ∑ p ∈ range (2 * nC), ∑ q ∈ range (2 * nC), (if (fun x => x % 2) p = (fun x => x % 2) q then (fun p q => hC (p / 2) (q / 2)) p q else 0) * ((CI.dot (2 * nC)) ((ann p) (basis (dA d)))) ((ann q) (basis (dA e))) = if cmn d e < 7 then 0 else ∑ i ∈ range 8, ph1 d i * ∑ k ∈ range 8, ph1 e k * if 7 ≤ cnt d e (dt d i) (dt d i) (dt e k) (dt e k) then if dt d i % 2 = dt e k % 2 then hC (dt d i / 2) (dt e k / 2) else 0 else 0
  · rw [g.sum _ fun p n => by simp [az n]]
    --> ⊢ ∑ i ∈ range 8, ∑ q ∈ range (2 * nC), (if (fun x => x % 2) (dt d i) = (fun x => x % 2) q then (fun p q => hC (p / 2) (q / 2)) (dt d i) q else 0) * ((CI.dot (2 * nC)) ((ann (dt d i)) (basis (dA d)))) ((ann q) (basis (dA e))) = …
    rw [sc fun i hi => (h.sum _ fun p n => by simp [az n]).trans (sc fun k hk => by
      --> i : ℕ;  hi : i < 8;  k : ℕ;  hk : k < 8
      --> ⊢ (if (fun x => x % 2) (dt d i) = (fun x => x % 2) (dt e k) then (fun p q => hC (p / 2) (q / 2)) (dt d i) (dt e k) else 0) * … ((ann (dt e k)) (basis (dA e))) = ?m.158 i k
      rw [g.a1 hi, h.a1 hk, LinearMap.map_smul₂, map_smul, dot_bb (k := 7) ((erase_subset ..).trans g.sub) (by rw [card_erase_of_mem (dA_mem hi), g.card]) (by rw [card_erase_of_mem (dA_mem hk), h.card]), ← erase_idem, ← erase_idem (s := dA e), ← cnt_eq g h])]
    --> ⊢ (∑ i ∈ range 8, ∑ i_1 ∈ range 8, (if (fun x => x % 2) (dt d i) = (fun x => x % 2) (dt e i_1) then (fun p q => hC (p / 2) (q / 2)) (dt d i) (dt e i_1) else 0) * ph1 d i • ph1 e i_1 • if 7 ≤ cnt d e (dt d i) (dt d i) (dt e i_1) (dt e i_1) then 1 else 0) = …
    split_ifs with l
    --> l : cmn d e < 7
    --> ⊢ (∑ i ∈ range 8, ∑ i_1 ∈ range 8, (if (fun x => x % 2) (dt d i) = (fun x => x % 2) (dt e i_1) then (fun p q => hC (p / 2) (q / 2)) (dt d i) (dt e i_1) else 0) * ph1 d i • ph1 e i_1 • if 7 ≤ cnt d e (dt d i) (dt d i) (dt e i_1) (dt e i_1) then 1 else 0) = 0
    · refine sum_eq_zero fun i _ => sum_eq_zero fun k _ => ?_
      --> i : ℕ;  x✝¹ : i ∈ range 8;  k : ℕ;  x✝ : k ∈ range 8
      --> ⊢ ((if (fun x => x % 2) (dt d i) = (fun x => x % 2) (dt e k) then (fun p q => hC (p / 2) (q / 2)) (dt d i) (dt e k) else 0) * ph1 d i • ph1 e k • if 7 ≤ cnt d e (dt d i) (dt d i) (dt e k) (dt e k) then 1 else 0) = 0
      have := cnt_le d e (dt d i) (dt d i) (dt e k) (dt e k)
      --> this : cnt d e (dt d i) (dt d i) (dt e k) (dt e k) ≤ cnt d e (dt d i) (dt d i) (dt e k) (dt e k) ∧ cnt d e (dt d i) (dt d i) (dt e k) (dt e k) ≤ cnt d e (dt d i) (dt d i) (dt d i) (dt d i) ∧ cnt d e (dt d i) (dt d i) (dt d i) (dt d i) ≤ cnt d e (dt d i) (dt d i) (dt d i) (dt d i) ∧ cnt d e (dt d i) (dt d i) (dt d i) (dt d i) ≤ cmn d e
      rw [if_neg (c := 7 ≤ _) (by omega)]; /-> ⊢ … * ph1 d i • ph1 e k • 0 = 0 -/ simp
    --> l : ¬cmn d e < 7  ⊢ (long)
    · exp_sum; refine sc fun i _ => sc fun k _ => ?_; simp only [smul_eq_mul]; /-> i : ℕ;  x✝¹ : i < 8;  k : ℕ;  x✝ : k < 8  ⊢ (if dt d i % 2 = dt e k % 2 then hC (dt d i / 2) (dt e k / 2) else 0) * (ph1 d i * (ph1 e k * if … then 1 else 0)) = ph1 d i * (ph1 e k * if 7 ≤ cnt d e (dt d i) (dt d i) (dt e k) (dt e k) then … else 0) -/ split_ifs <;> ring
  · swp 1
    have pl (c : Prop) [Decidable c] (F : ℕ → ℝ) : (if c then 0 else ∑<8 i, F i) = ∑<8 i, if c then 0 else F i := by split_ifs <;> simp
    simp only [mul_sum, pl]
    rw [g.sum _ fun p n => by simp [az n]]; refine sc fun i hi => ?_
    --> i : ℕ;  hi : i < 8  ⊢ (long)
    rw [g.sum _ fun p n => by simp [az2 n]]; refine sc fun j hj => ?_
    --> j : ℕ;  hj : j < 8  ⊢ (long)
    rw [h.sum _ fun p n => by simp [az n]]; refine sc fun k hk => ?_
    --> k : ℕ;  hk : k < 8  ⊢ (long)
    rw [h.sum _ fun p n => by simp [az2 n]]; refine sc fun l hl => ?_
    --> l : ℕ;  hl : l < 8  ⊢ (long)
    rw [g.a2 hi hj, h.a2 hk hl]
    by_cases n : j = i; /-> n : j = i  ⊢ (long) -/ simp [n]
    --> n : ¬j = i  ⊢ (long)
    by_cases m : l = k; /-> m : l = k  ⊢ (long) -/ simp [m]
    --> m : ¬l = k  ⊢ (long)
    rw [if_neg n, if_neg m, LinearMap.map_smul₂, map_smul, dot_bb (k := 6) ((erase_subset ..).trans ((erase_subset ..).trans g.sub)) (by rw [card_erase_of_mem (g.m2 hi hj n), card_erase_of_mem (dA_mem hi), g.card]) (by rw [card_erase_of_mem (h.m2 hk hl m), card_erase_of_mem (dA_mem hk), h.card]), ← cnt_eq g h]
    have := cnt_le d e (dt d i) (dt d j) (dt e k) (dt e l)
    --> this : cnt d e (dt d i) (dt d j) (dt e k) (dt e l) ≤ cnt d e (dt d i) (dt d j) (dt e k) (dt e k) ∧ cnt d e (dt d i) (dt d j) (dt e k) (dt e k) ≤ cnt d e (dt d i) (dt d j) (dt d i) (dt d i) ∧ cnt d e (dt d i) (dt d j) (dt d i) (dt d i) ≤ cnt d e (dt d i) (dt d i) (dt d i) (dt d i) ∧ cnt d e (dt d i) (dt d i) (dt d i) (dt d i) ≤ cmn d e
    --> ⊢ (long)
    simp only [smul_eq_mul]; split_ifs <;> first | omega | ring1
lemma el_z (h : cmn d e < 6) : Evel d e = 0 := by
  rw [Evel, if_neg (by omega), if_pos (by omega), sum_eq_zero fun i _ => if_pos (by have := cnt_le d e (dt d i) 0 0 0; omega)]; /-> ⊢ 22.5000002 * ↑0 + 0 + 0 / 2 = 0 -/ simp
lemma tri (n) (A : ℕ → ℕ → ℝ) (h : ∀ i j, A i j = A j i) : ∑<n d, ∑<n e, A d e = ∑<n e, ∑<(e + 1) d, A d e * if d = e then 1 else 2 := by
  induction n with
  --> ⊢ ∑ d ∈ range 0, ∑ e ∈ range 0, A d e = ∑ e ∈ range 0, ∑ d ∈ range (e + 1), A d e * if d = e then 1 else 2
  | zero => simp
  | succ n ih =>
    --> ih : ∑ d ∈ range n, ∑ e ∈ range n, A d e = ∑ e ∈ range n, ∑ d ∈ range (e + 1), A d e * if d = e then 1 else 2
    --> ⊢ ∑ d ∈ range (n + 1), ∑ e ∈ range (n + 1), A d e = ∑ e ∈ range (n + 1), …
    rw [sum_range_succ _ n, sum_range_succ (fun e => ∑<(e + 1) d, _) n, ← ih]
    --> ⊢ ∑ x ∈ range n, ∑ e ∈ range (n + 1), A x e + ∑ e ∈ range (n + 1), A n e = ∑ d ∈ range n, ∑ e ∈ range n, A d e + ∑ d ∈ range (n + 1), A d n * if d = n then 1 else 2
    simp only [sum_range_succ, sum_add_distrib, h n]
    --> ⊢ ∑ x ∈ range n, ∑ e ∈ range n, A x e + ∑ x ∈ range n, A x n + (∑ x ∈ range n, A x n + A n n) = ∑ x ∈ range n, ∑ e ∈ range n, A x e + ((∑ d ∈ range n, A d n * if d = n then 1 else 2) + A n n * if True then 1 else 2)
    rw [sc (f := fun d => A d n * _) fun d hd => by rw [if_neg hd.ne], ← sum_mul]; simp; /-> ⊢ … = ∑ x ∈ range n, ∑ e ∈ range n, A x e + ((∑ x ∈ range n, A x n) * 2 + A n n) -/ ring
def vu (y : Space) : ℝ := -(12 * Uv 4 y + 3 * Uv 5 y) / 1.0000064
def Su : Particles 8 := ⟨fun _ => 1, fun x => 22.5000002 / 1.0000064 + ∑ i, vu (x i) + ∑ i, ∑ j ∈ Iio i, kS 3 ‖x i - x j‖ / 1.0000064, Pauli 4⟩
@[fun_prop] lemma vu_sl : Slow vu := by unfold vu; /-> ⊢ Slow fun y => -(12 * Uv 4 y + 3 * Uv 5 y) / 1.0000064 -/ fun_prop
lemma kS_sl {n} (i j : Fin n) : Slow fun x : Config n => kS 3 ‖x i - x j‖ / 1.0000064 := (kS_bd 3 (r := fun x : Config n => ‖x i - x j‖) (by fun_prop)).slow.div_const _
lemma Su_w : Weight Su.potential := Slow.weight (Slow.add (by fun_prop) (Slow.sum _ fun i _ => Slow.sum _ fun j _ => kS_sl i j))
lemma vn_eq (y) : vn y = -(12 / ‖y - cen 0‖ + 3 / ‖y - cen 1‖) := by norm_num [vn, nuclei, cen]
lemma Su_le (B : Bas.Facts) {ψ : Cf → ℝ} (h : Test ψ) : (molecule 8 4 nuclei).energy ψ ≤ 1.0000064 * Su.energy ψ := by
  have w := (regular_molecule 8 4 nuclei).weight; have w' := Su_w
  --> w : Weight (molecule 8 4 nuclei).potential;  w' : Weight Su.potential
  rw [energy_eq w h.trial, energy_eq w' h.trial]
  --> ⊢ ∑ i, (∫ (x : Config 8), gradSqOf i ψ x) / (2 * (molecule 8 4 nuclei).mass i) + ∫ (x : Fin 8 → Space), (molecule 8 4 nuclei).potential x * ψ x ^ 2 ≤ 1.0000064 * (∑ i, (∫ (x : Config 8), gradSqOf i ψ x) / (2 * Su.mass i) + ∫ (x : Fin 8 → Space), Su.potential x * ψ x ^ 2)
  have a : ∫ x, (molecule 8 4 nuclei).potential x * ψ x ^ 2 ≤ ∫ x, (1.0000064 * Su.potential x + 0.0000001 * ∑ i, ∑ j ∈ Iio i, 1 / ‖x i - x j‖ ^ 2) * ψ x ^ 2 := by
    refine integral_mono_ae (by fun_prop) (by fun_prop) ?_
    --> ⊢ (fun x => …) ≤ᵐ[volume] fun x => …
    filter_upwards [ae_apart [cen 0, cen 1]] with x hx
    --> x : Fin 8 → Space;  hx : Apart [cen 0, cen 1] x
    --> ⊢ (molecule 8 4 nuclei).potential x * ψ x ^ 2 ≤ (1.0000064 * Su.potential x + 1e-7 * ∑ i, ∑ j < i, 1 / ‖x i - x j‖ ^ 2) * ψ x ^ 2
    refine mul_le_mul_of_nonneg_right ?_ (sq_nonneg _)
    --> ⊢ (molecule 8 4 nuclei).potential x ≤ 1.0000064 * Su.potential x + 1e-7 * ∑ i, ∑ j < i, 1 / ‖x i - x j‖ ^ 2
    have l (i) : ∑ j ∈ Iio i, 1 / ‖x i - x j‖ + vn (x i) ≤ ∑ j ∈ Iio i, (1.0000064 * (kS 3 ‖x i - x j‖ / 1.0000064) + 0.0000001 * (1 / ‖x i - x j‖ ^ 2)) + (1.0000064 * vu (x i) + 0.00000002) := by
      refine add_le_add (sum_le_sum fun j hj => ?_) ?_
      --> j : Fin 8;  hj : j ∈ Iio i
      --> ⊢ 1 / ‖x i - x j‖ ≤ 1.0000064 * (kS 3 ‖x i - x j‖ / 1.0000064) + 1e-7 * (1 / ‖x i - x j‖ ^ 2)
      · linear_combination kL_le (by norm_num) (fun i hi => (B.1 i hi).2.2.1) (norm_sub_pos_iff.2 (hx.2 i j (mem_Iio.1 hj).ne'))
      --> ⊢ vn (x i) ≤ 1.0000064 * vu (x i) + 2e-8
      · have k (c) (h : c ∈ [cen 0, cen 1]) := kL_le (by norm_num) (fun i hi => (B.1 i hi).2.2.2.1) (norm_sub_pos_iff.2 (hx.1 i c h))
        --> k : ∀ c ∈ [cen 0, cen 1], -1e-9 ≤ 0 / ‖x i - c‖ ^ 2 + 1 / ‖x i - c‖ + -1 * kS 2 ‖x i - c‖
        rw [vn_eq, vu, show Uv 4 (x i) = kS 2 ‖x i - cen 0‖ from rfl, show Uv 5 (x i) = kS 2 ‖x i - cen 1‖ from rfl]
        --> ⊢ -(12 / ‖x i - cen 0‖ + 3 / ‖x i - cen 1‖) ≤ 1.0000064 * (-(12 * kS 2 ‖x i - cen 0‖ + 3 * kS 2 ‖x i - cen 1‖) / 1.0000064) + 2e-8
        linear_combination 12 * k (cen 0) (by simp) + 3 * k (cen 1) (by simp)
    have := sum_le_sum fun i (_ : i ∈ univ) => l i
    --> this : ∑ i, (∑ j < i, 1 / ‖x i - x j‖ + vn (x i)) ≤ ∑ i, (∑ j < i, (1.0000064 * (kS 3 ‖x i - x j‖ / 1.0000064) + 1e-7 * (1 / ‖x i - x j‖ ^ 2)) + (1.0000064 * vu (x i) + 2e-8))
    simp only [molecule, coulomb, nucrep, Su, vn, sum_add_distrib, sum_sub_distrib, sum_neg_distrib, ← mul_sum, sum_const, card_univ, Fintype.card_fin, nsmul_eq_mul] at this ⊢
    --> this : ∑ x_1, ∑ j < x_1, 1 / ‖x x_1 - x j‖ + -∑ x_1, (List.map (fun n => n.1 / ‖x x_1 - n.2‖) nuclei).sum ≤ 1.0000064 * ∑ i, ∑ i_1 < i, kS 3 ‖x i - x i_1‖ / 1.0000064 + 1e-7 * ∑ i, ∑ i_1 < i, 1 / ‖x i - x i_1‖ ^ 2 + (1.0000064 * ∑ i, vu (x i) + ↑8 * 2e-8)
    --> ⊢ ∑ x_1, ∑ j < x_1, 1 / ‖x x_1 - x j‖ - ∑ x_1, (List.map (fun n => n.1 / ‖x x_1 - n.2‖) nuclei).sum + 22.5 ≤ 1.0000064 * (22.5000002 / 1.0000064 + ∑ i, vu (x i) + ∑ i, ∑ j < i, kS 3 ‖x i - x j‖ / 1.0000064) + …
    push_cast at this; /-> this : … ≤ … + (1.0000064 * ∑ i, vu (x i) + 8 * 2e-8) -/ linarith
  simp (disch := fun_prop) only [add_mul, mul_assoc, sum_mul, integral_add, integral_const_mul, integral_finsetSum] at a
  --> a : … ≤ (1.0000064 * ∫ (a : Fin 8 → Space), Su.potential a * ψ a ^ 2) + 1e-7 * ∑ x, ∑ i < x, ∫ (a : Fin 8 → Space), 1 / ‖a x - a i‖ ^ 2 * ψ a ^ 2
  have b : ∑ i, ∑ j ∈ Iio i, ∫ x, 1 / ‖x i - x j‖ ^ 2 * ψ x ^ 2 ≤ ∑ i, 32 * ∫ x, gradSqOf i ψ x := sum_le_sum fun i _ => by
    --> i : Fin 8;  x✝ : i ∈ univ
    --> ⊢ ∑ j < i, ∫ (x : Cf), 1 / ‖x i - x j‖ ^ 2 * ψ x ^ 2 ≤ 32 * ∫ (x : Config 8), gradSqOf i ψ x
    have : 0 ≤ ∫ x, gradSqOf i ψ x := integral_nonneg fun x => by unfold gradSqOf; /-> x : Config 8  ⊢ 0 x ≤ ∑ k, pd (unitOf i k) ψ x ^ 2 -/ positivity
    refine (sum_le_sum fun j hj => hardy_pair h (mem_Iio.1 hj).ne').trans ((sum_le_univ_sum_of_nonneg fun _ => by positivity).trans ?_)
    --> ⊢ ∑ x, 4 * ∫ (x : Config 8), gradSqOf i ψ x ≤ 32 * ∫ (x : Config 8), gradSqOf i ψ x
    simp; /-> ⊢ 8 * (4 * ∫ (x : Config 8), gradSqOf i ψ x) ≤ 32 * ∫ (x : Config 8), gradSqOf i ψ x -/ linarith
  simp only [show ∀ i, Su.mass i = 1 from fun _ => rfl, show ∀ i, (molecule 8 4 nuclei).mass i = 1 from fun _ => rfl, ← sum_div, ← mul_sum] at b ⊢; /-> b : ∑ i, ∑ j < i, ∫ (x : Cf), 1 / ‖x i - x j‖ ^ 2 * ψ x ^ 2 ≤ 32 * ∑ i, ∫ (x : Config 8), gradSqOf i ψ x  ⊢ (∑ i, ∫ (x : Config 8), gradSqOf i ψ x) / (2 * 1) + … ≤ 1.0000064 * ((∑ i, ∫ (x : Config 8), gradSqOf i ψ x) / (2 * 1) + …) -/ linarith
lemma hC_ok (p q) : hC p q = 1.0000064 * form₁ vu (fo p).1 (fo q).1 := by
  have a : hC p q = 1.0000064 * ip (vp nP (Uo p) 1) (fo q) - 12 * ip (vp nP (Uo p) 4) (fo q) - 3 * ip (vp nP (Uo p) 5) (fo q) := by
    simp only [fo_vp, vp, lc_b, Gx_eq, hC, hQ, hP, mul_sum, ← sum_sub_distrib]; /-> ⊢ ∑ a ∈ range nP, ∑ i ∈ range nP, Uo p a * (Uo q i * (1.0000064 * Gx 1 a 0 i - 12 * Gx 4 a 0 i - 3 * Gx 5 a 0 i)) = ∑ x ∈ range nP, ∑ x_1 ∈ range nP, (1.0000064 * (Uo p x * (Uo q x_1 * Gx 1 x 0 x_1)) - 12 * (Uo p x * (Uo q x_1 * Gx 4 x 0 x_1)) - 3 * (Uo p x * (Uo q x_1 * Gx 5 x 0 x_1))) -/ srg
  rw [a, form_kin vu_sl.weight (fo_tr p) (fo_tr q), ← kin_vp _ _ _ (fo_tr q)]
  --> ⊢ 1.0000064 * kin ↑(vp nP (Uo p) 0) ↑(fo q) - 12 * (ip (vp nP (Uo p) 4)) (fo q) - 3 * (ip (vp nP (Uo p) 5)) (fo q) = 1.0000064 * (kin ↑(fo p) ↑(fo q) + ∫ (x : Space), vu x * (↑(fo p) x * ↑(fo q) x))
  have := fo_tr p; have := fo_tr q
  --> this✝ : Trial ↑(fo p);  this : Trial ↑(fo q)
  simp (disch := fun_prop) only [ip_def, vpU (o := 4) (by simp), vpU (o := 5) (by simp), ← fo_vp, vu, div_mul_eq_mul_div, integral_div, neg_mul, integral_neg, add_mul, mul_assoc, integral_add, integral_const_mul]
  --> ⊢ (1.0000064 * kin ↑(fo p) ↑(fo q) - 12 * ∫ (x : Space), Uv 4 x * (↑(fo p) x * ↑(fo q) x)) - 3 * ∫ (x : Space), Uv 5 x * (↑(fo p) x * ↑(fo q) x) = 1.0000064 * (kin ↑(fo p) ↑(fo q) + -((12 * ∫ (a : Space), Uv 4 a * (↑(fo p) a * ↑(fo q) a)) + 3 * ∫ (a : Space), Uv 5 a * (↑(fo p) a * ↑(fo q) a)) / 1.0000064)
  ring
theorem upper (B : Bas.Facts) (E : Eri.Facts) (U : Up.Facts) : quantity < Eup := by
  obtain ⟨u1, u2, -⟩ := U
  --> u1 : ∀ d < nDet, (∀ i < 8, dt d i < 2 * nC ∧ ∀ j < i, dt d j ≠ dt d i) ∧ (∑ i ∈ range 8, if dt d i % 2 = 0 then 1 else 0) = 4 ∧ (∑ i ∈ range 8, if dt d i % 2 = 1 then 1 else 0) = 4
  --> u2 : ciE Eup < 0
  have S := (szs B).2.2.1
  --> S : nC ≤ nb
  have gd (d) (h : d < nDet) : Gd d := by
    have := (u1 d h).1
    --> this : ∀ i < 8, dt d i < 2 * nC ∧ ∀ j < i, dt d j ≠ dt d i
    refine ⟨fun i hi j hj e => ?_, fun p hp => ?_⟩
    --> i : ℕ;  hi : i ∈ ↑(range 8);  j : ℕ;  hj : j ∈ ↑(range 8);  e : dt d i = dt d j  ⊢ i = j
    · simp at hi hj; have := (this i hi).2 j; /-> hi : i < 8;  hj : j < 8;  this : j < i → dt d j ≠ dt d i -/ grind
    --> p : ℕ;  hp : p ∈ dA d  ⊢ p ∈ range (2 * nC)
    · simp [dA] at hp ⊢; /-> hp : ∃ a < 8, dt d a = p  ⊢ p < 2 * nC -/ grind
  have so : SpinOrbitals (2 * nC) (· % 2) fun p => (fo (p / 2)).1 := .interleave (φ := fun _ p => (fo p).1) fun _ _ => ⟨fun i _ => fo_tr i, fun i _ j _ => by rw [← ip_def]; /-> x✝³ : ℕ;  x✝² : x✝³ < 2;  i : ℕ;  x✝¹ : i < nC;  j : ℕ;  x✝ : j < nC  ⊢ (ip (fo i)) (fo j) = if i = j then 1 else 0 -/ exact fo_on B i (by omega) j (by omega)⟩
  have se (d) (h : d < nDet) : basis (dA d) ∈ sector (2 * nC) (· % 2) 4 4 := basis_mem ⟨(gd d h).sub, (gd d h).card, by simp only [card_filter, dA, sum_image (gd d h).inj]; /-> d : ℕ;  h : d < nDet  ⊢ (∑ x ∈ range 8, if dt d x % 2 = 0 then 1 else 0) = 4 ∧ (∑ x ∈ range 8, if dt d x % 2 = 1 then 1 else 0) = 4 -/ exact (u1 d h).2⟩
  have el := elements_form (S := Su) (c := 22.5000002 / 1.0000064) (v := vu) (w := fun y z => kS 3 ‖y - z‖ / 1.0000064) (fun _ => rfl) ⟨fun _ => rfl, fun _ _ => by rw [norm_sub_rev], vu_sl.weight, fun _ i j => (kS_sl i j).weight⟩
  --> el : Elements (form Su) (22.5000002 / 1.0000064) (form₁ vu) fun ρ σ => ∫ (y : Space) (z : Space), ρ y * σ z * (kS 3 ‖y - z‖ / 1.0000064)
  let w d := wave 8 4 (2 * nC) (· % 2) (fun p => (fo (p / 2)).1) (basis (dA d))
  have tw (d) : Trial (w d) := trial_wave so
  have fe (d e) (hd : d < nDet) (he : e < nDet) : 1.0000064 * form Su (w d) (w e) = Evel d e := by
    rw [element_wave el so rfl (se d hd) (se e he), ← el_ok (gd d hd) (gd e he)]
    simp only [CI.element, mul_add, ← mul_div_assoc, mul_sum]
    refine congrArg₂ (· + ·) (congrArg₂ (· + ·) (by ring) (sc fun p _ => sc fun q _ => ?_)) (congrArg (· / 2) (sc fun p _ => sc fun q _ => sc fun r _ => sc fun s _ => ?_))
    --> p : ℕ;  x✝¹ : p < 2 * nC;  q : ℕ;  x✝ : q < 2 * nC
    --> ⊢ 1.0000064 * ((if p % 2 = q % 2 then form₁ vu ↑(fo (p / 2)) ↑(fo (q / 2)) else 0) * ((CI.dot (2 * nC)) ((ann p) (basis (dA d)))) ((ann q) (basis (dA e)))) = (if p % 2 = q % 2 then hC (p / 2) (q / 2) else 0) * ((CI.dot (2 * nC)) ((ann p) (basis (dA d)))) ((ann q) (basis (dA e)))
    · rw [hC_ok]; /-> ⊢ … = (if p % 2 = q % 2 then 1.0000064 * form₁ vu ↑(fo (p / 2)) ↑(fo (q / 2)) else 0) * … -/ split_ifs <;> ring
    --> p : ℕ;  x✝³ : p < 2 * nC;  q : ℕ;  x✝² : q < 2 * nC;  r : ℕ;  x✝¹ : r < 2 * nC;  s : ℕ
    --> x✝ : s < 2 * nC  ⊢ (long)
    · rw [EvE, ← eri_ok B E 3 nC le_rfl Ev0 EvR Ev2 Ev1 Ev3 Ev4 (fun _ _ _ _ => rfl) (fun _ _ => rfl) (fun _ _ _ => rfl) (fun _ _ => rfl) (fun _ _ _ => rfl) (fun _ _ _ => rfl) (by omega) (by omega) (by omega) (by omega)]
      simp only [JJ_def, kf_def', KS_ap, ten_ap, mu_ap, Pi.mul_apply, integral_div, mul_comm (kS _ _)]; split_ifs <;> ring
  have oe (d e) (hd : d < nDet) (he : e < nDet) : ∫ x, w d x * w e x = if 8 ≤ cmn d e then 1 else 0 := by
    rw [overlap_wave so rfl (se d hd) (se e he), dot_bb (gd d hd).sub (gd d hd).card (gd e he).card, cmn_eq (gd d hd) (gd e he)]
  have pw (d) : Pauli 4 (w d) := pauli_wave
  clear_value w
  by_contra! n
  --> n : Eup ≤ quantity  ⊢ False
  have A : AtLeast Su (Eup / 1.0000064) := fun ψ t p => by
    --> ψ : (Fin 8 → Space) → ℝ;  t : Test ψ;  p : Su.Allowed ψ
    --> ⊢ Eup / 1.0000064 * ∫ (x : Fin 8 → Space), ψ x ^ 2 ≤ Su.energy ψ
    rw [div_mul_eq_mul_div, div_le_iff₀' (by norm_num)]; /-> ⊢ Eup * ∫ (x : Fin 8 → Space), ψ x ^ 2 ≤ 1.0000064 * Su.energy ψ -/ exact ((regular_molecule 8 4 nuclei).le_groundEnergy_iff.1 n ψ t p).trans (Su_le B t)
  have l := A.admits Su_w ((smoothable_pauli 4).admits (ψ := fun x => ∑<nDet d, dc d * w d x) (by fun_prop) fun i j a b x => by simp [pw _ i j a b x])
  --> l : Eup / 1.0000064 * ∫ (x : Config 8), (∑ d ∈ range nDet, dc d * w d x) ^ 2 ≤ Su.energy fun x => ∑ d ∈ range nDet, dc d * w d x
  simp only [← form_self, sq] at l
  --> l : Eup / 1.0000064 * ∫ (x : Config 8), (∑ d ∈ range nDet, dc d * w d x) * ∑ d ∈ range nDet, dc d * w d x ≤ form Su (fun x => ∑ d ∈ range nDet, dc d * w d x) …
  rw [form_sum_sum Su_w _ _ _ _ (fun d _ => tw d) fun d _ => tw d, integral_sum_mul_sum _ _ _ _ fun _ _ _ _ => by fun_prop] at l
  --> l : Eup / 1.0000064 * ∑ i ∈ range nDet, ∑ j ∈ range nDet, (dc i * ∫ (x : Config 8), w i x * w j x) * dc j ≤ ∑ i ∈ range nDet, ∑ j ∈ range nDet, dc i * form Su (w i) (w j) * dc j
  have : ∑<nDet d, ∑<nDet e, (1.0000064 * (dc d * form Su (w d) (w e) * dc e) - Eup * (dc d * (∫ x, w d x * w e x) * dc e)) = Numerics.Even Eup := by
    rw [tri _ _ fun i j => by rw [form_comm]; simp only [mul_comm (w i _)]; ring, Numerics.Even]
    --> ⊢ (∑ e ∈ range nDet, ∑ d ∈ range (e + 1), … * if d = e then 1 else 2) = ∑ e ∈ range nDet, dc e * ∑ d ∈ range (e + 1), if cmn d e < 6 then 0 else dc d * (Evel d e - Eup * ↑(if 8 ≤ cmn d e then 1 else 0)) * ↑(if d = e then 1 else 2)
    refine sc fun e he => ?_; rw [mul_sum]; refine sc fun d hd => ?_
    --> e : ℕ;  he : e < nDet;  d : ℕ;  hd : d < e + 1  ⊢ (… * if d = e then 1 else 2) = dc e * …
    rw [oe d e (by omega) he, ← mul_assoc (1.0000064 : ℝ), mul_left_comm (1.0000064 : ℝ), fe d e (by omega) he]
    --> ⊢ ((dc d * Evel d e * dc e - Eup * ((dc d * if 8 ≤ cmn d e then 1 else 0) * dc e)) * if d = e then 1 else 2) = …
    by_cases c : cmn d e < 6
    --> c : cmn d e < 6
    · simp [c, el_z c, show ¬ 8 ≤ cmn d e by omega]
    --> c : ¬cmn d e < 6
    · rw [if_neg c]; push_cast; /-> ⊢ … = dc e * (dc d * (Evel d e - Eup * if 8 ≤ cmn d e then 1 else 0) * if d = e then 1 else 2) -/ ring
  simp only [sum_sub_distrib, ← mul_sum] at this
  --> this : 1.0000064 * ∑ i ∈ range nDet, ∑ i_1 ∈ range nDet, dc i * form Su (w i) (w i_1) * dc i_1 - Eup * ∑ i ∈ range nDet, ∑ i_1 ∈ range nDet, (dc i * ∫ (x : Config 8), w i x * w i_1 x) * dc i_1 = Numerics.Even Eup
  have u : Numerics.Even Eup < 0 := u2
  rw [div_mul_eq_mul_div, div_le_iff₀' (by norm_num)] at l
  --> l : Eup * … ≤ 1.0000064 * …
  rw [← this] at u; /-> u : 1.0000064 * ∑ i ∈ range nDet, ∑ i_1 ∈ range nDet, dc i * form Su (w i) (w i_1) * dc i_1 - Eup * ∑ i ∈ range nDet, ∑ i_1 ∈ range nDet, (dc i * ∫ (x : Config 8), w i x * w i_1 x) * dc i_1 < 0 -/ exact (sub_neg.1 u).not_ge l
end Z
end
end

-- Module One
def One.Facts : Prop :=
  (((0 : ℝ) < (Numerics.«par» (0 : ℕ))) ∧ (((0 : ℝ) < (Numerics.«par» (1 : ℕ))) ∧ (((0 : ℝ) < (Numerics.«par» (3 : ℕ))) ∧ (((0 : ℝ) < Numerics.«cK») ∧ (((0 : ℝ) < Numerics.«th») ∧ ((0 : ℝ) < (Numerics.«par» (4 : ℕ)))))))) ∧
  ((∀ «s» : ℕ, «s» < (Numerics.«nH» + (1 : ℕ)) → … (the rest restates the numerics in Lean)
section
open Finset Real QM Function Numerics
noncomputable section
namespace Z
def pot (v : ℕ → ℝ) (x : Space) : ℝ := v 0 + v 2 * Uv 2 x + v 3 * Uv 3 x
@[fun_prop] lemma pot_s (v) : Slow (pot v) := by unfold pot; /-> ⊢ Slow fun x => v 0 + v 2 * Uv 2 x + v 3 * Uv 3 x -/ fun_prop
def HV (v : ℕ → ℝ) (f g : Space → ℝ) : ℝ := v 1 * kin f g + ∫ x, pot v x * (f x * g x)
lemma HVf (v) : IsL2Form Trial (HV v) := ⟨((isL2Form_form₁ (v := fun _ => 0) (by fun_prop)).toIsForm.mul _).add (isForm_potential (pot_s v).weight), fun _ h => h.rapid.decays₂.memLp⟩
def ui (o : ℕ) (f g : Space → ℝ) : ℝ := ∫ x, Uv o x * (f x * g x)
lemma HV_eq (v) {f g} (a : Trial f) (b : Trial g) : HV v f g = v 0 * (∫ x, f x * g x) + v 1 * kin f g + v 2 * ui 2 f g + v 3 * ui 3 f g := by
  simp (disch := fun_prop) only [HV, pot, ui, add_mul, mul_assoc, integral_add, integral_const_mul]; /-> ⊢ v 1 * kin f g + (((v 0 * ∫ (a : Space), f a * g a) + v 2 * ∫ (a : Space), Uv 2 a * (f a * g a)) + v 3 * ∫ (a : Space), Uv 3 a * (f a * g a)) = ((v 0 * ∫ (a : Space), f a * g a) + v 1 * kin f g + v 2 * ∫ (x : Space), Uv 2 x * (f x * g x)) + v 3 * ∫ (x : Space), Uv 3 x * (f x * g x) -/ ring
def PF (j : ℕ) : V1 := Phi (j / nBig) (j % nBig)
def opv (v c : ℕ → ℝ) : V1 := lc 4 v (vp nBig c)
lemma opv_eq (v c) : opv v c = lc nF (fun j => v (j / nBig) * c (j % nBig)) PF := by
  simp only [opv, vp, lc, smul_sum, nF, PF, smul_smul]; /-> ⊢ ∑ i ∈ range 4, ∑ x ∈ range nBig, (v i * c x) • Phi i x = ∑ i ∈ range (4 * nBig), (v (i / nBig) * c (i % nBig)) • Phi (i / nBig) (i % nBig) -/ exact (sum_range_div_mod 4 nBig fun o a => (v o * c a) • Phi o a).symm
def Snd (v : ℕ → ℝ) (y h : V1) : Prop := Trial y.1 ∧ ∀ g : V1, Trial g.1 → HV v y.1 g.1 = ip h g
lemma snd_op (v c) : Snd v (vp nBig c 0) (opv v c) := ⟨vp_tr .., fun g h => by
  --> ⊢ HV v ↑(vp nBig c 0) ↑g = (ip (opv v c)) g
  rw [HV_eq _ (vp_tr ..) h, kin_vp _ _ _ h, opv, lc_l]
  --> ⊢ (v 0 * ∫ (x : Space), ↑(vp nBig c 0) x * ↑g x) + v 1 * (ip (vp nBig c 1)) g + v 2 * ui 2 ↑(vp nBig c 0) ↑g + v 3 * ui 3 ↑(vp nBig c 0) ↑g = ∑ i ∈ range 4, v i * (ip (vp nBig c i)) g
  simp only [sum_range_succ, sum_range_zero, zero_add, ip_def, ui, vpU (o := 2) le_rfl, vpU (o := 3) (by simp), mul_assoc]⟩
lemma Snd.lc {v} {y h : ℕ → V1} (s : ∀ i, Snd v (y i) (h i)) (n c) : Snd v (lc n c y) (lc n c h) := ⟨lc_tr fun i => (s i).1, fun g t => by
  --> ⊢ HV v ↑(Z.lc n c y) ↑g = (ip (Z.lc n c h)) g
  rw [lc_l, Z.lc, Submodule.coe_sum]; simp only [Submodule.coe_smul]
  --> ⊢ HV v (∑ x ∈ range n, c x • ↑(y x)) ↑g = ∑ i ∈ range n, c i * (ip (h i)) g
  rw [(HVf v).toIsForm.sum_left (fun i _ => (s i).1) t]; /-> ⊢ ∑ a ∈ range n, c a * HV v ↑(y a) ↑g = ∑ i ∈ range n, c i * (ip (h i)) g -/ exact sc fun i _ => by rw [(s i).2 g t]⟩
lemma Snd.sq {v y h} (s : Snd v y h) {g : V1} (t : Trial g.1) (c : ℝ) : Trial (c • y + g).1 ∧ HV v (c • y + g).1 (c • y + g).1 = c ^ 2 * ip h y + 2 * c * ip h g + HV v g.1 g.1 := by
  rw [← s.2 y s.1, ← s.2 g t]; have := s.1
  --> this : Trial ↑y
  --> ⊢ Trial ↑(c • y + g) ∧ HV v ↑(c • y + g) ↑(c • y + g) = c ^ 2 * HV v ↑y ↑y + 2 * c * HV v ↑y ↑g + HV v ↑g ↑g
  exact ⟨(by fun_prop : Trial fun x => c * y.1 x + g.1 x), (HVf v).toIsForm.square s.1 t c⟩
lemma ip_pos (a) : 0 ≤ ip a a := by rw [ip_def]; /-> ⊢ 0 ≤ ∫ (x : Space), ↑a x * ↑a x -/ exact integral_nonneg fun _ => mul_self_nonneg _
lemma GG_eq (i j) : ip (PF i) (PF j) = GG i j := by
  rw [GG, GH, if_pos min_le_max, ← Gx_eq]; rcases le_total i j with h | h <;> simp [h, PF]; /-> h : i ≤ j  ⊢ (ip (Phi (i / nBig) (i % nBig))) (Phi (j / nBig) (j % nBig)) = (ip (Phi (j / nBig) (j % nBig))) (Phi (i / nBig) (i % nBig)) -/ exact ip_comm ..
lemma ip_vp (c d) : ip (lc nF c PF) (vp nBig d 0) = ∑<nF j, c j * ∑<nBig a, d a * GG j a := by
  rw [vp, lc_b]; refine sc fun j _ => ?_; congr 1; refine sc fun a h => ?_
  --> j : ℕ;  x✝ : j < nF;  a : ℕ;  h : a < nBig  ⊢ d a * (ip (PF j)) (Phi 0 a) = d a * GG j a
  rw [← GG_eq j a]; /-> ⊢ d a * (ip (PF j)) (Phi 0 a) = d a * (ip (PF j)) (PF a) -/ simp [PF, Nat.div_eq_of_lt h, Nat.mod_eq_of_lt h]
def Wv (i : ℕ) := opv (vv (wk i)) (Wb i)
lemma Wv_eq (i) : Wv i = lc nF (Wc i) PF := opv_eq ..
lemma WB_eq (k i) : ip (Wv k) (vp nBig (Wb i) 0) = WB k i := by rw [Wv_eq, ip_vp]; /-> ⊢ ∑ j ∈ range nF, Wc k j * ∑ a ∈ range nBig, Wb i a * GG j a = WB k i -/ rfl
lemma vn_eq' (y) : vn y = -(12 / ‖y - cen 2‖ + 3 / ‖y - cen 3‖) := by norm_num [vn, nuclei, cen]
lemma leh (B : Bas.Facts) {o} (ho : o < 2) (hp : 0 < par o) {k b : ℕ} (hk : (hydrogenShells (5 - o)).card ≤ k) (hw : ∀ i < k, wk (b + i) = o)
    (ps : psd k fun i j => -WB (b + i) (b + j) - dl i j) (g : V1) (t : Trial g.1) : 0 ≤ HV (vv o) g.1 g.1 + ∑<k i, ip (Wv (b + i)) g ^ 2 := by
  have zp : 0 < Zc o := by unfold Zc; /-> ⊢ 0 < if o = 0 then 12 else 3 -/ split_ifs <;> norm_num
  have Zp : 0 < Zc o * 1.015 / par o := by positivity
  have few : FewBelow Trial (HV (vv o)) 0 k := by
    refine IndexLE.mono (fewBelow_trial (v := fun x => -(Zc o * 1.015 / par o) / ‖x - cen (o + 2)‖) (ρ := bohrLevel (Zc o * 1.015 / par o) (5 - o)) (by fun_prop) ((isL2Form_form₁ (by fun_prop)).test.fewBelow _ (fun q x => hydrogenState (Zc o * 1.015 / par o) q (x - cen (o + 2))) (fun q h => ?_) hk fun f hf z => ?_)) fun f hf => ⟨hf, fun h => ?_⟩
    --> q : ℕ × ℤ × ℕ;  h : q ∈ hydrogenShells (5 - o)
    --> ⊢ MemLp (fun x => hydrogenState (Zc o * 1.015 / par o) q (x - cen (o + 2))) 2 volume
    · have := trial_hydrogenState Zp h; /-> this : Trial (hydrogenState (Zc o * 1.015 / par o) q) -/ exact (this.comp (by fun_prop)).rapid.decays₂.memLp
    --> f : Space → ℝ;  hf : Test f
    --> z : ∀ a ∈ hydrogenShells (5 - o), ∫ (x : Space), hydrogenState (Zc o * 1.015 / par o) a (x - cen (o + 2)) * f x = 0
    --> ⊢ bohrLevel (Zc o * 1.015 / par o) (5 - o) * ∫ (x : Space), f x ^ 2 ≤ form₁ (fun x => -(Zc o * 1.015 / par o) / ‖x - cen (o + 2)‖) f f
    · have := hydrogen_shells Zp (cen (o + 2)) (5 - o) hf
      --> this : (bohrLevel (Zc o * 1.015 / par o) (5 - o) * ∫ (x : Space), f x ^ 2) - ∑ q ∈ hydrogenShells (5 - o), (bohrLevel (Zc o * 1.015 / par o) (5 - o) - bohrLevel (Zc o * 1.015 / par o) (q.2.2 + q.1)) * (∫ (x : Space), hydrogenState (Zc o * 1.015 / par o) q (x - cen (o + 2)) * f x) ^ 2 ≤ form₁ (fun x => -(Zc o * 1.015 / par o) / ‖x - cen (o + 2)‖) f f
      rwa [sum_eq_zero fun q h => by rw [z q h]; simp, sub_zero] at this
    --> f : Space → ℝ;  hf : Trial f
    --> h : 0 ≤ form₁ (fun x => -(Zc o * 1.015 / par o) / ‖x - cen (o + 2)‖) f f - bohrLevel (Zc o * 1.015 / par o) (5 - o) * ∫ (x : Space), f x ^ 2
    --> ⊢ 0 ≤ HV (vv o) f f - 0 * ∫ (x : Space), f x ^ 2
    · rw [form_kin (by fun_prop) hf hf] at h
      --> h : 0 ≤ (kin f f + ∫ (x : Space), … * (f x * f x)) - …
      have l : ∫ x, (par o * (-(Zc o * 1.015 / par o) / ‖x - cen (o + 2)‖ * (f x * f x)) - par o * (bohrLevel (Zc o * 1.015 / par o) (5 - o) * f x ^ 2)) ≤ ∫ x, pot (vv o) x * (f x * f x) := by
        refine integral_mono_ae (by fun_prop) (by fun_prop) ((volume.ae_ne (cen (o + 2))).mono fun x hx => ?_)
        --> x : Space;  hx : x ≠ cen (o + 2)  ⊢ (fun x => …) x ≤ (fun x => pot (vv o) x * (f x * f x)) x
        have k : -0.025 ≤ 0 / ‖x - cen (o + 2)‖ ^ 2 + 1.015 / ‖x - cen (o + 2)‖ + -1 * Uv (o + 2) x :=
          kL_le (by norm_num) (fun i hi => by have := (B.1 i hi).2.2.2.2; interval_cases o; exacts [this.1, this.2]) (norm_sub_pos_iff.2 hx)
        have e : pot (vv o) x = -(par o * bohrLevel (Zc o * 1.015 / par o) (5 - o) - Zc o * 0.025 - 0.001) - Zc o * Uv (o + 2) x := by
          change _ = -rho o - _; /-> ⊢ pot (vv o) x = -rho o - Zc o * Uv (o + 2) x -/ interval_cases o <;> simp [pot, vv] <;> ring
        beta_reduce; rw [e, ← mul_assoc, ← mul_div_assoc, mul_neg, mul_div_cancel₀ _ hp.ne']
        --> ⊢ -(Zc o * 1.015) / ‖x - cen (o + 2)‖ * (f x * f x) - … ≤ (-(par o * bohrLevel (Zc o * 1.015 / par o) (5 - o) - Zc o * 25e-3 - 1e-3) - Zc o * Uv (o + 2) x) * (f x * f x)
        linear_combination mul_le_mul_of_nonneg_left k (by positivity : 0 ≤ Zc o * f x ^ 2) + 0.001 * sq_nonneg (f x)
      rw [integral_sub (by fun_prop) (by fun_prop), integral_const_mul, integral_const_mul, integral_const_mul] at l
      --> l : (par o * ∫ (a : Space), -(Zc o * 1.015 / par o) / ‖a - cen (o + 2)‖ * (f a * f a)) - par o * (… * ∫ (a : Space), f a ^ 2) ≤ …
      rw [HV, show vv o 1 = par o by simp [vv, ho]]; /-> ⊢ 0 ≤ (par o * kin f f + ∫ (x : Space), pot (vv o) x * (f x * f x)) - 0 * ∫ (x : Space), f x ^ 2 -/ linarith [mul_nonneg hp.le h]
  have s (i) (h : i < k) : Snd (vv o) (vp nBig (Wb (b + i)) 0) (Wv (b + i)) := by rw [Wv, hw i h]; /-> ⊢ Snd (vv o) (vp nBig (Wb (b + i)) 0) (opv (vv o) (Wb (b + i))) -/ exact snd_op ..
  have := (HVf _).lehmann_operator few (u := fun i => (vp nBig (Wb (b + i)) 0).1) (h := fun i => (Wv (b + i)).1)
    (fun i h => ⟨vp_tr .., ml2 _, fun f hf => ((s i h).2 (tv hf) hf).trans (ip_def ..)⟩)
    (psd_congr ps fun i h j _ => by rw [(s i h).2 _ (vp_tr ..), WB_eq, dl_eq, rd]; simp) g.1 t
  --> this : (0 * ∫ (x : Space), ↑g x ^ 2) - ∑ i ∈ range k, (∫ (x : Space), (↑(Wv (b + i)) x - 0 * ↑(vp nBig (Wb (b + i)) 0) x) * ↑g x) ^ 2 ≤ HV (vv o) ↑g ↑g
  simp only [zero_mul, sub_zero, ← ip_def] at this; /-> this : 0 - ∑ x ∈ range k, (ip (Wv (b + x))) g ^ 2 ≤ HV (vv o) ↑g ↑g -/ linarith
lemma h_low (B : Bas.Facts) {f} (t : Test f) : (1 - 0.00000624) * kin f f - 12 * ui 2 f f - 3 * ui 3 f f ≤ form₁ vn f f := by
  have w := vn_w
  --> w : Weight vn
  have l : ∫ x, -(12 * (Uv 2 x * (f x * f x)) + 3 * (Uv 3 x * (f x * f x)) + 0.00000048 * (1 / ‖x - cen 2‖ ^ 2 * f x ^ 2) + 0.0000003 * (1 / ‖x - cen 3‖ ^ 2 * f x ^ 2)) ≤ ∫ x, vn x * (f x * f x) := by
    refine integral_mono_ae (by fun_prop) (by fun_prop) ?_
    --> ⊢ (fun x => …) ≤ᵐ[volume] fun x => vn x * (f x * f x)
    filter_upwards [volume.ae_ne (cen 2), volume.ae_ne (cen 3)] with x a b
    --> x : Space;  a : x ≠ cen 2;  b : x ≠ cen 3  ⊢ … ≤ vn x * (f x * f x)
    have a := kL_le (by norm_num) (fun i hi => (B.1 i hi).1) (norm_sub_pos_iff.2 a)
    --> a : 0 ≤ 4e-8 / ‖x - cen 2‖ ^ 2 + -1 / ‖x - cen 2‖ + 1 * kS 0 ‖x - cen 2‖
    have b := kL_le (by norm_num) (fun i hi => (B.1 i hi).2.1) (norm_sub_pos_iff.2 b)
    --> b : 0 ≤ 1e-7 / ‖x - cen 3‖ ^ 2 + -1 / ‖x - cen 3‖ + 1 * kS 1 ‖x - cen 3‖
    rw [vn_eq', show Uv 2 x = kS 0 ‖x - cen 2‖ from rfl, show Uv 3 x = kS 1 ‖x - cen 3‖ from rfl]
    --> ⊢ -(12 * (kS 0 ‖x - cen 2‖ * (f x * f x)) + 3 * (kS 1 ‖x - cen 3‖ * (f x * f x)) + … + …) ≤ -(12 / ‖x - cen 2‖ + 3 / ‖x - cen 3‖) * (f x * f x)
    linear_combination 12 * mul_nonneg a (sq_nonneg (f x)) + 3 * mul_nonneg b (sq_nonneg (f x))
  simp (disch := fun_prop) only [integral_neg, integral_add, integral_const_mul] at l
  --> l : -((((12 * ∫ (a : Space), Uv 2 a * (f a * f a)) + 3 * ∫ (a : Space), Uv 3 a * (f a * f a)) + 48e-8 * ∫ (a : Space), 1 / ‖a - cen 2‖ ^ 2 * f a ^ 2) + 3e-7 * ∫ (a : Space), 1 / ‖a - cen 3‖ ^ 2 * f a ^ 2) ≤ ∫ (x : Space), vn x * (f x * f x)
  rw [form_kin w t.trial t.trial, kin, form₁_self (by fun_prop) t.trial]; simp only [zero_mul, integral_zero, ui]
  --> ⊢ ((1 - 624e-8) * ((∫ (x : Space), gradSq f x) / 2 + 0) - 12 * ∫ (x : Space), Uv 2 x * (f x * f x)) - 3 * ∫ (x : Space), Uv 3 x * (f x * f x) ≤ (∫ (x : Space), gradSq f x) / 2 + 0 + ∫ (x : Space), vn x * (f x * f x)
  linarith [hardy t (cen 2), hardy t (cen 3)]
lemma ht_p (s) : 0 < ht s := lt_max_of_lt_right (by norm_num)
def Hh (φ χ : V1) : ℝ := hw 0 * ip φ χ + ∑<nH s, hw (s + 1) * kf (gK (ht_p (s + 1)).le) (ten φ χ)
lemma K_low (O : One.Facts) (φ χ : V1) (t : Trial χ.1) : 2 * ip φ χ ≤ Hh φ φ + HV (vv 3) χ.1 χ.1 := by
  obtain ⟨⟨-, -, d, c, -⟩, ⟨w, top⟩, H, -⟩ := O
  --> d : 0 < par 3;  c : 0 < cK;  w : ∀ s < nH + 1, 0 ≤ hw s
  --> top : 1 ≤ (cK * hq 340000 / 2 + par 3) * hw 0
  --> H : ∀ i < 340000, 1 ≤ (cK * hq i / 2 + par 3) * (hw 0 + ∑ s ∈ range nH, hw (s + 1) * (√(π / ht (s + 1)) ^ 3 * rexp (-hq (i + 1) / (4 * ht (s + 1)))))
  have := fou (n := nH) (t := fun s => ht (s + 1)) (w := fun s => hw (s + 1)) (e := hw 0) (fun s => ht_p _) c.le d (fun q h => by
    --> q : ℝ;  h : 0 ≤ q
    --> ⊢ 1 ≤ (cK * q / 2 + par 3) * (hw 0 + ∑ s ∈ range nH, hw (s + 1) * hh (ht (s + 1)) q)
    have w0 := w 0 (by simp)
    --> w0 : 0 ≤ hw 0
    have sp (q) : 0 ≤ ∑<nH s, hw (s + 1) * hh (ht (s + 1)) q := sum_nonneg fun s hs => mul_nonneg (w _ (by simpa using hs)) (by unfold hh; /-> h : 0 ≤ q✝;  s : ℕ;  hs : s ∈ range nH  ⊢ 0 ≤ √(π / ht (s + 1)) ^ 3 * rexp (-q / (4 * ht (s + 1))) -/ positivity)
    rcases le_total q (hq 340000) with l | l
    --> l : q ≤ hq 340000
    · obtain ⟨i, hi, a, b⟩ := exists_mesh_cell (x := q) hq (m := 340000) (by simp) ⟨by simpa [hq], l⟩
      --> i : ℕ;  hi : i < 340000;  a : hq i ≤ q;  b : q ≤ hq (i + 1)
      refine (H i hi).trans (mul_le_mul (by gcongr) (add_le_add le_rfl (sum_le_sum fun s hs => ?_)) (add_nonneg w0 (sp _)) (by positivity))
      --> s : ℕ;  hs : s ∈ range nH
      --> ⊢ hw (s + 1) * (√(π / ht (s + 1)) ^ 3 * rexp (-hq (i + 1) / (4 * ht (s + 1)))) ≤ hw (s + 1) * hh (ht (s + 1)) q
      have := w (s + 1) (by simpa using hs); have := ht_p (s + 1); unfold hh; /-> this✝ : 0 ≤ hw (s + 1);  this : 0 < ht (s + 1)  ⊢ … ≤ hw (s + 1) * (√(π / ht (s + 1)) ^ 3 * rexp (-q / (4 * ht (s + 1)))) -/ gcongr
    --> l : hq 340000 ≤ q
    · exact top.trans (mul_le_mul (by gcongr) (by linarith [sp q]) w0 (by positivity))) φ χ t
  --> this : 2 * (ip φ) χ ≤ (hw 0 * (ip φ) φ + ∑ s ∈ range nH, hw (s + 1) * ∫ (x : Space) (y : Space), gk (ht (s + 1)) (x, y) * (↑φ x * ↑φ y)) + (cK * form₁ (fun x => 0) ↑χ ↑χ + par 3 * (ip χ) χ)
  rw [HV_eq _ t t, ← ip_def]; simp only [Hh, kf_def', gK, ten_ap, kin]; simp [vv]; /-> ⊢ 2 * (ip φ) χ ≤ (hw 0 * (ip φ) φ + ∑ x ∈ range nH, hw (x + 1) * ∫ (x_1 : Space) (y : Space), gk (ht (x + 1)) (x_1, y) * (↑φ x_1 * ↑φ y)) + (par 3 * (ip χ) χ + cK * form₁ (fun x => 0) ↑χ ↑χ) -/ linarith
lemma quad_2d (n x) (A : ℕ → ℕ → ℝ) : quad n A x = ∑<n i, (∑<n a, x a * A a i) * x i := by
  simp only [quad, sum_mul]; /-> ⊢ ∑ i ∈ range n, ∑ j ∈ range n, x i * A i j * x j = ∑ x_1 ∈ range n, ∑ i ∈ range n, x i * A i x_1 * x x_1 -/ exact sum_comm
private lemma scg {n m} {f g : ℕ → ℝ} (e : n = m) (h : ∀ i, i < m → f i = g i) : (range n).sum f = (range m).sum g := by subst e; exact sc h
attribute [local congr 10000] scg
theorem onebody (B : Bas.Facts) (O : One.Facts) (u φ : V1) (t : Test u.1) :
    par 2 * ip u u + quad nL Md (fun p => ip (fo p) u) + 2 * (ip u φ - ∑<nL p, ip (fo p) u * ∑<nb a, Ue p a * ip (fo a) φ) - (Hh φ φ - quad nb Xd fun a => ip (fo a) φ) ≤ form₁ vn u.1 u.1 := by
  have KL := K_low O
  --> KL : ∀ (φ χ : ↥V1), Trial ↑χ → 2 * (ip φ) χ ≤ Hh φ φ + HV (vv 3) ↑χ ↑χ
  obtain ⟨⟨p0, p1, -, -, tp, -⟩, -, -, ⟨l0, l1⟩, P, PG, -⟩ := O
  --> p0 : 0 < par 0;  p1 : 0 < par 1;  tp : 0 < th;  l0 : psd 55 fun i j => -WB i j - dl i j
  --> l1 : psd 30 fun i j => -WB (55 + i) (55 + j) - dl i j
  --> P : psd nW fun a b => 2 * Nd a b - ∑ i ∈ range nW, Nd a i * NG b i - Zt a b
  --> PG : psd nW fun a b => Gmd a b - Gm a b
  have lo (g : V1) (t : Trial g.1) : th * ip g g ≤ HV (vv 4) g.1 g.1 + ∑<85 i, ip (Wv i) g ^ 2 := by
    have a := leh B (o := 0) (b := 0) (k := 55) (by simp) p0 (by decide +kernel) (fun i h => by simp [wk, h]) (by simpa using l0) g t
    --> a : 0 ≤ HV (vv 0) ↑g ↑g + ∑ i ∈ range 55, (ip (Wv (0 + i))) g ^ 2
    have b := leh B (o := 1) (b := 55) (k := 30) (by simp) p1 (by decide +kernel) (fun i h => by unfold wk; grind) l1 g t
    --> b : 0 ≤ HV (vv 1) ↑g ↑g + ∑ i ∈ range 30, (ip (Wv (55 + i))) g ^ 2
    rw [sum_range_add _ 55 30]; rw [HV_eq _ t t, ← ip_def] at a b ⊢; simp [vv, th, Zc] at a b ⊢; linarith
  let x i := if i < 85 + nL then ip (Wv i) u else ip (fo (i - (85 + nL))) φ
  have P := quad_le P x
  --> P : quad nW Zt x ≤ quad nW (fun i j => 2 * Nd i j - ∑ i_1 ∈ range nW, Nd i i_1 * NG j i_1) x
  obtain ⟨ν, hν⟩ : ∃ ν : ℕ → ℝ, ν = fun i => ∑<nW a, x a * Nd a i := ⟨_, rfl⟩
  replace P : quad nW Zt x ≤ 2 * ∑<nW i, ν i * x i - quad nW Gm ν := by
    refine le_trans ?_ (sub_le_sub_left (quad_le PG ν) _)
    --> ⊢ quad nW Zt x ≤ 2 * ∑ i ∈ range nW, ν i * x i - quad nW Gmd ν
    rw [hν, quad_lin, ← quad_2d, ← quad_mul, ← quad_sub]; /-> ⊢ quad nW Zt x ≤ quad nW (fun i j => 2 * Nd i j - ∑ i_1 ∈ range nW, Nd i i_1 * ∑ j_1 ∈ range nW, Nd j j_1 * Gmd i_1 j_1) x -/ exact P
  have bf (i) (h : 85 ≤ i) : vp nBig (Wb i) 0 = fo (if i < 85 + nL then i - 85 else i - (85 + nL)) := by
    rw [fo_vp]; ext y; simp only [vp, lc_ap, Wb, h.not_gt, if_false, ite_mul, zero_mul]; /-> y : Space  ⊢ (∑ i_1 ∈ range nBig, if i_1 < nP then Uo … i_1 * ↑(Phi 0 i_1) y else 0) = ∑ i_1 ∈ range nP, Uo (if i < 85 + nL then i - 85 else i - (85 + nL)) i_1 * ↑(Phi 0 i_1) y -/ exact sum_lt (szs B).2.2.2 _
  have ws (p) (h : p < nL) : Wv (85 + p) = fo p := by
    rw [Wv, show wk (85 + p) = 2 by unfold wk; grind]; /-> ⊢ opv (vv 2) (Wb (85 + p)) = fo p -/ simp [opv, lc, vv, dl, bf, h]
  have sk (a) : Snd (vv 3) (fo a) (Wv (85 + nL + a)) ∧ vp nBig (Wb (85 + nL + a)) 0 = fo a := by
    have : vp nBig (Wb (85 + nL + a)) 0 = fo a := by rw [bf _ (by omega)]; /-> ⊢ fo (if 85 + nL + a < 85 + nL then 85 + nL + a - 85 else 85 + nL + a - (85 + nL)) = fo a -/ simp
    rw [Wv, show wk (85 + nL + a) = 3 by unfold wk; grind, ← this]; /-> ⊢ Snd (vv 3) (vp nBig (Wb (85 + nL + a)) 0) (opv (vv 3) (Wb (85 + nL + a))) ∧ vp nBig (Wb (85 + nL + a)) 0 = vp nBig (Wb (85 + nL + a)) 0 -/ exact ⟨snd_op .., rfl⟩
  have n1 (a) : ¬ 85 + nL + a < 85 := by omega
  have eZ : quad nW Zt x = ∑<85 i, ip (Wv i) u ^ 2 + (quad nL Md (fun p => ip (fo p) u) + -2 * ∑<nL p, ip (fo p) u * ∑<nb a, Ue p a * ip (fo a) φ) + quad nb Xd fun a => ip (fo a) φ := by
    have n2 (i) (h : i < 85) : i < 85 + nL := by omega
    simp only [quad]; rw [nW, sum_range_add, sum_range_add, mul_sum, ← sum_add_distrib]
    refine congrArg₂ (· + ·) (congrArg₂ (· + ·) ?_ ?_) ?_ <;> refine sc fun i hi => ?_ <;> rw [sum_range_add, sum_range_add]
    --> i : ℕ;  hi : i < 85
    --> ⊢ ∑ x_1 ∈ range 85, x i * Zt i x_1 * x x_1 + ∑ x_1 ∈ range nL, x i * Zt i (85 + x_1) * x (85 + x_1) + ∑ x_1 ∈ range nb, x i * Zt i (85 + nL + x_1) * x (85 + nL + x_1) = (ip (Wv i)) u ^ 2
    · simp +contextual [Zt, hi, n1, dl, x, n2, sq]
    --> i : ℕ;  hi : i < nL
    --> ⊢ ∑ x_1 ∈ range 85, x (85 + i) * Zt (85 + i) x_1 * x x_1 + ∑ x_1 ∈ range nL, x (85 + i) * Zt (85 + i) (85 + x_1) * x (85 + x_1) + ∑ x_1 ∈ range nb, x (85 + i) * Zt (85 + i) (85 + nL + x_1) * x (85 + nL + x_1) = ∑ i_1 ∈ range nL, (ip (fo i)) u * Md i i_1 * (ip (fo i_1)) u + -2 * ((ip (fo i)) u * ∑ a ∈ range nb, Ue i a * (ip (fo a)) φ)
    · simp +contextual [Zt, hi, n1, x, ws, mul_sum]; /-> ⊢ ∑ x ∈ range nb, (ip (fo i)) u * (2 * Ue i x) * (ip (fo x)) φ = ∑ x ∈ range nb, 2 * ((ip (fo i)) u * (Ue i x * (ip (fo x)) φ)) -/ srg
    --> i : ℕ;  hi : i < nb
    --> ⊢ ∑ x_1 ∈ range 85, x (85 + nL + i) * Zt (85 + nL + i) x_1 * x x_1 + ∑ x_1 ∈ range nL, x (85 + nL + i) * Zt (85 + nL + i) (85 + x_1) * x (85 + x_1) + ∑ x_1 ∈ range nb, x (85 + nL + i) * Zt (85 + nL + i) (85 + nL + x_1) * x (85 + nL + x_1) = ∑ i_1 ∈ range nb, (ip (fo i)) φ * Xd i i_1 * (ip (fo i_1)) φ
    · simp +contextual [Zt, n1, x]
  have ex : ∑<nW i, ν i * x i = ip (lc nW ν Wv) u + (ip (lc nb (fun a => ν (85 + nL + a)) fo) φ - ip (lc nb (fun a => ν (85 + nL + a)) fun a => Wv (85 + nL + a)) u) := by
    simp only [lc_l]; rw [nW, sum_range_add, sum_range_add _ (85 + nL)]; /-> ⊢ ∑ x_1 ∈ range (85 + nL), ν x_1 * x x_1 + ∑ x_1 ∈ range nb, ν (85 + nL + x_1) * x (85 + nL + x_1) = ∑ x ∈ range (85 + nL), ν x * (ip (Wv x)) u + ∑ x ∈ range nb, ν (85 + nL + x) * (ip (Wv (85 + nL + x))) u + (∑ i ∈ range nb, ν (85 + nL + i) * (ip (fo i)) φ - ∑ i ∈ range nb, ν (85 + nL + i) * (ip (Wv (85 + nL + i))) u) -/ simp +contextual [x]
  let Y i := vp nBig (Yb i) 0
  let H i := opv (vv 4) (Yb i)
  have wy (k i) : ip (Wv k) (Y i) = WY i k := by rw [Wv_eq, ip_vp]; /-> ⊢ ∑ j ∈ range nF, Wc k j * ∑ a ∈ range nBig, Yb i a * GG j a = WY i k -/ rfl
  have eR : lc nW ν (fun i => lc nF (Rc i) PF) = lc nW ν H + lc 85 (fun k => ip (Wv k) (lc nW ν Y)) Wv - lc nW ν Wv := by
    have this (i) : lc nF (Rc i) PF = H i + lc 85 (WY i) Wv - Wv i := by
      rw [funext Wv_eq, lc_lc]; /-> ⊢ lc nF (Rc i) PF = H i + lc nF (fun j => ∑ i_1 ∈ range 85, WY i i_1 * Wc i_1 j) PF - (fun x => lc nF (Wc x) PF) i -/ simp only [H, opv_eq, lc, Rc, Hc, add_smul, sub_smul, sum_add_distrib, sum_sub_distrib]
    simp only [lc_r, wy, ← lc_lc, this]; /-> ⊢ (lc nW ν fun i => H i + lc 85 (WY i) Wv - Wv i) = (lc nW ν H + lc nW ν fun i => lc 85 (WY i) Wv) - lc nW ν Wv -/ simp only [lc, smul_add, smul_sub, sum_add_distrib, sum_sub_distrib]
  have eG : quad nW Gm ν = 2 * ip (lc nW ν Wv) (lc nW ν Y) - ip (lc nW ν H) (lc nW ν Y) - ∑<85 k, ip (Wv k) (lc nW ν Y) * ip (Wv k) (lc nW ν Y) + 1 / th * ip (lc nW ν fun i => lc nF (Rc i) PF) (lc nW ν fun i => lc nF (Rc i) PF)
      + ip (lc nb (fun a => ν (85 + nL + a)) fun a => Wv (85 + nL + a)) (lc nb (fun a => ν (85 + nL + a)) fo) := by
    have e1 : ip (lc nW ν H) (lc nW ν Y) = quad nW (fun i k => ∑<nF j, Hc i j * GY k j) ν := by
      rw [lc_q]; simp only [H, Y, opv_eq, ip_vp]; /-> ⊢ quad nW (fun i j => ∑ j_1 ∈ range nF, vv 4 (j_1 / nBig) * Yb i (j_1 % nBig) * ∑ a ∈ range nBig, Yb j a * GG j_1 a) ν = … -/ rfl
    have e2 : ip (lc nW ν fun i => lc nF (Rc i) PF) (lc nW ν fun i => lc nF (Rc i) PF) = quad nW (fun i k => ∑<nF j, Rc i j * GR k j) ν := by
      rw [lc_q]; simp only [lc_b, GG_eq]; /-> ⊢ quad nW (fun i j => ∑ i_1 ∈ range nF, Rc i i_1 * ∑ i ∈ range nF, Rc j i * GG i_1 i) ν = … -/ rfl
    rw [e1, e2, lc_q, lc_q]; simp only [lc_r, wy, dot_lin]
    --> ⊢ quad nW Gm ν = 2 * quad nW (fun i j => WY j i) ν - quad nW (fun i k => ∑ j ∈ range nF, Hc i j * GY k j) ν - quad nW (fun a b => ∑ i ∈ range 85, WY a i * WY b i) ν + 1 / th * quad nW (fun i k => ∑ j ∈ range nF, Rc i j * GR k j) ν + quad nb (fun i j => (ip (Wv (85 + nL + i))) (fo j)) fun a => ν (85 + nL + a)
    unfold Gm; rw [quad_add, quad_add, quad_sub, quad_sub, quad_mul, quad_mul, add_right_inj]
    --> ⊢ quad nW (fun i k => if 85 + nL ≤ i ∧ 85 + nL ≤ k then WB i k else 0) ν = …
    simp only [← (sk _).2, WB_eq, quad, nW]; generalize 85 + nL = m
    --> m : ℕ
    --> ⊢ ∑ i ∈ range (m + nb), ∑ j ∈ range (m + nb), (ν i * if m ≤ i ∧ m ≤ j then WB i j else 0) * ν j = ∑ i ∈ range nb, ∑ i_1 ∈ range nb, ν (m + i) * WB (m + i) (m + i_1) * ν (m + i_1)
    have n (i) (h : i < m) : ¬ m ≤ i := h.not_ge
    simp +contextual [sum_range_add, n]
  obtain ⟨t1, q1⟩ := (Snd.lc (y := Y) (h := H) (fun i => snd_op ..) nW ν).sq t.trial (-1)
  --> t1 : Trial ↑(-1 • lc nW ν Y + u)
  --> q1 : HV (vv 4) ↑(-1 • lc nW ν Y + u) ↑(-1 • lc nW ν Y + u) = (-1) ^ 2 * (ip (lc nW ν H)) (lc nW ν Y) + 2 * -1 * (ip (lc nW ν H)) u + HV (vv 4) ↑u ↑u
  obtain ⟨t2, q2⟩ := (Snd.lc (fun a => (sk a).1) nb fun a => ν (85 + nL + a)).sq t.trial 1
  --> t2 : Trial ↑(1 • lc nb (fun a => ν (85 + nL + a)) fo + u)
  --> q2 : HV (vv 3) ↑(1 • lc nb (fun a => ν (85 + nL + a)) fo + u) ↑(1 • lc nb (fun a => ν (85 + nL + a)) fo + u) = 1 ^ 2 * (ip (lc nb (fun a => ν (85 + nL + a)) fun a => Wv (85 + nL + a))) (lc nb (fun a => ν (85 + nL + a)) fo) + 2 * 1 * (ip (lc nb (fun a => ν (85 + nL + a)) fun a => Wv (85 + nL + a))) u + HV (vv 3) ↑u ↑u
  have a := lo _ t1; have b := KL φ _ t2; rw [q1] at a; rw [q2] at b
  --> a : th * (ip (-1 • lc nW ν Y + u)) (-1 • lc nW ν Y + u) ≤ (-1) ^ 2 * (ip (lc nW ν H)) (lc nW ν Y) + 2 * -1 * (ip (lc nW ν H)) u + HV (vv 4) ↑u ↑u + ∑ i ∈ range 85, (ip (Wv i)) (-1 • lc nW ν Y + u) ^ 2
  --> b : 2 * (ip φ) (1 • lc nb (fun a => ν (85 + nL + a)) fo + u) ≤ Hh φ φ + (1 ^ 2 * (ip (lc nb (fun a => ν (85 + nL + a)) fun a => Wv (85 + nL + a))) (lc nb (fun a => ν (85 + nL + a)) fo) + 2 * 1 * (ip (lc nb (fun a => ν (85 + nL + a)) fun a => Wv (85 + nL + a))) u + HV (vv 3) ↑u ↑u)
  have hl := h_low B t
  --> hl : (1 - 624e-8) * kin ↑u ↑u - 12 * ui 2 ↑u ↑u - 3 * ui 3 ↑u ↑u ≤ form₁ vn ↑u ↑u
  have hs : HV (vv 4) u.1 u.1 + HV (vv 3) u.1 u.1 + par 2 * ip u u = (1 - 0.00000624) * kin u.1 u.1 - 12 * ui 2 u.1 u.1 - 3 * ui 3 u.1 u.1 := by
    simp only [HV_eq _ t.trial t.trial, ← ip_def]; simp [vv, cK, Zc]; /-> ⊢ (-par 2 - par 3) * (ip u) u + (par 0 + par 1) * kin ↑u ↑u + -(12 * ui 2 ↑u ↑u) + -(3 * ui 3 ↑u ↑u) + (par 3 * (ip u) u + (1 - 624e-8 - par 0 - par 1) * kin ↑u ↑u) + par 2 * (ip u) u = … -/ ring
  rw [eZ, ex, eG] at P; clear eZ ex eG q1 q2 t1 t2
  generalize (lc nW ν fun i => lc nF (Rc i) PF) = R at *
  --> R : ↥V1;  eR : R = lc nW ν H + lc 85 (fun k => (ip (Wv k)) (lc nW ν Y)) Wv - lc nW ν Wv
  generalize lc nW ν Y = y at *
  --> y : ↥V1
  --> a : th * (ip (-1 • y + u)) (-1 • y + u) ≤ (-1) ^ 2 * (ip (lc nW ν H)) y + 2 * -1 * (ip (lc nW ν H)) u + HV (vv 4) ↑u ↑u + ∑ i ∈ range 85, (ip (Wv i)) (-1 • y + u) ^ 2
  --> eR : R = lc nW ν H + lc 85 (fun k => (ip (Wv k)) y) Wv - lc nW ν Wv
  have c (χ) : 0 ≤ th * ip χ χ + 2 * ip R χ + 1 / th * ip R R := by
    have := ip_pos (th • χ + R); simp [ip_comm χ R] at this; field_simp; /-> this : 0 ≤ th * (th * (ip χ) χ + (ip R) χ) + (th * (ip R) χ + (ip R) R)  ⊢ 0 * th ≤ th * (th * (ip χ) χ + 2 * (ip R) χ) + (ip R) R -/ linarith
  have c := c ((-1:ℝ) • y + u)
  --> c : 0 ≤ th * (ip (-1 • y + u)) (-1 • y + u) + 2 * (ip R) (-1 • y + u) + 1 / th * (ip R) R
  have d : ip R ((-1:ℝ) • y + u) = _ := congrArg (ip · _) eR
  --> d : (ip R) (-1 • y + u) = (ip (lc nW ν H + lc 85 (fun k => (ip (Wv k)) y) Wv - lc nW ν Wv)) (-1 • y + u)
  rw [d] at c
  --> c : 0 ≤ th * (ip (-1 • y + u)) (-1 • y + u) + 2 * (ip (lc nW ν H + lc 85 (fun k => (ip (Wv k)) y) Wv - lc nW ν Wv)) (-1 • y + u) + 1 / th * (ip R) R
  generalize ip ((-1:ℝ) • y + u) ((-1:ℝ) • y + u) = z at a c
  --> z : ℝ
  --> a : th * z ≤ (-1) ^ 2 * (ip (lc nW ν H)) y + 2 * -1 * (ip (lc nW ν H)) u + HV (vv 4) ↑u ↑u + ∑ i ∈ range 85, (ip (Wv i)) (-1 • y + u) ^ 2
  --> c : 0 ≤ th * z + … + 1 / th * (ip R) R
  simp only [LinearMap.map_sub₂, LinearMap.map_add₂, lc_l ip _ 85] at c
  --> c : 0 ≤ th * z + 2 * ((ip (lc nW ν H)) (-1 • y + u) + ∑ i ∈ range 85, (ip (Wv i)) y * (ip (Wv i)) (-1 • y + u) - (ip (lc nW ν Wv)) (-1 • y + u)) + 1 / th * (ip R) R
  simp only [map_add, map_smul, smul_eq_mul] at a b c
  --> a : th * z ≤ … + ∑ i ∈ range 85, (-1 * (ip (Wv i)) y + (ip (Wv i)) u) ^ 2
  --> b : 2 * (1 * (ip φ) … + (ip φ) u) ≤ Hh φ φ + (1 ^ 2 * … (lc nb (fun a => ν (85 + nL + a)) fo) + 2 * 1 * (ip (lc nb (fun a => ν (85 + nL + a)) fun a => Wv (85 + nL + a))) u + HV (vv 3) ↑u ↑u)
  --> c : 0 ≤ th * z + 2 * (-1 * (ip (lc nW ν H)) y + (ip (lc nW ν H)) u + ∑ i ∈ range 85, (ip (Wv i)) y * (-1 * (ip (Wv i)) y + (ip (Wv i)) u) - (-1 * (ip (lc nW ν Wv)) y + (ip (lc nW ν Wv)) u)) + 1 / th * (ip R) R
  have e : ∑<85 i, (-1 * ip (Wv i) y + ip (Wv i) u) ^ 2 + 2 * ∑<85 i, ip (Wv i) y * (-1 * ip (Wv i) y + ip (Wv i) u) = ∑<85 i, ip (Wv i) u ^ 2 - ∑<85 i, ip (Wv i) y * ip (Wv i) y := by
    rw [mul_sum, ← sum_add_distrib, ← sum_sub_distrib]; /-> ⊢ ∑ x ∈ range 85, ((-1 * (ip (Wv x)) y + (ip (Wv x)) u) ^ 2 + 2 * ((ip (Wv x)) y * (-1 * (ip (Wv x)) y + (ip (Wv x)) u))) = ∑ x ∈ range 85, ((ip (Wv x)) u ^ 2 - (ip (Wv x)) y * (ip (Wv x)) y) -/ srg
  linarith [ip_comm φ u, ip_comm φ (lc nb (fun a => ν (85 + nL + a)) fo)]
end Z
end
end

-- Module Gem
def Gem.Facts : Prop :=
  (∀ «a» : ℕ, «a» < Numerics.«nP» → (∀ «d» : ℕ, «d» < (3 : ℕ) → (((Numerics.«ai» (Numerics.«ax» «a» «d»)) = (Numerics.«ppw» «a» «d»)) ∧ ((Numerics.«ah» (Numerics.«ax» «a» «d»)) = (Numerics.«psh» «a»))))) ∧
  (∀ «m» : ℕ, «m» < Numerics.«nM» → (((Numerics.«sm» «m») < … (the rest restates the numerics in Lean)
section
open Finset Real QM Function Numerics
noncomputable section
namespace Z
lemma ggm_p (k) : 0 ≤ ggm k := abs_nonneg _
def gp (k m : ℕ) : V2 := ⟨fun p => pr (gw m 0 / 2 % 2) (gw m 1 / 2 % 2) (gw m 2 / 2 % 2) (sa (gs k 0)) (sb (gs k 0)) p.1 * pr (gw m 0 % 2) (gw m 1 % 2) (gw m 2 % 2) (sa (gs k 1)) (sb (gs k 1)) p.2 * gk (ggm k) p,
  ((rapid1 (pr_trial (sa_p _)).rapid).ten (rapid1 (pr_trial (sa_p _)).rapid)).mulb (dm (gK (ggm_p k)))⟩
def gm (m : ℕ) : V2 := gp (m / 16) (m % 16)
def Gk (k : ℕ) : V2 := lc nM (Cg k) gm
lemma gk_mul (s t p) : gk (s + t) p = gk s p * gk t p := by simp only [gk, ← exp_add]; congr 1; /-> ⊢ -(s + t) * ‖p.1 - p.2‖ ^ 2 = -s * ‖p.1 - p.2‖ ^ 2 + -t * ‖p.1 - p.2‖ ^ 2 -/ ring
lemma gp_ap (k m x y) : (gp k m).1 (x, y) = p3 fun d => am (gw m d / 2 % 2) (sa (gs k 0)) (bz (d / 2) (sb (gs k 0))) (co x d) * am (gw m d % 2) (sa (gs k 1)) (bz (d / 2) (sb (gs k 1))) (co y d) * g1d (ggm k) (co x d) (co y d) := by
  rw [← p3_mul, ← p3_mul, ← gk3]; /-> ⊢ ↑(gp k m) (x, y) = ((p3 fun d => …) * p3 fun d => …) * gk (ggm k) (x, y) -/ rfl
lemma gg3_eq (c m n) : k2 (KS (4 + c)) (gm m) (gm n) = gg3 c m n := by
  rw [k2_kf, kf_KS]; refine sc fun u _ => congrArg _ ?_
  --> u : ℕ;  x✝ : u < kn (4 + c)
  --> ⊢ (kf (gK ⋯)) (mu2 (gm m) (gm n)) = gg2 c (m / 16) (n / 16) 0 (gw (m % 16) 0) (gw (n % 16) 0) u * gg2 c (m / 16) (n / 16) 0 (gw (m % 16) 1) (gw (n % 16) 1) u * gg2 c (m / 16) (n / 16) 1 (gw (m % 16) 2) (gw (n % 16) 2) u
  exact kf_pr (b := sb (gs (m / 16) 0) + sb (gs (n / 16) 0)) (d := sb (gs (m / 16) 1) + sb (gs (n / 16) 1)) (fun d => gw (m % 16) d / 2 % 2 + gw (n % 16) d / 2 % 2) (fun d => gw (m % 16) d % 2 + gw (n % 16) d % 2)
    (add_pos (sa_p (gs (m / 16) 0)) (sa_p (gs (n / 16) 0))) (add_pos (sa_p (gs (m / 16) 1)) (sa_p (gs (n / 16) 1))) _ (add_nonneg (ggm_p (m / 16)) (ggm_p (n / 16))) fun x y => by simp only [mu2, gm, gp, ← pr_mul, gk_mul]; /-> x y : Space  ⊢ (long) -/ ring
def hop (s : ℕ) : Op := if s = 0 then ⟨1, fun _ _ => 0, Bd.const 0, fun _ _ => rfl⟩ else ⟨0, fun x y => gk (ht s) (x, y), dm (gK (ht_p s).le), gk_comm⟩
lemma hop0 : (hop 0).f1 = ip := by ext a b; /-> a b : ↥V1  ⊢ ((hop 0).f1 a) b = (ip a) b -/ simp [Op.f1_def, hop, Op.ap, ip_def]
lemma hops (s a b) : (hop (s + 1)).f1 a b = kf (gK (ht_p (s + 1)).le) (ten a b) := by rw [Op.f1_def, Op.ex, kf_def']; /-> ⊢ (hop (s + 1)).e * (ip a) b + ∫ (x : Space) (y : Space), (hop (s + 1)).k x y * (↑a x * ↑b y) = ∫ (x : Space) (y : Space), ↑(gK ⋯) (x, y) * ↑((ten a) b) (x, y) -/ simp [hop, gK]
def HB : BF V1 := ∑<(nH + 1) s, hw s • (hop s).f1
lemma HB_ap (a b) : HB a b = ∑<(nH + 1) s, hw s * (hop s).f1 a b := by simp [HB]
lemma HB_eq (a b) : HB a b = Hh a b := by rw [HB_ap, sum_range_succ', hop0, add_comm]; /-> ⊢ hw 0 * (ip a) b + ∑ k ∈ range nH, hw (k + 1) * ((hop (k + 1)).f1 a) b = Hh a b -/ simp only [hops, Hh]
def HB2 : BF V2 := ∑<(nH + 1) s, hw s • (hop s).f2
lemma HB2_ap (a b) : HB2 a b = ∑<(nH + 1) s, hw s * (hop s).f2 a b := by simp [HB2]
def f0 (k d g x : ℕ) (y : ℝ) : ℝ := ∑<(ln0 g x) j, C0 k d g x j * am j (A0 k (ah x)) (B0 k (ah x) d) y
def fH (k s d g x : ℕ) (y : ℝ) : ℝ := ∑<(ln0 g x) j, C1 k s d g x j * am j (A0 k (ah x) * lam1 k (ah x) s) (B0 k (ah x) d * lam1 k (ah x) s) y
def T2f (k l d g h x y s : ℕ) : ℝ := ∑<(ln0 h y) j, C0 l d h y j * ∑<(ln0 g x) i, C1 k s d g x i * M1 (i + j) (A0 k (ah x) * lam1 k (ah x) s + A0 l (ah y)) (B0 k (ah x) d * lam1 k (ah x) s + B0 l (ah y) d)
lemma A0_p (k p) : 0 < A0 k p := by
  have := sa_p p; have := sa_p (gs k 0); have := sa_p (gs k 1); have := ggm_p k; unfold A0 lam0; /-> this✝² : 0 < sa p;  this✝¹ : 0 < sa (gs k 0);  this✝ : 0 < sa (gs k 1);  this : 0 ≤ ggm k  ⊢ 0 < sa (gs k 0) + (sa (gs k 1) + sa p) * (ggm k / (sa (gs k 1) + sa p + ggm k)) -/ positivity
lemma AA_p (k p s l q) : 0 < A0 k p * lam1 k p s + A0 l q := by
  have := A0_p k p; have := A0_p l q; have := ht_p s; unfold lam1; /-> this✝¹ : 0 < A0 k p;  this✝ : 0 < A0 l q;  this : 0 < ht s  ⊢ 0 < (A0 k p * if s = 0 then 1 else ht s / (A0 k p + ht s)) + A0 l q -/ split_ifs <;> positivity
lemma T2_int (k l d g h x y s) : ∫ z, f0 l d h y z * fH k s d g x z = T2f k l d g h x y s := by
  have P := AA_p k (ah x) s l (ah y)
  --> P : 0 < A0 k (ah x) * lam1 k (ah x) s + A0 l (ah y)
  simp only [T2f, ← M1_eq P]
  --> ⊢ … = ∑ x_1 ∈ range (ln0 h y), C0 l d h y x_1 * ∑ x_2 ∈ range (ln0 g x), C1 k s d g x x_2 * ∫ (x_3 : ℝ), am (x_2 + x_1) (A0 k (ah x) * lam1 k (ah x) s + A0 l (ah y)) (B0 k (ah x) d * lam1 k (ah x) s + B0 l (ah y) d) x_3
  rw [sc fun j _ => by rw [← isum fun _ => am_int P], ← isum fun _ => integrable_finsetSum _ fun _ _ => (am_int P).const_mul _]
  --> ⊢ … = ∫ (x_1 : ℝ), ∑ i ∈ range (ln0 h y), C0 l d h y i * ∑ i_1 ∈ range (ln0 g x), C1 k s d g x i_1 * am (i_1 + i) … … x_1
  congr 1; ext z; rw [f0, fH, sum_ms]; simp only [← am_mul, mul_sum]; /-> z : ℝ  ⊢ ∑ i ∈ range (ln0 h y), ∑ j ∈ range (ln0 g x), C0 l d h y i * am i (A0 l (ah y)) (B0 l (ah y) d) z * (C1 k s d g x j * am j (A0 k (ah x) * lam1 k (ah x) s) (B0 k (ah x) d * lam1 k (ah x) s) z) = ∑ x_1 ∈ range (ln0 h y), ∑ i ∈ range (ln0 g x), C0 l d h y x_1 * (C1 k s d g x i * (am i (A0 k (ah x) * lam1 k (ah x) s) (B0 k (ah x) d * lam1 k (ah x) s) z * am x_1 (A0 l (ah y)) (B0 l (ah y) d) z)) -/ srg
lemma T2_odd (k l g h x y s) (o : (g / 2 + g + ai x + (h / 2 + h + ai y)) % 2 = 1) : T2f k l 0 g h x y s = 0 := by
  have b (k p) : B0 k p 0 = 0 := by simp [B0, bz]
  have c0 (k g x j) (o : (g / 2 + g + ai x + j) % 2 = 1) : C0 k 0 g x j = 0 := by
    unfold C0; split_ifs; rfl; /-> h✝ : ¬j < g / 2 % 2  ⊢ cf (g % 2 + ai x) (j - g / 2 % 2) (sa (gs k 1) + sa (ah x)) (bz 0 (sb (gs k 1) + sb (ah x))) (ggm k) = 0 -/ exact cf_odd (by linarith [sa_p (gs k 1), sa_p (ah x), ggm_p k]) (by omega)
  have c1 (j) (o : (g / 2 + g + ai x + j) % 2 = 1) : C1 k s 0 g x j = 0 := by
    unfold C1; split_ifs; /-> h✝ : s = 0  ⊢ C0 k 0 g x j = 0 -/ exact c0 _ _ _ _ o
    --> h✝ : ¬s = 0  ⊢ ∑ i ∈ range (ln0 g x), C0 k 0 g x i * cf i j (A0 k (ah x)) (B0 k (ah x) 0) (ht s) = 0
    refine sum_eq_zero fun i _ => ?_
    --> i : ℕ;  x✝ : i ∈ range (ln0 g x)
    by_cases e : (i + j) % 2 = 1
    --> e : (i + j) % 2 = 1
    · rw [b, cf_odd (add_pos (A0_p ..) (ht_p _)) e, mul_zero]
    --> e : ¬(i + j) % 2 = 1
    · rw [c0 _ _ _ _ (by omega), zero_mul]
  refine sum_eq_zero fun j _ => ?_
  --> j : ℕ;  x✝ : j ∈ range (ln0 h y)
  --> ⊢ C0 l 0 h y j * ∑ i ∈ range (ln0 g x), C1 k s 0 g x i * M1 (i + j) (A0 k (ah x) * lam1 k (ah x) s + A0 l (ah y)) (B0 k (ah x) 0 * lam1 k (ah x) s + B0 l (ah y) 0) = 0
  by_cases e : (h / 2 + h + ai y + j) % 2 = 1; /-> e : (h / 2 + h + ai y + j) % 2 = 1 -/ rw [c0 _ _ _ _ e, zero_mul]
  --> e : ¬(h / 2 + h + ai y + j) % 2 = 1
  rw [sum_eq_zero, mul_zero]; intro i _
  --> i : ℕ;  a✝ : i ∈ range (ln0 g x)
  by_cases e : (i + j) % 2 = 1
  --> e : (i + j) % 2 = 1
  · simp [b, M1_odd (AA_p ..) e]
  --> e : ¬(i + j) % 2 = 1
  · rw [c1 _ (by omega), zero_mul]
def OB (o : ℕ) : BF V1 := if o = 2 then ip else HB
lemma OB_comm (o a b) : OB o a b = OB o b a := by unfold OB; split_ifs; exact ip_comm ..; /-> h✝ : ¬o = 2  ⊢ (HB a) b = (HB b) a -/ simp only [HB_ap, Op.f1_comm _ a]
def EB (o : ℕ) : BF V2 := ∑<nP a, ∑<nP b, Wp o a b • (OB o).compl₁₂ (ct.flip (pm a)) (ct.flip (pm b))
lemma EB_ap (o g h) : EB o g h = ∑<nP a, ∑<nP b, Wp o a b * OB o (ct g (pm a)) (ct h (pm b)) := by simp [EB]
lemma EB_comm (o g h) : EB o g h = EB o h g := by
  rw [EB_ap, EB_ap, sum_comm]; simp only [OB_comm o (ct g _), Wp]; /-> ⊢ ∑ x ∈ range nP, ∑ x_1 ∈ range nP, (Wr o x_1 x + Wr o x x_1) / 2 * ((OB o) ((ct h) (pm x))) ((ct g) (pm x_1)) = ∑ a ∈ range nP, ∑ b ∈ range nP, (Wr o a b + Wr o b a) / 2 * ((OB o) ((ct h) (pm a))) ((ct g) (pm b)) -/ srg
lemma EB_o (o g) : ∑<nb p, ∑<nb q, Wo o p q * OB o (ct g (fo p)) (ct g (fo q)) = EB o g g := by
  trans ∑<nP a, ∑<nP b, Wr o a b * OB o (ct g (pm a)) (ct g (pm b))
  --> ⊢ … = ∑ a ∈ range nP, ∑ b ∈ range nP, Wr o a b * ((OB o) ((ct g) (pm a))) ((ct g) (pm b))
  · simp only [fo, lc_map (ct g), lc_b, Wr, Wq]; exp_sum; prm [2,3,0,1]; /-> ⊢ ∑ x ∈ range nP, ∑ y ∈ range nP, ∑ x_1 ∈ range nb, ∑ x_2 ∈ range nb, Wo o x_1 x_2 * (Uo x_1 x * (Uo x_2 y * ((OB o) ((ct g) (pm x))) ((ct g) (pm y)))) = ∑ x ∈ range nP, ∑ x_1 ∈ range nP, ∑ x_2 ∈ range nb, ∑ i ∈ range nb, Uo x_2 x * (Wo o x_2 i * Uo i x_1) * ((OB o) ((ct g) (pm x))) ((ct g) (pm x_1)) -/ srg
  --> ⊢ ∑ a ∈ range nP, ∑ b ∈ range nP, Wr o a b * ((OB o) ((ct g) (pm a))) ((ct g) (pm b)) = ((EB o) g) g
  have : ∑<nP a, ∑<nP b, Wr o b a * OB o (ct g (pm a)) (ct g (pm b)) = ∑<nP a, ∑<nP b, Wr o a b * OB o (ct g (pm a)) (ct g (pm b)) := by
    rw [sum_comm]; /-> ⊢ ∑ y ∈ range nP, ∑ x ∈ range nP, Wr o y x * ((OB o) ((ct g) (pm x))) ((ct g) (pm y)) = … -/ exact sc fun _ _ => sc fun _ _ => by rw [OB_comm]
  simp only [EB_ap, Wp, div_mul_eq_mul_div, ← sum_div, add_mul, sum_add_distrib, this]; /-> ⊢ … = (∑ x ∈ range nP, ∑ x_1 ∈ range nP, Wr o x x_1 * ((OB o) ((ct g) (pm x))) ((ct g) (pm x_1)) + ∑ a ∈ range nP, ∑ b ∈ range nP, Wr o a b * ((OB o) ((ct g) (pm a))) ((ct g) (pm b))) / 2 -/ ring
variable (B : Bas.Facts) (F : Gem.Facts)
include F
lemma KS5 : KS 5 = kone := by
  obtain ⟨-, -, ⟨a, b, c⟩, -⟩ := F
  --> a : kn 5 = 1;  b : kte 5 0 = 0;  c : kw 5 0 = 1
  ext ⟨x, y⟩; /-> x y : Space  ⊢ ↑(KS 5) (x, y) = ↑kone (x, y) -/ simp [KS_ap, kS, a, kt, b, c, kone]
lemma Gk_sw {k} (h : k < nG) : sw (Gk k) = sg k • Gk k := by
  have H := F.2.1
  --> H : ∀ m < nM, sm m < nM ∧ sm (sm m) = m ∧ gs (sm m / 16) 0 = gs (m / 16) 1 ∧ gge (sm m / 16) = gge (m / 16) ∧ (∀ d < 3, gw (sm m % 16) d / 2 % 2 = gw (m % 16) d % 2) ∧ ∀ k < nG, Cg k (sm m) = sg k * Cg k m
  rw [Gk, lc_map, lc, lc, smul_sum]
  --> ⊢ ∑ i ∈ range nM, Cg k i • sw (gm i) = ∑ x ∈ range nM, sg k • Cg k x • gm x
  refine (sum_nbij' sm sm ?_ ?_ ?_ ?_ fun m hm => ?_).symm <;> try (intro m hm; rw [mem_range] at hm; simp [(H m hm).1, (H m hm).2.1])
  --> m : ℕ;  hm : m ∈ range nM  ⊢ sg k • Cg k m • gm m = Cg k (sm m) • sw (gm (sm m))
  obtain ⟨a, b, c, d, e, f⟩ := H m (mem_range.1 hm)
  --> a : sm m < nM;  b : sm (sm m) = m;  c : gs (sm m / 16) 0 = gs (m / 16) 1
  --> d : gge (sm m / 16) = gge (m / 16);  e : ∀ d < 3, gw (sm m % 16) d / 2 % 2 = gw (m % 16) d % 2
  --> f : ∀ k < nG, Cg k (sm m) = sg k * Cg k m
  obtain ⟨-, -, c', -, e', -⟩ := H _ a; rw [b] at c' e'
  --> c' : gs (m / 16) 0 = gs (sm m / 16) 1;  e' : ∀ d < 3, gw (m % 16) d / 2 % 2 = gw (sm m % 16) d % 2
  rw [f k h, mul_smul]; congr 2; ext ⟨x, y⟩
  --> x y : Space  ⊢ ↑(gm m) (x, y) = ↑(sw (gm (sm m))) (x, y)
  simp only [sw_ap, gm, gp, c, c', ggm, d, e 0 (by simp), e 1 (by simp), e 2 (by simp), e' 0 (by simp), e' 1 (by simp), e' 2 (by simp), gk_comm y x]; ring
lemma rg3_eq (m n) : HB2 (gm m) (gm n) = rg3 m n := by
  rw [HB2_ap, sum_range_succ', add_comm, rg3, ← gg3_eq, KS5 F]
  --> ⊢ hw 0 * ((hop 0).f2 (gm m)) (gm n) + ∑ k ∈ range nH, hw (k + 1) * ((hop (k + 1)).f2 (gm m)) (gm n) = hw 0 * ((k2 kone) (gm m)) (gm n) + ∑ s ∈ range nH, hw (s + 1) * (rg1 (m / 16) (n / 16) 0 (gw (m % 16) 0) (gw (n % 16) 0) (s + 1) * rg1 (m / 16) (n / 16) 0 (gw (m % 16) 1) (gw (n % 16) 1) (s + 1) * rg1 (m / 16) (n / 16) 1 (gw (m % 16) 2) (gw (n % 16) 2) (s + 1))
  refine congrArg₂ (· + ·) (by simp only [Op.f2_def, hop0, ip_def, ip2_def, sl_ap]) (sc fun s _ => congrArg _ ?_)
  --> s : ℕ;  x✝ : s < nH  ⊢ ((hop (s + 1)).f2 (gm m)) (gm n) = … * …
  change _ = p3 fun d => rg1 (m / 16) (n / 16) (d / 2) (gw (m % 16) d) (gw (n % 16) d) (s + 1)
  --> ⊢ ((hop (s + 1)).f2 (gm m)) (gm n) = p3 fun d => rg1 (m / 16) (n / 16) (d / 2) (gw (m % 16) d) (gw (n % 16) d) (s + 1)
  simp only [rg1, ← I3_eq (sa_p _) (sa_p _) (add_pos (sa_p _) (sa_p _)) (ht_p _) (ggm_p _) (ggm_p _)]
  rw [← int3, Op.f2_def]; congr 1; ext y; rw [← int6, hops, kf_def]; congr 1; ext z; congr 1; ext x
  --> y z x : Space  ⊢ (long)
  simp only [gK, ten_ap, sl_ap, gm, gp_ap, gk3, p3_mul, bz_add, ← am_mul]; congr 1; ext d; /-> d : ℕ  ⊢ (long) -/ ring
lemma ct_gp (k m) {a} (h : a < nP) (y) : (ct (gp k m) (pm a)).1 y = p3 fun d => f0 k (d / 2) (gw m d) (ax a d) (co y d) := by
  trans p3 fun d => ∫ z, am (gw m d / 2 % 2) (sa (gs k 0)) (bz (d / 2) (sb (gs k 0))) (co y d) * (am (gw m d % 2 + ppw a d) (sa (gs k 1) + sa (psh a)) (bz (d / 2) (sb (gs k 1) + sb (psh a))) z * g1d (ggm k) z (co y d))
  --> ⊢ ↑((ct (gp k m)) (pm a)) y = p3 fun d => ∫ (z : ℝ), am (gw m d / 2 % 2) (sa (gs k 0)) (bz (d / 2) (sb (gs k 0))) (co y d) * (am (gw m d % 2 + ppw a d) (sa (gs k 1) + sa (psh a)) (bz (d / 2) (sb (gs k 1) + sb (psh a))) z * g1d (ggm k) z (co y d))
  · rw [← int3, ct_ap]; congr 1; ext z; rw [gp_ap, pm_ap, pr3 (ppw a), p3_mul]; congr 1; ext d; rw [bz_add, ← am_mul, g1d_comm]; ring
  --> ⊢ (p3 fun d => ∫ (z : ℝ), am (gw m d / 2 % 2) (sa (gs k 0)) (bz (d / 2) (sb (gs k 0))) (co y d) * (am (gw m d % 2 + ppw a d) (sa (gs k 1) + sa (psh a)) (bz (d / 2) (sb (gs k 1) + sb (psh a))) z * g1d (ggm k) z (co y d))) = …
  refine p3_cg fun d hd => ?_
  --> d : ℕ;  hd : d < 3
  --> ⊢ ∫ (z : ℝ), am (gw m d / 2 % 2) (sa (gs k 0)) (bz (d / 2) (sb (gs k 0))) (co y d) * (am (gw m d % 2 + ppw a d) (sa (gs k 1) + sa (psh a)) (bz (d / 2) (sb (gs k 1) + sb (psh a))) z * g1d (ggm k) z (co y d)) = f0 k (d / 2) (gw m d) (ax a d) (co y d)
  rw [I2_in (add_pos (sa_p _) (sa_p _)) (ggm_p _), f0, ln0, sum_range_add _ (gw m d / 2 % 2), sum_eq_zero (s := range (gw m d / 2 % 2)) fun j hj => by rw [C0, if_pos (mem_range.1 hj), zero_mul]]
  simp [C0, F.1 a h d hd, A0, B0, lam0]
lemma e3_eq (k l m n s) {a b} (ha : a < nP) (hb : b < nP) : (hop s).f1 (ct (gp k m) (pm a)) (ct (gp l n) (pm b)) = p3 fun d => T2f k l (d / 2) (gw m d) (gw n d) (ax a d) (ax b d) s := by
  simp only [← T2_int]; rw [← int3, Op.f1_comm, Op.f1_def]; congr 1; ext y; rw [← p3_mul, ct_gp F _ _ hb]; congr 1
  --> y : Space
  --> ⊢ (hop s).ap (↑((ct (gp k m)) (pm a))) y = p3 fun d => fH k s (d / 2) (gw m d) (ax a d) (co y d)
  by_cases h : s = 0
  --> h : s = 0
  · simp [h, hop, Op.ap, ct_gp F _ _ ha, fH, f0, C1, lam1]
  --> h : ¬s = 0
  simp only [hop, h, if_false, Op.ap, zero_mul, zero_add, ct_gp F _ _ ha, gk3, p3_mul]
  --> ⊢ (∫ (y_1 : Space), p3 fun d => g1d (ht s) (co y d) (co y_1 d) * f0 k (d / 2) (gw m d) (ax a d) (co y_1 d)) = …
  rw [int3 fun d z => g1d (ht s) (co y d) z * f0 k (d / 2) (gw m d) (ax a d) z]; congr 1; ext d
  --> d : ℕ  ⊢ ∫ (x : ℝ), g1d (ht s) (co y d) x * f0 k (d / 2) (gw m d) (ax a d) x = …
  simp only [f0, mul_comm (g1d ..), sum_mul, mul_assoc, g1d_comm (co y d)]
  --> ⊢ ∫ (x : ℝ), ∑ x_1 ∈ range (ln0 (gw m d) (ax a d)), C0 k (d / 2) (gw m d) (ax a d) x_1 * (am x_1 (A0 k (ah (ax a d))) (B0 k (ah (ax a d)) (d / 2)) x * g1d (ht s) x (co y d)) = …
  rw [isum fun _ => amg_int (A0_p ..) (ht_p s).le _]; simp only [fH, C1, lam1, h, if_false, dot_mv]
  exact sc fun i hi => by rw [marg (A0_p ..) (ht_p s).le hi]
include B
lemma G3_eq (c k) {p q} (hp : p < nb) (hq : q < nb) : k2 (KS (4 + c)) (Gk k) (ten (fo p) (fo q)) = G3 c k q p := by
  refine fo_ex B hp (k2 _ _ ∘ₗ ten.flip _) (fun a => G2 c a k q) fun a ha _ => ?_
  --> a : ℕ;  ha : a < nP;  x✝ : pc a = oc p
  --> ⊢ ((k2 (KS (4 + c))) (Gk k) ∘ₗ ten.flip (fo q)) (pm a) = G2 c a k q
  refine fo_ex B hq (k2 _ _ ∘ₗ ten _) (fun b => G1 c a b k) fun b hb _ => ?_
  --> b : ℕ;  hb : b < nP;  x✝ : pc b = oc q
  --> ⊢ ((k2 (KS (4 + c))) (Gk k) ∘ₗ ten (pm a)) (pm b) = G1 c a b k
  rw [LinearMap.comp_apply, Gk, lc_l]; refine sc fun m _ => congrArg _ ?_
  --> m : ℕ;  x✝ : m < nM  ⊢ ((k2 (KS (4 + c))) (gm m)) ((ten (pm a)) (pm b)) = GP c a b m
  rw [k2_kf, kf_KS]; refine sc fun u hu => congrArg _ ?_
  --> u : ℕ;  hu : u < kn (4 + c)
  --> ⊢ (kf (gK ⋯)) (mu2 (gm m) ((ten (pm a)) (pm b))) = GI c (m / 16) 0 (gw (m % 16) 0) (ax a 0) (ax b 0) u * GI c (m / 16) 0 (gw (m % 16) 1) (ax a 1) (ax b 1) u * GI c (m / 16) 1 (gw (m % 16) 2) (ax a 2) (ax b 2) u
  rw [kf_pr (b := sb (gs (m / 16) 0) + sb (psh a)) (d := sb (gs (m / 16) 1) + sb (psh b)) (fun d => gw (m % 16) d / 2 % 2 + ppw a d) (fun d => gw (m % 16) d % 2 + ppw b d)
    (add_pos (sa_p (gs (m / 16) 0)) (sa_p (psh a))) (add_pos (sa_p (gs (m / 16) 1)) (sa_p (psh b))) _ (ggm_p (m / 16)) fun x y => by simp only [mu2, gm, gp, ← pr_mul, ten_ap, pm_ap]; ring]
  --> ⊢ (p3 fun k => I2 (gw (m % 16) k / 2 % 2 + ppw a k) (sa (gs (m / 16) 0) + sa (psh a)) (bz (k / 2) (sb (gs (m / 16) 0) + sb (psh a))) (gw (m % 16) k % 2 + ppw b k) (sa (gs (m / 16) 1) + sa (psh b)) (bz (k / 2) (sb (gs (m / 16) 1) + sb (psh b))) (ggm (m / 16) + kt (4 + c) u)) = …
  simp [p3, GI, hu, F.1 a ha, F.1 b hb]
lemma e3_ok (k l) : e3 k l = ∑<16 m, ∑<16 n, (∑<3 o, (EB o (gp k m) (gp l n) - Ed o (16 * k + m) (16 * l + n)) ^ 2) / (sce (16 * k + m) * sce (16 * l + n)) ^ 2 := by
  refine sc fun m _ => sc fun n _ => congrArg (· / _) ?_
  --> m : ℕ;  x✝¹ : m < 16;  n : ℕ;  x✝ : n < 16  ⊢ (long)
  let P a b s := p3 fun d => T2f k l (d / 2) (gw m d) (gw n d) (ax a d) (ax b d) s
  have v (o) {a b} (ha : a < nP) (hb : b < nP) : OB o (ct (gp k m) (pm a)) (ct (gp l n) (pm b)) = if o = 2 then P a b 0 else ∑<(nH + 1) s, hw s * P a b s := by
    simp only [P, ← e3_eq F _ _ _ _ _ ha hb, hop0, ← HB_ap, OB]; /-> ⊢ ((if o = 2 then ip else HB) ((ct (gp k m)) (pm a))) ((ct (gp l n)) (pm b)) = if o = 2 then (ip ((ct (gp k m)) (pm a))) ((ct (gp l n)) (pm b)) else (HB ((ct (gp k m)) (pm a))) ((ct (gp l n)) (pm b)) -/ split_ifs <;> rfl
  have Z := F.2.2.2.1
  --> Z : ∀ a < nP, ∀ b < nP, ∀ o < 3, pc a = pc b ∨ Wp o a b = 0  ⊢ (long)
  by_cases h : gc m = gc n
  --> h : gc m = gc n  ⊢ (long)
  · rw [if_pos h]; refine sc fun o ho => congrArg (fun x => (x - _) ^ 2) ?_
    --> o : ℕ;  ho : o < 3  ⊢ (long)
    rw [EB_ap]; refine sc fun a ha => ?_
    --> a : ℕ;  ha : a < nP  ⊢ (long)
    rw [sum_pc B (pc4 a) (fun b hb e => by rw [(Z a ha b hb o ho).resolve_left e.symm, zero_mul]) fun b hb _ => congrArg _ (v o ha hb)]
    refine sc fun t ht => congrArg _ (if_congr Iff.rfl rfl ((if_pos ht).trans (sc fun s _ => ?_)))
    --> t : ℕ;  ht : t < pcn (pc a);  s : ℕ;  x✝ : s < nH + 1  ⊢ (long)
    exact mul_left_comm ..
  --> h : ¬gc m = gc n  ⊢ (long)
  · rw [if_neg h]; refine sc fun o ho => ?_
    --> o : ℕ;  ho : o < 3
    --> ⊢ Ed o (16 * k + m) (16 * l + n) ^ 2 = (((EB o) (gp k m)) (gp l n) - Ed o (16 * k + m) (16 * l + n)) ^ 2
    rw [EB_ap, sum_eq_zero fun a ha => sum_eq_zero fun b hb => ?_]; /-> ⊢ Ed o (16 * k + m) (16 * l + n) ^ 2 = (0 - Ed o (16 * k + m) (16 * l + n)) ^ 2 -/ ring
    --> a : ℕ;  ha : a ∈ range nP;  b : ℕ;  hb : b ∈ range nP
    --> ⊢ Wp o a b * ((OB o) ((ct (gp k m)) (pm a))) ((ct (gp l n)) (pm b)) = 0
    rw [mem_range] at ha hb; rcases Z a ha b hb o ho with e | e; swap; /-> ha : a < nP;  hb : b < nP;  e : Wp o a b = 0  ⊢ (fun b => Wp o a b * ((OB o) ((ct (gp k m)) (pm a))) ((ct (gp l n)) (pm b))) b = 0 -/ simp [e]
    --> ha : a < nP;  hb : b < nP;  e : pc a = pc b
    --> ⊢ (fun b => Wp o a b * ((OB o) ((ct (gp k m)) (pm a))) ((ct (gp l n)) (pm b))) b = 0
    have this (s) : P a b s = 0 := by
      obtain o | o : (gw m 0 / 2 + gw m 0 + ai (ax a 0) + (gw n 0 / 2 + gw n 0 + ai (ax b 0))) % 2 = 1 ∨ (gw m 1 / 2 + gw m 1 + ai (ax a 1) + (gw n 1 / 2 + gw n 1 + ai (ax b 1))) % 2 = 1 := by
        rw [(F.1 a ha 0 (by simp)).1, (F.1 a ha 1 (by simp)).1, (F.1 b hb 0 (by simp)).1, (F.1 b hb 1 (by simp)).1]; unfold gc at h; unfold pc at e
        --> h : ¬(gw m 0 / 2 + gw m 0) % 2 + 2 * ((gw m 1 / 2 + gw m 1) % 2) = (gw n 0 / 2 + gw n 0) % 2 + 2 * ((gw n 1 / 2 + gw n 1) % 2)
        --> e : ppw a 0 % 2 + 2 * (ppw a 1 % 2) = ppw b 0 % 2 + 2 * (ppw b 1 % 2)
        --> ⊢ (gw m 0 / 2 + gw m 0 + ppw a 0 + (gw n 0 / 2 + gw n 0 + ppw b 0)) % 2 = 1 ∨ (gw m 1 / 2 + gw m 1 + ppw a 1 + (gw n 1 / 2 + gw n 1 + ppw b 1)) % 2 = 1
        have k (a b c d e f g i : ℕ) (h : ¬a % 2 + 2 * (b % 2) = c % 2 + 2 * (d % 2)) (k : e % 2 + 2 * (f % 2) = g % 2 + 2 * (i % 2)) : (a + e + (c + g)) % 2 = 1 ∨ (b + f + (d + i)) % 2 = 1 := by
          clear * - h k; have : e % 2 = g % 2 := by omega
          have : f % 2 = i % 2 := by omega
          by_cases a % 2 = c % 2; right; omega; left; /-> h✝ : ¬a % 2 = c % 2  ⊢ (a + e + (c + g)) % 2 = 1 -/ omega
        exact k _ _ _ _ _ _ _ _ h e
      all_goals simp [P, p3, T2_odd _ _ _ _ _ _ _ o]
    simp [v o ha hb, this]
lemma EB_le {o} (ho : o < 3) (c) : EB o (lc nM c gm) (lc nM c gm) ≤ quad nM (fun m n => Ed o m n + if m = n then err3 * sce m ^ 2 else 0) c := by
  have sp := F.2.2.2.2.1
  --> sp : ∀ m < nM, 0 < sce m
  let D m n := (EB o (gm m) (gm n) - Ed o m n) / (sce m * sce n)
  have Ds (m n) : D m n = D n m := by simp only [D, EB_comm o (gm m), Ed, max_comm m, min_comm m, mul_comm]
  have b (k l) : ∑<16 m, ∑<16 n, D (16 * k + m) (16 * l + n) ^ 2 ≤ e3 k l := by
    rw [e3_ok B F]; refine sum_le_sum fun m hm => sum_le_sum fun n hn => ?_
    --> m : ℕ;  hm : m ∈ range 16;  n : ℕ;  hn : n ∈ range 16
    --> ⊢ D (16 * k + m) (16 * l + n) ^ 2 ≤ (∑ o ∈ range 3, (((EB o) (gp k m)) (gp l n) - Ed o (16 * k + m) (16 * l + n)) ^ 2) / (sce (16 * k + m) * sce (16 * l + n)) ^ 2
    have g (k m) (h : m ∈ range 16) : gm (16 * k + m) = gp k m := by rw [mem_range] at h; unfold gm; /-> h : m < 16  ⊢ gp ((16 * k + m) / 16) ((16 * k + m) % 16) = gp k m -/ congr 1 <;> omega
    simp only [D, div_pow, g k m hm, g l n hn]; gcongr
    --> ⊢ … ≤ ∑ o ∈ range 3, (((EB o) (gp k m)) (gp l n) - Ed o (16 * k + m) (16 * l + n)) ^ 2
    exact single_le_sum (f := fun o => (EB o _ _ - Ed o _ _) ^ 2) (fun _ _ => sq_nonneg _) (mem_range.2 ho)
  have s16 (f : ℕ → ℝ) : ∑<nM m, f m = ∑<nK k, ∑<16 m, f (16 * k + m) := by rw [← sum_range_div_mod]; /-> ⊢ ∑ m ∈ range nM, f m = ∑ p ∈ range (nK * 16), f (16 * (p / 16) + p % 16) -/ simp only [Nat.div_add_mod, nM]
  have t : ∑<nM m, ∑<nM n, D m n ^ 2 ≤ 2 * ∑<nK k, ∑<nK l, e3t k l := by
    simp only [s16]; swp 1; rw [two_mul]; nth_rw 2 [sum_comm (f := e3t)]; simp only [← sum_add_distrib]
    --> ⊢ ∑ x ∈ range nK, ∑ y ∈ range nK, ∑ x_1 ∈ range 16, ∑ m ∈ range 16, D (16 * x + x_1) (16 * y + m) ^ 2 ≤ ∑ x ∈ range nK, ∑ x_1 ∈ range nK, (e3t x x_1 + e3t x_1 x)
    refine sum_le_sum fun k _ => sum_le_sum fun l _ => ?_
    --> k : ℕ;  x✝¹ : k ∈ range nK;  l : ℕ;  x✝ : l ∈ range nK
    --> ⊢ ∑ x ∈ range 16, ∑ m ∈ range 16, D (16 * k + x) (16 * l + m) ^ 2 ≤ e3t k l + e3t l k
    have x := b k l; have y := b l k; rw [sum_comm] at y; simp only [Ds (16 * l + _)] at y
    --> x : ∑ m ∈ range 16, ∑ n ∈ range 16, D (16 * k + m) (16 * l + n) ^ 2 ≤ e3 k l
    --> y : ∑ x ∈ range 16, ∑ x_1 ∈ range 16, D (16 * k + x) (16 * l + x_1) ^ 2 ≤ e3 l k
    have : 0 ≤ ∑<16 m, ∑<16 n, D (16 * k + m) (16 * l + n) ^ 2 := by positivity
    unfold e3t; /-> ⊢ … ≤ (if l ≤ k then e3 k l else 0) + if k ≤ l then e3 l k else 0 -/ split_ifs <;> linarith
  have q := (le_abs_self _).trans (abs_le_sqrt ((quad_sq_le (n := nM) (A := D) fun m => sce m * c m).trans (mul_le_mul_of_nonneg_right t (sq_nonneg _))))
  --> q : (quad nM D fun m => sce m * c m) ≤ √((2 * ∑ k ∈ range nK, ∑ l ∈ range nK, e3t k l) * (∑ i ∈ range nM, (sce i * c i) ^ 2) ^ 2)
  rw [sqrt_mul' _ (sq_nonneg _), sqrt_sq (by positivity), ← err3] at q
  --> q : (quad nM D fun m => sce m * c m) ≤ err3 * ∑ i ∈ range nM, (sce i * c i) ^ 2
  rw [lc_q, quad_add, quad_diagonal, ← sub_le_iff_le_add', ← quad_sub]
  --> ⊢ quad nM (fun i j => ((EB o) (gm i)) (gm j) - Ed o i j) c ≤ ∑ i ∈ range nM, err3 * sce i ^ 2 * c i ^ 2
  refine le_trans (le_of_eq (sc fun m hm => sc fun n hn => ?_)) (q.trans (le_of_eq ?_))
  --> m : ℕ;  hm : m < nM;  n : ℕ;  hn : n < nM
  --> ⊢ c m * … m n * c n = (fun m => sce m * c m) m * D m n * (fun m => sce m * c m) n
  · have := sp m hm; have := sp n hn; simp only [D]; /-> this✝ : 0 < sce m;  this : 0 < sce n  ⊢ c m * (((EB o) (gm m)) (gm n) - Ed o m n) * c n = sce m * c m * ((((EB o) (gm m)) (gm n) - Ed o m n) / (sce m * sce n)) * (sce n * c n) -/ field_simp
  --> ⊢ err3 * ∑ i ∈ range nM, (sce i * c i) ^ 2 = ∑ i ∈ range nM, err3 * sce i ^ 2 * c i ^ 2
  · exp_sum; /-> ⊢ ∑ i ∈ range nM, err3 * (sce i * c i) ^ 2 = ∑ i ∈ range nM, err3 * sce i ^ 2 * c i ^ 2 -/ srg
end Z
end
end

-- Module Er
section

end

-- Module Pair
def Pair.Facts : Prop :=
  ((∀ «u» : ℕ, «u» < (Numerics.«kn» (4 : ℕ)) → (((Numerics.«kw» (4 : ℕ) «u») ≤ (0 : ℝ)) ∨ ((Numerics.«kt» (4 : ℕ) «u») = (0 : ℝ)))) ∧ (((100000 : ℝ) ≤ (Numerics.«kS» (4 : ℕ) (Numerics.«rm» (1700000 : ℕ)))) ∧ (∀ «i» : ℕ, «i» < (1700000 : ℕ) → ((Numerics.«rm» («i» + (1 : ℕ))) … (the rest restates the numerics in Lean)
section
open Finset Real QM Function Numerics
noncomputable section
namespace Z
def tK (a b : V1) : Ker := ⟨_, ((dm a).ten (dm b)).b2⟩
lemma kf_tK (a b c d) : kf (tK a b) (ten c d) = ip a c * ip b d := by rw [← ip2_ten, ip2_def, kf_def]; /-> ⊢ ∫ (y : Space) (x : Space), ↑(tK a b) (x, y) * ↑((ten c) d) (x, y) = ∫ (z : Space) (y : Space), ↑((ten a) b) (y, z) * ↑((ten c) d) (y, z) -/ rfl
def GK : Ker := ∑<nH s, hw (s + 1) • gK (ht_p (s + 1)).le - ∑<nb c, ∑<nb d, Xd c d • tK (fo c) (fo d)
def GO : Op := ⟨hw 0, fun x y => GK.1 (x, y), dm GK, fun x y => by
  --> ⊢ ↑GK (x, y) = ↑GK (y, x)
  simp [GK, gK, tK, gk_comm x y]; swp 0; /-> ⊢ ∑ y_1 ∈ range nb, ∑ x_1 ∈ range nb, Xd x_1 y_1 * (↑(fo x_1) x * ↑(fo y_1) y) = ∑ x_1 ∈ range nb, ∑ x_2 ∈ range nb, Xd x_1 x_2 * (↑(fo x_1) y * ↑(fo x_2) x) -/ exact sc fun a _ => sc fun b _ => by rw [Xd, Xd, max_comm, min_comm]; /-> a : ℕ;  x✝¹ : a < nb;  b : ℕ;  x✝ : b < nb  ⊢ Xe (max a b) (min a b) * (↑(fo b) x * ↑(fo a) y) = Xe (max a b) (min a b) * (↑(fo a) y * ↑(fo b) x) -/ ring⟩
lemma GO1 (a b) : GO.f1 a b = HB a b - ∑<nb c, ∑<nb d, ip (fo c) a * Xd c d * ip (fo d) b := by
  trans hw 0 * ip a b + kf GK (ten a b); rw [Op.f1_def, Op.ex, kf_def']; /-> ⊢ GO.e * (ip a) b + ∫ (x : Space) (y : Space), GO.k x y * (↑a x * ↑b y) = hw 0 * (ip a) b + ∫ (x : Space) (y : Space), ↑GK (x, y) * ↑((ten a) b) (x, y) -/ rfl
  --> ⊢ hw 0 * (ip a) b + (kf GK) ((ten a) b) = …
  simp [GK, HB_eq, Hh, kf_tK, add_sub_assoc]; /-> ⊢ ∑ x ∈ range nb, ∑ x_1 ∈ range nb, Xd x x_1 * ((ip (fo x)) a * (ip (fo x_1)) b) = … -/ srg
lemma GO2 (g) : GO.f2 g g = HB2 g g + EB 2 (sw g) (sw g) := by
  have I (c d) := ((dm (ct (sw g) (fo c))).mulb (dm (ct (sw g) (fo d))).b1).i1
  --> I : ∀ (c d : ℕ), Integrable (fun x => ↑((ct (sw g)) (fo c)) x * ↑((ct (sw g)) (fo d)) x) volume
  have J (c) := integrable_finsetSum (range nb) fun d _ => (I c d).const_mul (Wo 2 c d)
  --> J : ∀ (c : ℕ), Integrable (fun a => ∑ i ∈ range nb, Wo 2 c i * (↑((ct (sw g)) (fo c)) a * ↑((ct (sw g)) (fo i)) a)) volume
  rw [← EB_o, HB2_ap]; simp only [Op.f2_def, OB, if_true, ip_def]
  --> ⊢ ∫ (y : Space), (GO.f1 ((sl y) g)) ((sl y) g) = (∑ s ∈ range (nH + 1), hw s * ∫ (y : Space), ((hop s).f1 ((sl y) g)) ((sl y) g)) + ∑ x ∈ range nb, ∑ x_1 ∈ range nb, Wo 2 x x_1 * ∫ (x_2 : Space), ↑((ct (sw g)) (fo x)) x_2 * ↑((ct (sw g)) (fo x_1)) x_2
  rw [sc (n := nb) fun c _ => (isum (I c)).symm, ← integral_finsetSum _ fun c _ => J c, ← isum fun s => (hop s).i2 g g, ← integral_add (integrable_finsetSum _ fun s _ => ((hop s).i2 g g).const_mul _) (integrable_finsetSum _ fun c _ => J c)]
  --> ⊢ … = ∫ (a : Space), ∑ i ∈ range (nH + 1), hw i * ((hop i).f1 ((sl a) g)) ((sl a) g) + ∑ i ∈ range nb, ∑ i_1 ∈ range nb, Wo 2 i i_1 * (↑((ct (sw g)) (fo i)) a * ↑((ct (sw g)) (fo i_1)) a)
  congr 1; ext y; simp only [GO1, HB_ap, ct_ip, sw_sw, Wo, if_true, sub_eq_add_neg, ← sum_neg_distrib, ip_comm (fo _), add_right_inj]; /-> y : Space  ⊢ ∑ x ∈ range nb, ∑ x_1 ∈ range nb, -((ip ((sl y) g)) (fo x) * Xd x x_1 * (ip ((sl y) g)) (fo x_1)) = ∑ x ∈ range nb, ∑ i ∈ range nb, -Xd x i * ((ip ((sl y) g)) (fo x) * (ip ((sl y) g)) (fo i)) -/ srg
def pj (Y : ℕ → ℕ → ℝ) : V2 →ₗ[ℝ] V2 := ∑<nb a, ten.flip (fo a) ∘ₗ ct.flip (lc nb (Y a) fo)
lemma pj_ap (Y g) : pj Y g = ∑<nb a, ten (ct g (lc nb (Y a) fo)) (fo a) := by simp [pj]
def TT (α : ℝ) (Y : ℕ → ℕ → ℝ) : V2 →ₗ[ℝ] V2 := α • .id + pj Y
lemma TT_ap (α Y g) : TT α Y g = α • g + pj Y g := rfl
abbrev TA := TT 0 YA
abbrev TV := TT (1 / 2) YV
lemma TAV (g) : TA g + TV g = (1 / 2 : ℝ) • (g + pj Up0 g) := by
  have : pj YA g + pj YV g = (1 / 2 : ℝ) • pj Up0 g := by
    simp only [pj_ap, lc, map_sum, LinearMap.map_sum₂, map_smul, LinearMap.map_smul₂, smul_sum, ← sum_add_distrib, YV, LinearMap.sum_apply, LinearMap.smul_apply]
    --> ⊢ ∑ x ∈ range nb, ∑ x_1 ∈ range nb, (YA x x_1 • (ten ((ct g) (fo x_1))) (fo x) + (Up0 x x_1 / 2 - YA x x_1) • (ten ((ct g) (fo x_1))) (fo x)) = ∑ x ∈ range nb, ∑ x_1 ∈ range nb, (1 / 2) • Up0 x x_1 • (ten ((ct g) (fo x_1))) (fo x)
    exact sc fun _ _ => sc fun _ _ => by module
  rw [TT_ap, TT_ap, smul_add, ← this]; /-> ⊢ 0 • g + (pj YA) g + ((1 / 2) • g + (pj YV) g) = (1 / 2) • g + ((pj YA) g + (pj YV) g) -/ module
def Tt : V2 →ₗ[ℝ] V2 := (.id - sw ∘ₗ pj Up0 ∘ₗ sw) ∘ₗ (TA + TV)
lemma Tt_ap (g) : Tt g = (TA g + TV g) - sw (pj Up0 (sw (TA g + TV g))) := rfl
def uu (p : ℕ) : V1 := lc nb (Up0 p) fo
def QQ : V1 →ₗ[ℝ] V1 := .id - ∑<nb a, (ip.flip (uu a)).smulRight (fo a)
def PP (g : V2) : V2 := ∑<nb p, ∑<nb q, ip2 g (ten (uu p) (uu q)) • ten (fo p) (fo q)
lemma Tt_sum (g) : Tt g + sw (Tt (sw g)) = g - PP g := by
  have a : pj Up0 (sw (pj Up0 g)) = sw (PP g) := by simp [pj_ap, PP, ip_ct, uu]; /-> ⊢ ∑ x ∈ range nb, ∑ x_1 ∈ range nb, ((k2 kone) g) ((ten (lc nb (Up0 x_1) fo)) (lc nb (Up0 x) fo)) • (ten (fo x)) (fo x_1) = ∑ x ∈ range nb, ∑ x_1 ∈ range nb, (ip2 g) ((ten (lc nb (Up0 x) fo)) (lc nb (Up0 x_1) fo)) • (ten (fo x_1)) (fo x) -/ exact sum_comm
  have b : pj Up0 (sw (pj Up0 (sw g))) = PP g := by simp [pj_ap, PP, ip_ct, uu, ip2_sw]
  simp only [Tt_ap, TAV]; simp only [map_add, map_sub, map_smul, sw_sw, a, b]; /-> ⊢ (1 / 2) • (g + (pj Up0) g) - (1 / 2) • (sw ((pj Up0) (sw g)) + PP g) + ((1 / 2) • (g + sw ((pj Up0) (sw g))) - (1 / 2) • ((pj Up0) g + PP g)) = g - PP g -/ module
def ee (P : ℕ) : V2 := ten (fo (P / nL)) (fo (P % nL))
def bm (k : ℕ) : V2 := lc nq (Ld · k) ee
def cg (P : ℕ) : V2 := lc nq (Dd P) ee + lc nG (Ld P) Gk
def cst (o : ℕ) (g : V2) : ℝ := cw o 0 * GO.f2 (TA g) (TA g) + cw o 1 * GO.f2 (TV g) (TV g) + cw o 2 * GO.f2 (TA g) (TV g)
lemma dmq {P} (h : P < nq) : P / nL < nL ∧ P % nL < nL := ⟨Nat.div_lt_of_lt_mul h, Nat.mod_lt _ (Nat.pos_of_lt_mul_left h)⟩
lemma sum_q (f : ℕ → ℕ → ℝ) : ∑<nq P, f (P / nL) (P % nL) = ∑<nL p, ∑<nL q, f p q := sum_range_div_mod ..
lemma sum_q' (f : ℕ → ℝ) : ∑<nq P, f P = ∑<nL p, ∑<nL q, f (p * nL + q) := by rw [← sum_q]; /-> ⊢ ∑ P ∈ range nq, f P = ∑ P ∈ range nq, f (P / nL * nL + P % nL) -/ simp only [Nat.div_add_mod']
lemma dmq' (p) {q} (h : q < nL) : (p * nL + q) / nL = p ∧ (p * nL + q) % nL = q := by
  rw [add_comm, Nat.add_mul_div_right _ _ (by omega), Nat.add_mul_mod_self_right, Nat.div_eq_of_lt h, Nat.mod_eq_of_lt h]; /-> ⊢ 0 + p = p ∧ q = q -/ simp
lemma quad_sg (A l) : quad nG A (fun k => sg k * l k) = quad nG (fun k l => sg k * sg l * A k l) l := by unfold quad; /-> ⊢ ∑ i ∈ range nG, ∑ j ∈ range nG, (fun k => sg k * l k) i * A i j * (fun k => sg k * l k) j = ∑ i ∈ range nG, ∑ j ∈ range nG, l i * (fun k l => sg k * sg l * A k l) i j * l j -/ srg
lemma Ck_q (o l) : quad nM (Cq o) (fun m => ∑<nG k, l k * Cg k m) = quad nG (Ck o) l := quad_lin ..
lemma Gk_lc (l) : lc nG l Gk = lc nM (fun m => ∑<nG k, l k * Cg k m) gm := lc_lc ..
lemma K_ok (P : Pair.Facts) (y z) (h : y ≠ z) : 0 < (KS 4).1 (y, z) ∧ 1 ≤ (1 / ‖y - z‖ + 0.00001) * (KS 4).1 (y, z) := by
  obtain ⟨a, b, c⟩ := P.1
  --> a : ∀ u < kn 4, kw 4 u ≤ 0 ∨ kt 4 u = 0;  b : 100000 ≤ kS 4 (rm 1700000)
  --> c : ∀ i < 1700000, rm (i + 1) ≤ kS 4 (rm i)
  rw [KS_ap]; have p := norm_sub_pos_iff.2 h; generalize ‖y - z‖ = r at *
  --> r : ℝ;  p : 0 < r  ⊢ 0 < kS 4 r ∧ 1 ≤ (1 / r + 1e-5) * kS 4 r
  have mo (i) (h : rm i ≤ r) : kS 4 (rm i) ≤ kS 4 r := sum_le_sum fun u hu => by
    --> i : ℕ;  h : rm i ≤ r;  u : ℕ;  hu : u ∈ range (kn 4)
    --> ⊢ kw 4 u * rexp (-kt 4 u * rm i ^ 2) ≤ kw 4 u * rexp (-kt 4 u * r ^ 2)
    rcases a u (mem_range.1 hu) with e | e
    --> e : kw 4 u ≤ 0
    · have : 0 ≤ rm i := by unfold rm; /-> ⊢ 0 ≤ if i = 0 then 0 else rexp (↑i * 1e-5 - 8) -/ split_ifs <;> positivity
      have := kt_p 4 u
      --> this : 0 ≤ kt 4 u
      refine mul_le_mul_of_nonpos_left ?_ e; simp only [neg_mul]; /-> ⊢ rexp (-(kt 4 u * r ^ 2)) ≤ rexp (-(kt 4 u * rm i ^ 2)) -/ gcongr
    --> e : kt 4 u = 0
    · simp [e]
  have : 0 < 1 / r := by positivity
  rcases le_total r (rm 1700000) with l | l
  --> l : r ≤ rm 1700000
  · obtain ⟨i, hi, x, y⟩ := exists_mesh_cell (x := r) rm (m := 1700000) (by simp) ⟨by simpa [rm] using p.le, l⟩
    --> h : y✝ ≠ z;  i : ℕ;  hi : i < 1700000;  x : rm i ≤ r;  y : r ≤ rm (i + 1)
    have k := (y.trans (c i hi)).trans (mo i x)
    --> k : r ≤ kS 4 r
    have := (one_le_div p).2 k
    --> this : 1 ≤ kS 4 r / r
    exact ⟨by linarith, by rw [add_mul, one_div_mul_eq_div]; /-> ⊢ 1 ≤ kS 4 r / r + 1e-5 * kS 4 r -/ linarith⟩
  --> l : rm 1700000 ≤ r
  · have := b.trans (mo _ l); /-> this : 100000 ≤ kS 4 r -/ exact ⟨by linarith, by nlinarith⟩
variable (B : Bas.Facts)
include B
lemma ct_pj (Y g) {a} (h : a < nb) : ct (pj Y g) (fo a) = ct g (lc nb (Y a) fo) := by
  rw [pj_ap, LinearMap.map_sum₂, sc fun b hb => by rw [ct_ten, fo_on B b hb a h]]; /-> ⊢ ∑ i ∈ range nb, rd i a • (ct g) (lc nb (Y i) fo) = (ct g) (lc nb (Y a) fo) -/ simp [rd, h]
lemma TT_b (α β Y X g) : GO.f2 (TT α Y g) (TT β X g) = α * β * GO.f2 g g + ∑<nb a, ∑<nb b, (α * X a b + β * Y b a + ∑<nb c, Y c a * X c b) * GO.f1 (ct g (fo a)) (ct g (fo b)) := by
  have e (h X) : GO.f2 h (pj X g) = ∑<nb a, GO.f1 (ct h (fo a)) (ct g (lc nb (X a) fo)) := by simp only [pj_ap, map_sum, Op.f2_ten]
  have e1 : α * GO.f2 g (pj X g) = ∑<nb a, ∑<nb b, α * X a b * GO.f1 (ct g (fo a)) (ct g (fo b)) := by simp only [e, lc_map (ct g), lc_r, mul_sum, mul_assoc]
  have e2 : β * GO.f2 (pj Y g) g = ∑<nb a, ∑<nb b, β * Y b a * GO.f1 (ct g (fo a)) (ct g (fo b)) := by
    rw [GO.f2_comm, e]; simp only [lc_map (ct g), lc_r, mul_sum, mul_assoc]; swp 0; /-> ⊢ ∑ y ∈ range nb, ∑ x ∈ range nb, β * (Y x y * (GO.f1 ((ct g) (fo x))) ((ct g) (fo y))) = ∑ x ∈ range nb, ∑ x_1 ∈ range nb, β * (Y x_1 x * (GO.f1 ((ct g) (fo x))) ((ct g) (fo x_1))) -/ exact sc fun _ _ => sc fun _ _ => by rw [GO.f1_comm]
  have e3 : GO.f2 (pj Y g) (pj X g) = ∑<nb a, ∑<nb b, (∑<nb c, Y c a * X c b) * GO.f1 (ct g (fo a)) (ct g (fo b)) := by
    rw [e, sc fun a h => by rw [ct_pj B _ _ h]]; simp only [lc_map (ct g), lc_b]; exp_sum; prm [2,0,1]; /-> ⊢ ∑ x ∈ range nb, ∑ y ∈ range nb, ∑ x_1 ∈ range nb, Y x_1 x * (X x_1 y * (GO.f1 ((ct g) (fo x))) ((ct g) (fo y))) = ∑ x ∈ range nb, ∑ x_1 ∈ range nb, ∑ i ∈ range nb, Y i x * X i x_1 * (GO.f1 ((ct g) (fo x))) ((ct g) (fo x_1)) -/ srg
  simp only [add_mul, sum_add_distrib, ← e1, ← e2, ← e3, TT_ap, map_add, map_smul, LinearMap.add_apply, LinearMap.smul_apply, smul_eq_mul]; /-> ⊢ β * (α * (GO.f2 g) g + (GO.f2 ((pj Y) g)) g) + (α * (GO.f2 g) ((pj X) g) + (GO.f2 ((pj Y) g)) ((pj X) g)) = α * β * (GO.f2 g) g + (α * (GO.f2 g) ((pj X) g) + β * (GO.f2 ((pj Y) g)) g + (GO.f2 ((pj Y) g)) ((pj X) g)) -/ ring
lemma g_sw (F : Gem.Facts) (l) : sw (lc nG l Gk) = lc nG (fun k => sg k * l k) Gk := by
  rw [lc_map]; /-> ⊢ (lc nG l fun i => sw (Gk i)) = lc nG (fun k => sg k * l k) Gk -/ exact sc fun k h => by simp only [Gk_sw F h, smul_smul, mul_comm]
lemma cst_le (F : Gem.Facts) (O : One.Facts) {o} (ho : o < 2) (l) : cst o (lc nG l Gk) ≤ quad nG (Ce o) l := by
  have a (g) : cst o g = cw o 1 / 4 * GO.f2 g g + ∑<nb a, ∑<nb b, Wo o a b * GO.f1 (ct g (fo a)) (ct g (fo b)) := by
    have : Wo o = fun a b => cw o 0 * (0 * YA a b + 0 * YA b a + ∑<nb c, YA c a * YA c b) + cw o 1 * (1 / 2 * YV a b + 1 / 2 * YV b a + ∑<nb c, YV c a * YV c b) + cw o 2 * (0 * YV a b + 1 / 2 * YA b a + ∑<nb c, YA c a * YV c b) := by
      ext a b; rw [Wo, if_neg ho.ne]; /-> a b : ℕ  ⊢ cw o 0 * ∑ c ∈ range nb, YA c a * YA c b + cw o 1 * ((YV a b + YV b a) / 2 + ∑ c ∈ range nb, YV c a * YV c b) + cw o 2 * (YA b a / 2 + ∑ c ∈ range nb, YA c a * YV c b) = … -/ ring
    simp only [cst, TT_b B, this, add_mul (cw o _ * _ + _), add_mul (cw o _ * _), mul_assoc (cw o _), sum_add_distrib (s := range nb), ← mul_sum]; ring
  have b := EB_o o (lc nG l Gk); rw [OB, if_neg ho.ne] at b
  --> b : ∑ p ∈ range nb, ∑ q ∈ range nb, Wo o p q * (HB ((ct (lc nG l Gk)) (fo p))) ((ct (lc nG l Gk)) (fo q)) = ((EB o) (lc nG l Gk)) (lc nG l Gk)
  have fi : ∑<nb a, ∑<nb b, Wo o a b * ∑<nb c, ∑<nb d, ip (fo c) (ct (lc nG l Gk) (fo a)) * Xd c d * ip (fo d) (ct (lc nG l Gk) (fo b)) = quad nG (fun k l => ∑<nb a, ∑<nb c, G3 1 k a c * GV o l a c) l := by
    have e {c a} (hc : c < nb) (ha : a < nb) : ip (fo c) (ct (lc nG l Gk) (fo a)) = ∑<nG k, l k * G3 1 k a c := by
      rw [ip_comm, ip_ct, lc_l, ← KS5 F]; /-> ⊢ ∑ i ∈ range nG, l i * ((k2 (KS 5)) (Gk i)) ((ten (fo c)) (fo a)) = ∑ k ∈ range nG, l k * G3 1 k a c -/ simp only [← G3_eq B F 1 _ hc ha]
    rw [sc fun a ha => sc fun b hb => congrArg _ (sc fun c hc => sc fun d hd => by rw [e hc ha, e hd hb, sum_mul, sum_ms])]
    --> ⊢ ∑ i ∈ range nb, ∑ i_1 ∈ range nb, Wo o i i_1 * ∑ i_2 ∈ range nb, ∑ i_3 ∈ range nb, ∑ i_4 ∈ range nG, ∑ j ∈ range nG, l i_4 * G3 1 i_4 i i_2 * Xd i_2 i_3 * (l j * G3 1 j i_1 i_3) = …
    simp only [quad, GV, GX]; exp_sum; prm [2,4,3,5,0,1]; /-> ⊢ ∑ x ∈ range nG, ∑ y ∈ range nG, ∑ x_1 ∈ range nb, ∑ x_2 ∈ range nb, ∑ x_3 ∈ range nb, ∑ x_4 ∈ range nb, Wo o x_1 x_3 * (l x * G3 1 x x_1 x_2 * Xd x_2 x_4 * (l y * G3 1 y x_3 x_4)) = ∑ x ∈ range nG, ∑ x_1 ∈ range nG, ∑ x_2 ∈ range nb, ∑ x_3 ∈ range nb, ∑ x_4 ∈ range nb, ∑ i ∈ range nb, l x * (G3 1 x x_2 x_3 * (Wo o x_2 x_4 * (Xd x_3 i * G3 1 x_1 x_4 i))) * l x_1 -/ srg
  rw [a, GO2]; simp only [GO1, mul_sub, sum_sub_distrib]; rw [b, fi, g_sw B F]
  --> ⊢ cw o 1 / 4 * ((HB2 (lc nG l Gk)) (lc nG l Gk) + ((EB 2) (lc nG (fun k => sg k * l k) Gk)) (lc nG (fun k => sg k * l k) Gk)) + (((EB o) (lc nG l Gk)) (lc nG l Gk) - quad nG (fun k l => ∑ a ∈ range nb, ∑ c ∈ range nb, G3 1 k a c * GV o l a c) l) ≤ quad nG (Ce o) l
  unfold Ce; rw [quad_sub, quad_add, quad_mul, ← quad_sg, ← Ck_q, ← Ck_q]; simp only [Gk_lc]
  have p : 0 ≤ cw o 1 := by have := O.1.2.2.2.2.2; simp [cw]; /-> this : 0 < par 4  ⊢ 0 ≤ if o = 0 then 1 + 6 * par 4 else 1 -/ split_ifs <;> positivity
  have x := EB_le B F (o := o) (by omega) fun m => ∑<nG k, l k * Cg k m
  --> x : ((EB o) (lc nM (fun m => ∑ k ∈ range nG, l k * Cg k m) gm)) (lc nM (fun m => ∑ k ∈ range nG, l k * Cg k m) gm) ≤ quad nM (fun m n => Ed o m n + if m = n then err3 * sce m ^ 2 else 0) fun m => ∑ k ∈ range nG, l k * Cg k m
  --> ⊢ (long)
  have y := EB_le B F (o := 2) (by omega) fun m => ∑<nG k, sg k * l k * Cg k m
  --> y : ((EB 2) (lc nM (fun m => ∑ k ∈ range nG, sg k * l k * Cg k m) gm)) (lc nM (fun m => ∑ k ∈ range nG, sg k * l k * Cg k m) gm) ≤ quad nM (fun m n => Ed 2 m n + if m = n then err3 * sce m ^ 2 else 0) fun m => ∑ k ∈ range nG, sg k * l k * Cg k m
  --> ⊢ (long)
  unfold Cq; simp only [if_neg ho.ne, if_neg (show o ≠ 3 by omega), if_neg (show 2 ≠ 3 by omega), if_true, zero_mul, zero_add, lc_q HB2, rg3_eq F]
  rw [quad_add (A := fun m n => _ * rg3 m n), quad_mul]; linarith [mul_le_mul_of_nonneg_left y p]
theorem lowr (E : Eri.Facts) (O : One.Facts) (F : Gem.Facts) (P : Pair.Facts) (ψ : VN) (t : Test ψ.1) (n : ∫ x, ψ.1 x ^ 2 = 1) :
    22.5 + 8 * (par 2 - 42 * par 5) - 28 * 0.00001 + ∑<nL p, ∑<nL q, Md p q * (∑ i, g1 ψ i (fo p) (fo q)) + 42 * par 5 * (∑<6 a, ∑ i, g1 ψ i (fo a) (fo a))
      + (∑<nq p, ∑<nq q, WW p q * ∑ i, ∑ j ∈ univ.erase i, g2 ψ i j (ee p) (ee q)) / 2 ≤ (molecule 8 4 nuclei).energy ψ.1 := by
  obtain ⟨s1, s2, s3, -⟩ := szs B
  --> s1 : 6 ≤ nL;  s2 : nL ≤ nC;  s3 : nC ≤ nb
  have hK := K_ok P
  --> hK : ∀ (y z : Space), y ≠ z → 0 < ↑(KS 4) (y, z) ∧ 1 ≤ (1 / ‖y - z‖ + 1e-5) * ↑(KS 4) (y, z)
  obtain ⟨-, ⟨q1, q2⟩, ⟨ls, ss⟩, ⟨l0, lp⟩, -⟩ := P
  --> q1 : ∀ c < 4, ∀ t < qcn c, qls c t < nq ∧ qps (qls c t) = t ∧ qcl (qls c t) = c
  --> q2 : ∀ a < nq, qps a < qcn (qcl a) ∧ qls (qcl a) (qps a) = a
  --> ls : ∀ p < nL, ∀ q < nL, ∀ k < nG, Ld (q * nL + p) k = sg k * Ld (p * nL + q) k
  --> ss : ∀ k < nG, sg k * sg k = 1;  l0 : 0 ≤ par 5;  lp : psd nq fun P Q => par 5 * dl P Q - LL P Q
  have cut (f : ℕ → ℝ) (h : ∀ a, uu a = 0 → f a = 0) : ∑<nb a, f a = ∑<nL a, f a :=
    (sum_subset (range_mono (s2.trans s3)) fun a _ n => h a (by rw [mem_range] at n; simp [uu, lc, Up0, n])).symm
  have ob (u φ : V1) (t : Test u.1) : par 2 * ip u u + quad nL Md (fun p => ip (fo p) u) - 2 * ip u (QQ φ) - GO.f1 φ φ ≤ form₁ vn u.1 u.1 := by
    have q (φ) : ip u (QQ φ) = ip u φ - ∑<nL p, ip (fo p) u * ∑<nb a, Ue p a * ip (fo a) φ := by
      simp [QQ]; rw [cut _ fun a h => by simp [h]]; refine sc fun p h => ?_
      --> p : ℕ;  h : p < nL
      --> ⊢ (ip φ) (uu p) * (ip u) (fo p) = (ip (fo p)) u * ∑ a ∈ range nb, Ue p a * (ip (fo a)) φ
      rw [mul_comm, ip_comm u, ip_comm φ, uu, lc_l]; /-> ⊢ (ip (fo p)) u * ∑ i ∈ range nb, Up0 p i * (ip (fo i)) φ = … -/ simp only [Up0, h, if_true]
    have := onebody B O u (-φ) t
    --> this : (par 2 * (ip u) u + quad nL Md fun p => (ip (fo p)) u) + 2 * ((ip u) (-φ) - ∑ p ∈ range nL, (ip (fo p)) u * ∑ a ∈ range nb, Ue p a * (ip (fo a)) (-φ)) - (Hh (-φ) (-φ) - quad nb Xd fun a => (ip (fo a)) (-φ)) ≤ form₁ vn ↑u ↑u
    rw [← q, ← HB_eq, quad.eq_1 nb, ← GO1] at this; simp only [map_neg, LinearMap.neg_apply] at this; /-> this : (par 2 * (ip u) u + quad nL Md fun p => (ip (fo p)) u) + 2 * -(ip u) (QQ φ) - - -(GO.f1 φ) φ ≤ form₁ vn ↑u ↑u -/ linarith
  let L (u : V2) (k : ℕ) := ip2 (bm k) u
  have eL (u) : L u = fun k => ∑<nq P, ip2 (ee P) u * Ld P k := by ext k; /-> k : ℕ  ⊢ L u k = ∑ P ∈ range nq, (ip2 (ee P)) u * Ld P k -/ simp only [L, bm, lc_l, mul_comm]
  have ml (T : V2 →ₗ[ℝ] V2) (u) : ∑<nG m, ip2 (bm m) u • T (Gk m) = T (lc nG (L u) Gk) := (lc_map ..).symm
  refine nbody GO (fun a => ?_) (n := nG) (f := fo) (fun a _ b _ => fo_on B a (by omega) b (by omega)) (tA := fun k => TA (Gk k)) (tV := fun k => TV (Gk k)) (tt := fun k => Tt (Gk k)) (b := bm) (cg := cg)
    (fun m a h => ?_) O.1.2.2.2.2.2 (fun u => ?_) QQ (fun m y => ?_) Md WW ob (KS 4) hK (fun u => 2 * ip2 u (Tt (lc nG (L u) Gk)) + cst 0 (lc nG (L u) Gk)) (fun u => ?_) (fun u => ?_) ψ t n
  --> a : ↥V1  ⊢ 0 ≤ (GO.f1 a) a
  · simpa [quad, form₁, pd] using ob 0 a ⟨contDiff_const, .zero⟩
  --> m a : ℕ;  h : a < 6  ⊢ (ct (TV (Gk m))) (fo a) = 0
  · have : YV a = fun b => if a = b then -(1 / 2) else 0 := by ext b; simp only [YV, YA, h, if_true, dl_eq, rd]; /-> b : ℕ  ⊢ Up0 a b / 2 - ((if a = b then 1 else 0) + Up0 a b) / 2 = if a = b then -(1 / 2) else 0 -/ split_ifs <;> ring
    rw [TT_ap, LinearMap.map_add₂, ct_pj B _ _ (by omega), this]; /-> ⊢ (ct ((1 / 2) • Gk m)) (fo a) + (ct (Gk m)) (lc nb (fun b => if a = b then -(1 / 2) else 0) fo) = 0 -/ simp [lc, show a < nb by omega]
  --> u : ↥V2
  --> ⊢ (par 4)⁻¹ * (GO.f2 (∑ m ∈ range nG, (ip2 (bm m)) u • TA (Gk m))) (∑ m ∈ range nG, (ip2 (bm m)) u • TA (Gk m)) + (GO.f2 (∑ m ∈ range nG, (ip2 (bm m)) u • TV (Gk m))) (∑ m ∈ range nG, (ip2 (bm m)) u • TV (Gk m)) ≤ par 5 * (ip2 u) u
  · simp only [ml]; have a := cst_le B F O (o := 1) (by simp) (L u)
    --> a : cst 1 (lc nG (L u) Gk) ≤ quad nG (Ce 1) (L u)
    --> ⊢ (par 4)⁻¹ * (GO.f2 (TA (lc nG (L u) Gk))) (TA (lc nG (L u) Gk)) + (GO.f2 (TV (lc nG (L u) Gk))) (TV (lc nG (L u) Gk)) ≤ par 5 * (ip2 u) u
    have b := quad_le lp fun P => ip2 (ee P) u
    --> b : (quad nq LL fun P => (ip2 (ee P)) u) ≤ quad nq (fun i j => par 5 * dl i j) fun P => (ip2 (ee P)) u
    conv_rhs at a => rw [eL, quad_lin]
    --> a : cst 1 (lc nG (L u) Gk) ≤ quad nq (fun a b => ∑ i ∈ range nG, Ld a i * ∑ j ∈ range nG, Ld b j * Ce 1 i j) fun P => (ip2 (ee P)) u
    have c := ip2_pos (u - lc nq (fun P => ip2 (ee P) u) ee)
    --> c : 0 ≤ (ip2 (u - lc nq (fun P => (ip2 (ee P)) u) ee)) (u - lc nq (fun P => (ip2 (ee P)) u) ee)
    simp only [map_sub, LinearMap.sub_apply, lc_q, k2_comm kone u (lc ..)] at c
    --> c : 0 ≤ (ip2 u) u - (ip2 (lc nq (fun P => (ip2 (ee P)) u) ee)) u - (((k2 kone) (lc nq (fun P => (ip2 (ee P)) u) ee)) u - quad nq (fun i j => (ip2 (ee i)) (ee j)) fun P => (ip2 (ee P)) u)
    rw [lc_l, quad_congr (B := rd) fun P hP Q hQ => by
      --> c : 0 ≤ (ip2 u) u - ∑ i ∈ range nq, (ip2 (ee i)) u * (ip2 (ee i)) u - (∑ i ∈ range nq, (ip2 (ee i)) u * (ip2 (ee i)) u - …)
      --> P : ℕ;  hP : P < nq;  Q : ℕ;  hQ : Q < nq  ⊢ (ip2 (ee P)) (ee Q) = rd P Q
      have := dmq hP; have := dmq hQ
      --> this✝ : P / nL < nL ∧ P % nL < nL;  this : Q / nL < nL ∧ Q % nL < nL
      rw [ee, ee, ip2_ten, fo_on B _ (by omega) _ (by omega), fo_on B _ (by omega) _ (by omega)]
      --> ⊢ rd (P / nL) (Q / nL) * rd (P % nL) (Q % nL) = rd P Q
      simp only [rd, ite_zero_mul_ite_zero, mul_one]; exact if_congr (Nat.ext_div_mod_iff ..).symm rfl rfl] at c
    --> c : 0 ≤ (ip2 u) u - ∑ i ∈ range nq, (ip2 (ee i)) u * (ip2 (ee i)) u - (∑ i ∈ range nq, (ip2 (ee i)) u * (ip2 (ee i)) u - quad nq rd fun P => (ip2 (ee P)) u)
    rw [quad_mul, dl_eq] at b; simp only [quad_rd, sq] at b c
    --> b : (quad nq LL fun P => (ip2 (ee P)) u) ≤ par 5 * ∑ x ∈ range nq, (ip2 (ee x)) u * (ip2 (ee x)) u
    --> c : 0 ≤ … - (… - ∑ x ∈ range nq, (ip2 (ee x)) u * (ip2 (ee x)) u)
    refine le_trans (by simp [cst, cw]) (a.trans (b.trans (mul_le_mul_of_nonneg_left (by linarith) l0)))
  --> m : ℕ;  y : Space  ⊢ (sl y) (Tt (Gk m)) = QQ ((sl y) (TA (Gk m) + TV (Gk m)))
  · rw [Tt_ap]; generalize TA (Gk m) + TV (Gk m) = g; /-> g : ↥V2  ⊢ (sl y) (g - sw ((pj Up0) (sw g))) = QQ ((sl y) g) -/ simp [QQ, pj_ap, ct_ip, uu]
  --> u : ↥V2  ⊢ (long)
  · simp only [ml]; /-> ⊢ 2 * (ip2 u) (Tt (lc nG (L u) Gk)) + cst 0 (lc nG (L u) Gk) = 2 * (ip2 u) (Tt (lc nG (L u) Gk)) + (7 * (GO.f2 (TA (lc nG (L u) Gk))) (TA (lc nG (L u) Gk)) + (1 + 6 * par 4) * (GO.f2 (TV (lc nG (L u) Gk))) (TV (lc nG (L u) Gk)) + 2 * (GO.f2 (TA (lc nG (L u) Gk))) (TV (lc nG (L u) Gk))) -/ simp [cst, cw]
  --> u : ↥V2
  --> ⊢ (quad nq WW fun p => (ip2 (ee p)) u) + (2 * (ip2 u) (Tt (lc nG (L u) Gk)) + cst 0 (lc nG (L u) Gk)) + (2 * (ip2 (sw u)) (Tt (lc nG (L (sw u)) Gk)) + cst 0 (lc nG (L (sw u)) Gk)) + ((k2 (KS 4)) (∑ p ∈ range nq, (ip2 (ee p)) u • cg p)) (∑ p ∈ range nq, (ip2 (ee p)) u • cg p) ≤ 2 * (ip2 u) (∑ p ∈ range nq, (ip2 (ee p)) u • cg p)
  have Ls : lc nG (L (sw u)) Gk = lc nG (fun k => sg k * L u k) Gk := lc_cg (fun k hk => by
    --> k : ℕ;  hk : k < nG  ⊢ L (sw u) k = sg k * L u k
    simp only [eL, sum_q', mul_sum]; swp 0; refine sc fun p hp => sc fun q hq => ?_
    --> p : ℕ;  hp : p < nL;  q : ℕ;  hq : q < nL
    --> ⊢ (ip2 (ee (q * nL + p))) (sw u) * Ld (q * nL + p) k = sg k * ((ip2 (ee (p * nL + q))) u * Ld (p * nL + q) k)
    rw [ls p hp q hq k hk, ← ip2_sw]; simp only [ee, dmq' _ hp, dmq' _ hq, sw_ten]; ring) fun _ _ => rfl
  have c1 := cst_le B F O (o := 0) (by simp) (L u)
  --> c1 : cst 0 (lc nG (L u) Gk) ≤ quad nG (Ce 0) (L u)
  have c2 := cst_le B F O (o := 0) (by simp) fun k => sg k * L u k
  --> c2 : cst 0 (lc nG (fun k => sg k * L u k) Gk) ≤ quad nG (Ce 0) fun k => sg k * L u k
  have ts := congrArg (ip2 u) (Tt_sum (lc nG (L u) Gk))
  --> ts : (ip2 u) (Tt (lc nG (L u) Gk) + sw (Tt (sw (lc nG (L u) Gk)))) = (ip2 u) (lc nG (L u) Gk - PP (lc nG (L u) Gk))
  rw [map_add, map_sub, ← ip2_sw, g_sw B F] at ts; rw [quad_sg] at c2
  --> c2 : cst 0 (lc nG (fun k => sg k * L u k) Gk) ≤ quad nG (fun k l => sg k * sg l * Ce 0 k l) (L u)
  --> ts : (ip2 u) (Tt (lc nG (L u) Gk)) + (ip2 (sw u)) (Tt (lc nG (fun k => sg k * L u k) Gk)) = (ip2 u) (lc nG (L u) Gk) - (ip2 u) (PP (lc nG (L u) Gk))
  beta_reduce; rw [Ls]
  --> ⊢ … + (2 * (ip2 (sw u)) (Tt (lc nG (fun k => sg k * L u k) Gk)) + cst 0 (lc nG (fun k => sg k * L u k) Gk)) + … ≤ …
  have eL := eL u; clear ml Ls; generalize L u = l at *
  --> l : ℕ → ℝ;  c1 : cst 0 (lc nG l Gk) ≤ quad nG (Ce 0) l
  --> c2 : cst 0 (lc nG (fun k => sg k * l k) Gk) ≤ quad nG (fun k l => sg k * sg l * Ce 0 k l) l
  --> ts : (ip2 u) (Tt (lc nG l Gk)) + (ip2 (sw u)) (Tt (lc nG (fun k => sg k * l k) Gk)) = (ip2 u) (lc nG l Gk) - (ip2 u) (PP (lc nG l Gk))
  --> eL : l = fun k => ∑ P ∈ range nq, (ip2 (ee P)) u * Ld P k
  --> ⊢ … + (2 * (ip2 u) (Tt (lc nG l Gk)) + cst 0 (lc nG l Gk)) + (2 * (ip2 (sw u)) (Tt (lc nG (fun k => sg k * l k) Gk)) + cst 0 (lc nG (fun k => sg k * l k) Gk)) + … ≤ …
  obtain ⟨v, hv⟩ : ∃ v : ℕ → ℝ, ∀ P, ip2 (ee P) u = v P := ⟨_, fun _ => rfl⟩
  simp only [hv] at eL ⊢
  --> eL : l = fun k => ∑ x ∈ range nq, v x * Ld x k
  --> ⊢ (quad nq WW fun p => v p) + … + … + ((k2 (KS 4)) (∑ x ∈ range nq, v x • cg x)) (∑ x ∈ range nq, v x • cg x) ≤ 2 * (ip2 u) (∑ x ∈ range nq, v x • cg x)
  have eg : ∑<nq p, v p • cg p = lc nq v (fun P => lc nq (Dd P) ee) + lc nG l Gk := by rw [eL, ← lc_lc]; simp only [cg, smul_add, sum_add_distrib]; /-> ⊢ ∑ x ∈ range nq, v x • lc nq (Dd x) ee + ∑ x ∈ range nq, v x • lc nG (Ld x) Gk = (lc nq v fun P => lc nq (Dd P) ee) + lc nq v fun i => lc nG (Ld i) Gk -/ rfl
  have ds (P) (f : ℕ → ℝ) : ∑<nq Q, Dd P Q * f Q = ∑<(qcn (qcl P)) t, Dt P t * f (qls (qcl P) t) :=
    sum_ls (cl := qcl) (c := qcl P) (q1 (qcl P) (xo_eq (oc4 _) (oc4 _))) (fun i hi (e : qcl i = qcl P) => by rw [← e]; exact q2 i hi) _ fun i _ n => by rw [Dd, if_neg (Ne.symm n), zero_mul]
  have er {P Q} (hP : P < nq) (hQ : Q < nq) : k2 (KS 4) (ee P) (ee Q) = Rm P Q := by
    rw [k2_kf, ee, ee, mu2_ten]
    --> ⊢ (kf (KS 4)) ((ten ((mu (fo (P / nL))) (fo (Q / nL)))) ((mu (fo (P % nL))) (fo (Q % nL)))) = Rm P Q
    exact eri_ok B E 4 nL s2 Er0 ErR Er2 Er1 Er3 Er4 (fun _ _ _ _ => rfl) (fun _ _ => rfl) (fun _ _ _ => rfl) (fun _ _ => rfl) (fun _ _ _ => rfl) (fun _ _ _ => rfl) (dmq hP).1 (dmq hQ).1 (dmq hP).2 (dmq hQ).2
  have q1 (P) := q1 (qcl P) (xo_eq (oc4 _) (oc4 _))
  --> q1 : ∀ (P t : ℕ), t < qcn (qcl P) → qls (qcl P) t < nq ∧ qps (qls (qcl P) t) = t ∧ qcl (qls (qcl P) t) = qcl P
  have k1 (P Q) : k2 (KS 4) (lc nq (Dd P) ee) (lc nq (Dd Q) ee) = if qcl P = qcl Q then ∑<(qcn (qcl P)) s, Dt P s * DR Q s else 0 := by
    rw [lc_b]; simp only [ds]; rw [sc fun s hs => congrArg _ (sc fun t ht => by rw [er (q1 P s hs).1 (q1 Q t ht).1])]
    --> ⊢ ∑ i ∈ range (qcn (qcl P)), Dt P i * ∑ i_1 ∈ range (qcn (qcl Q)), Dt Q i_1 * Rm (qls (qcl P) i) (qls (qcl Q) i_1) = …
    split_ifs with h
    --> h : qcl P = qcl Q
    --> ⊢ ∑ i ∈ range (qcn (qcl P)), Dt P i * ∑ i_1 ∈ range (qcn (qcl Q)), Dt Q i_1 * Rm (qls (qcl P) i) (qls (qcl Q) i_1) = ∑ s ∈ range (qcn (qcl P)), Dt P s * DR Q s
    · rw [h]; /-> ⊢ ∑ i ∈ range (qcn (qcl Q)), Dt P i * ∑ i_1 ∈ range (qcn (qcl Q)), Dt Q i_1 * Rm (qls (qcl Q) i) (qls (qcl Q) i_1) = ∑ s ∈ range (qcn (qcl Q)), Dt P s * DR Q s -/ exact sc fun s hs => by simp only [DR, hs, if_true, Rt, (q1 Q s hs).2.2]
    --> h : ¬qcl P = qcl Q
    --> ⊢ ∑ i ∈ range (qcn (qcl P)), Dt P i * ∑ i_1 ∈ range (qcn (qcl Q)), Dt Q i_1 * Rm (qls (qcl P) i) (qls (qcl Q) i_1) = 0
    · refine sum_eq_zero fun s hs => mul_eq_zero_of_right _ (sum_eq_zero fun t ht => mul_eq_zero_of_right _ (if_neg ?_))
      --> s : ℕ;  hs : s ∈ range (qcn (qcl P));  t : ℕ;  ht : t ∈ range (qcn (qcl Q))
      --> ⊢ ¬xo (oc (qls (qcl P) s / nL)) (oc (qls (qcl Q) t / nL)) = xo (oc (qls (qcl P) s % nL)) (oc (qls (qcl Q) t % nL))
      rw [← (q1 P s (mem_range.1 hs)).2.2, ← (q1 Q t (mem_range.1 ht)).2.2] at h
      --> h : ¬qcl (qls (qcl P) s) = qcl (qls (qcl Q) t)
      have x : ∀ a < 4, ∀ b < 4, ∀ c < 4, ∀ d < 4, xo a b ≠ xo c d → xo a c ≠ xo b d := by decide +kernel
      exact x _ (oc4 _) _ (oc4 _) _ (oc4 _) _ (oc4 _) h
  have k3 : ip2 u (lc nq v fun P => lc nq (Dd P) ee) = quad nq Dd v := by simp only [lc_r, k2_comm kone u (ee _), hv, quad, mul_sum, mul_assoc]
  have k4 : k2 (KS 4) (lc nG l Gk) (lc nG l Gk) = quad nG (Ck 3) l := by rw [Gk_lc, lc_q, ← Ck_q]; /-> ⊢ (quad nM (fun i j => ((k2 (KS 4)) (gm i)) (gm j)) fun m => ∑ k ∈ range nG, l k * Cg k m) = quad nM (Cq 3) fun m => ∑ k ∈ range nG, l k * Cg k m -/ exact quad_congr (fun m _ n _ => gg3_eq 0 m n) _
  have k5 : k2 (KS 4) (lc nG l Gk) (lc nq v fun P => lc nq (Dd P) ee) = ∑<nG k, l k * ∑<nq Q, v Q * ∑<(qcn (qcl Q)) t, Dt Q t * G3 0 k (qls (qcl Q) t % nL) (qls (qcl Q) t / nL) := by
    rw [lc_b]; simp only [lc_r, ds]; /-> ⊢ ∑ x ∈ range nG, l x * ∑ x_1 ∈ range nq, v x_1 * ∑ t ∈ range (qcn (qcl x_1)), Dt x_1 t * ((k2 (KS 4)) (Gk x)) (ee (qls (qcl x_1) t)) = … -/ exact sc fun k _ => congrArg _ (sc fun Q _ => congrArg _ (sc fun t ht => congrArg _ (by have := dmq (q1 Q t ht).1; /-> k : ℕ;  x✝¹ : k < nG;  Q : ℕ;  x✝ : Q < nq;  t : ℕ;  ht : t < qcn (qcl Q);  this : qls (qcl Q) t / nL < nL ∧ qls (qcl Q) t % nL < nL  ⊢ ((k2 (KS 4)) (Gk k)) (ee (qls (qcl Q) t)) = G3 0 k (qls (qcl Q) t % nL) (qls (qcl Q) t / nL) -/ exact G3_eq B F 0 k (by omega) (by omega))))
  have k6 : ip2 u (PP (lc nG l Gk)) = ∑<nG k, l k * ∑<nq Q, v Q * ∑<nb a, Up0 (Q / nL) a * GU k (Q % nL) a := by
    simp only [PP, map_sum, map_smul, smul_eq_mul]
    --> ⊢ ∑ x ∈ range nb, ∑ x_1 ∈ range nb, (ip2 (lc nG l Gk)) ((ten (uu x)) (uu x_1)) * (ip2 u) ((ten (fo x)) (fo x_1)) = …
    rw [cut _ fun a h => by simp [h], sc fun p _ => cut _ fun a h => by simp [h], ← sum_q]
    --> ⊢ ∑ P ∈ range nq, (ip2 (lc nG l Gk)) ((ten (uu (P / nL))) (uu (P % nL))) * (ip2 u) ((ten (fo (P / nL))) (fo (P % nL))) = …
    simp only [lc_l, dot_mv]; refine sc fun k _ => congrArg _ (sc fun Q _ => ?_)
    --> k : ℕ;  x✝¹ : k < nG;  Q : ℕ;  x✝ : Q < nq
    --> ⊢ (ip2 (Gk k)) ((ten (uu (Q / nL))) (uu (Q % nL))) * (ip2 u) ((ten (fo (Q / nL))) (fo (Q % nL))) = …
    rw [mul_comm, ← hv, k2_comm kone u]; refine congrArg _ ((lc_b (ten.compr₂ (ip2 (Gk k))) ..).trans (sc fun a ha => congrArg _ (sc fun b hb => congrArg _ ?_)))
    --> a : ℕ;  ha : a < nb;  b : ℕ;  hb : b < nb  ⊢ ((ten.compr₂ (ip2 (Gk k))) (fo a)) (fo b) = G3 1 k b a
    rw [← G3_eq B F 1 k ha hb, KS5 F]; /-> ⊢ ((ten.compr₂ (ip2 (Gk k))) (fo a)) (fo b) = ((k2 kone) (Gk k)) ((ten (fo a)) (fo b)) -/ rfl
  have k7 : quad nq (fun P Q => ∑<nG k, Ld P k * LA Q k) v = 2 * ip2 u (PP (lc nG l Gk)) - 2 * k2 (KS 4) (lc nG l Gk) (lc nq v fun P => lc nq (Dd P) ee) - quad nG (fun k l => Ck 3 k l + (Ce 0 k l + sg k * sg l * Ce 0 k l)) l := by
    rw [← dot_lin, k5, k6, quad]; simp only [LA, mul_sub, sum_sub_distrib, mul_left_comm _ (2:ℝ), ← mul_sum _ _ (2:ℝ), eL, sub_right_inj]
    --> ⊢ ∑ x ∈ range nG, (∑ a ∈ range nq, v a * Ld a x) * ∑ x_1 ∈ range nq, v x_1 * ∑ l ∈ range nG, Ld x_1 l * (Ck 3 x l + (Ce 0 x l + sg x * sg l * Ce 0 x l)) = ∑ x ∈ range nG, ∑ x_1 ∈ range nG, (∑ x_2 ∈ range nq, v x_2 * Ld x_2 x) * (Ck 3 x x_1 + (Ce 0 x x_1 + sg x * sg x_1 * Ce 0 x x_1)) * ∑ x ∈ range nq, v x * Ld x x_1
    refine sc fun k _ => ?_; rw [← dot_mv, mul_sum]; /-> k : ℕ;  x✝ : k < nG  ⊢ ∑ i ∈ range nG, (∑ a ∈ range nq, v a * Ld a k) * ((∑ i_1 ∈ range nq, v i_1 * Ld i_1 i) * (Ck 3 k i + (Ce 0 k i + sg k * sg i * Ce 0 k i))) = ∑ x ∈ range nG, (∑ x ∈ range nq, v x * Ld x k) * (Ck 3 k x + (Ce 0 k x + sg k * sg x * Ce 0 k x)) * ∑ x_1 ∈ range nq, v x_1 * Ld x_1 x -/ srg
  unfold WW; rw [quad_add, quad_sub, quad_mul, k7, quad_add, quad_add, eg]
  simp only [map_add, LinearMap.add_apply, k3, k4, k2_comm (KS 4) (lc nq ..) (lc nG ..), lc_q (k2 (KS 4)) nq v, k1]
  linarith
end Z
end
end

-- Module Sos
def Sos.Facts : Prop :=
  ((∀ «c» : ℕ, «c» < (7 : ℕ) → (Numerics.psd (Numerics.«zn» «c») fun «i» «j» : ℕ => (Numerics.«Zm» «c» «i» «j»))) ∧ (((Numerics.«zn» (4 : ℕ)) = Numerics.«nL») ∧ ((Numerics.«zn» (5 : ℕ)) = Numerics.«nL»))) ∧
  (Numerics.psd Numerics.«nL» fun «a» «b» : ℕ => (Numerics.«R2m» «a» «b»)) ∧
  (Numerics.psd Numerics.«nq» fun «P» «Q» : ℕ => ((Numerics.«R4m» («P» / Numerics.«nL») («P» % Numerics.«nL») («Q» / Numerics.«nL») («Q» % Numerics.«nL»)) + (Numerics.«R4m» («P» % Numerics.«nL») («P» / Numerics.«nL») («Q» % Numerics.«nL») («Q» / Numerics.«nL»)))) ∧
  True
section
open Finset Real QM Function Numerics
noncomputable section
namespace Z
abbrev F4 := Fin 4 → Fock
def IP : BF F4 := mkB (fun u v => ∑ k, inner ℝ (u k) (v k)) (by simp [real_inner_comm]) (by simp [inner_add_left, sum_add_distrib]) (by simp [real_inner_smul_left, mul_sum])
lemma IP_def (u v) : IP u v = ∑ k, inner ℝ (u k) (v k) := rfl
def BZ (c : ℕ) : BF (ℕ → F4) := ∑<(zn c) i, ∑<(zn c) j, Zm c i j • IP.compl₁₂ (.proj i) (.proj j)
lemma BZ_ap (c u v) : BZ c u v = ∑<(zn c) i, ∑<(zn c) j, Zm c i j * IP (u i) (v j) := by simp [BZ]
def sg1 (e : ℕ) (u : F4) : ℕ → F4 := fun i => if e = i then u else 0
lemma BZ_sg (c e f u v) : BZ c (sg1 e u) (sg1 f v) = Zm c e f * IP u v := by
  have this (i j) : IP (sg1 e u i) (sg1 f v j) = if f = j then if e = i then IP u v else 0 else 0 := by unfold sg1; /-> ⊢ (IP (if e = i then u else 0)) (if f = j then v else 0) = if f = j then if e = i then (IP u) v else 0 else 0 -/ split_ifs <;> simp
  simp only [BZ_ap, this, mul_ite, mul_zero, sum_ite_eq, mem_range]
  --> ⊢ (∑ x ∈ range (zn c), if f < zn c then if e = x then Zm c x f * (IP u) v else 0 else 0) = Zm c e f * (IP u) v
  by_cases h : f < zn c <;> by_cases k : e < zn c <;> simp only [h, k, if_true, if_false, sum_ite_eq, mem_range, sum_const_zero] <;> simp [Zm, h, k]
lemma IP_pos {n M} (h : psd n M) (u : ℕ → F4) : 0 ≤ ∑<n i, ∑<n j, M i j * IP (u i) (u j) := by
  refine (sum_nonneg fun k (_ : k ∈ univ) => Fock.sum_inner_nonneg h (u · k)).trans (le_of_eq ?_)
  --> ⊢ ∑ i, ∑ i_1 ∈ range n, ∑ j ∈ range n, M i_1 j * inner ℝ (u i_1 i) (u j i) = …
  simp only [IP_def, mul_sum]; /-> ⊢ … = ∑ x ∈ range n, ∑ j ∈ range n, ∑ i, M x j * inner ℝ (u x i) (u j i) -/ prm [2,0,1]
lemma BZ_pos {c} (h : psd (zn c) (Zm c)) (u) : 0 ≤ BZ c u u := by rw [BZ_ap]; /-> ⊢ 0 ≤ ∑ i ∈ range (zn c), ∑ j ∈ range (zn c), Zm c i j * (IP (u i)) (u j) -/ exact IP_pos h u
def xx (p : ℕ) (s : Fin 2) : ℕ := 2 * p + s
lemma dxx (p q s t) : SpinOrbitals.δ (xx p s) (xx q t) = if s = t then rd p q else 0 := by
  unfold SpinOrbitals.δ xx rd; split_ifs <;> first | rfl | omega
variable (m : SpinOrbitals (· % 2) (spinCount 8 4))
def ga (p q : ℕ) : ℝ := ∑ s, m.γ (xx p s) (xx q s)
def Ga (p q r t : ℕ) : ℝ := ∑ s, ∑ u, m.Γ (xx p s) (xx q u) (xx r s) (xx t u)
def Ex (p q : ℕ) (s t : Fin 2) : Fock := m.c (xx q t) (m.a (xx p s) m.Ψ)
def v4 (f : Fin 2 → Fin 2 → Fock) : F4 := ![f 0 0, f 0 1, f 1 0, f 1 1]
def vQ (p q : ℕ) : F4 := v4 fun s t => m.c (xx p s) (m.c (xx q t) m.Ψ)
def vP (p q : ℕ) : F4 := v4 fun s t => m.a (xx q t) (m.a (xx p s) m.Ψ)
def vG (p q : ℕ) : F4 := ![Ex m p q 0 0 + Ex m p q 1 1, 0, 0, 0]
def vI : F4 := ![m.Ψ, 0, 0, 0]
def vT (p q : ℕ) : F4 := ![Ex m p q 0 1, Ex m p q 1 0, (1 / 2 : ℝ) • (Ex m p q 0 0 - Ex m p q 1 1), (1 / 2 : ℝ) • (Ex m p q 0 0 - Ex m p q 1 1)]
def v2 (f g : Fin 2 → Fock) : F4 := ![f 0, f 1, g 0, g 1]
def vX (p q r : ℕ) : F4 := v2 (fun s => ∑ t, m.c (xx r t) (m.a (xx q t) (m.a (xx p s) m.Ψ))) fun s => ∑ t, m.c (xx p s) (m.c (xx q t) (m.a (xx r t) m.Ψ))
def vA (p : ℕ) : F4 := v2 (fun s => m.a (xx p s) m.Ψ) fun _ => 0
def vC (p : ℕ) : F4 := v2 (fun _ => 0) fun s => m.c (xx p s) m.Ψ
lemma f2 (p q) : inner ℝ (m.a p m.Ψ) (m.a q m.Ψ) = m.γ p q := rfl
lemma f3 (p q r s) : inner ℝ (m.a q (m.a p m.Ψ)) (m.a s (m.a r m.Ψ)) = m.Γ p q r s := rfl
lemma f4 (p q) : inner ℝ (m.c q (m.a p m.Ψ)) m.Ψ = m.γ p q := m.adjoint ..
lemma f5 (p q) : inner ℝ m.Ψ (m.c q (m.a p m.Ψ)) = m.γ p q := by rw [real_inner_comm, f4]
lemma f6 (p q r s) : inner ℝ (m.c r (m.a q (m.a p m.Ψ))) (m.a s m.Ψ) = m.Γ p q s r := m.adjoint ..
lemma f7 (p q r s) : inner ℝ (m.a s m.Ψ) (m.c r (m.a q (m.a p m.Ψ))) = m.Γ p q s r := by rw [real_inner_comm, f6]
lemma f8 (p q r s) : inner ℝ (m.c p (m.c q (m.a r m.Ψ))) (m.c s m.Ψ) = SpinOrbitals.δ p s * m.γ r q - SpinOrbitals.δ s q * m.γ r p + m.Γ r s p q := by
  rw [m.inner_c, f4, m.ac, inner_sub_left, real_inner_smul_left, f6, f2]; /-> ⊢ SpinOrbitals.δ p s * m.γ r q - (SpinOrbitals.δ s q * m.γ r p - m.Γ r s p q) = … -/ ring
lemma f9 (p q r s) : inner ℝ (m.c s m.Ψ) (m.c p (m.c q (m.a r m.Ψ))) = SpinOrbitals.δ p s * m.γ r q - SpinOrbitals.δ s q * m.γ r p + m.Γ r s p q := by rw [real_inner_comm, f8]
lemma f10 (p q) : inner ℝ (m.c p m.Ψ) (m.c q m.Ψ) = SpinOrbitals.δ p q - m.γ q p := by rw [m.inner_c, m.normal, f2, mul_one]
lemma nl (p q s t a b) : m.Γ (xx p s) (xx q t) a b = -m.Γ (xx q t) (xx p s) a b := m.Γ_swap_left ..
lemma nr (p q s t a b) : m.Γ a b (xx p s) (xx q t) = -m.Γ a b (xx q t) (xx p s) := m.Γ_swap_right ..
lemma nh (p q s t a b) : m.Γ (xx p s) a (xx q t) b = m.Γ (xx q t) b (xx p s) a := m.Γ_comm ..
lemma ng (p q s t) : m.γ (xx p s) (xx q t) = m.γ (xx q t) (xx p s) := m.γ_comm ..
lemma IP_v (a b c d e f g h) : IP ![a, b, c, d] ![e, f, g, h] = inner ℝ a e + inner ℝ b f + inner ℝ c g + inner ℝ d h := by rw [IP_def, Fin.sum_univ_four]; /-> ⊢ inner ℝ (![a, b, c, d] 0) (![e, f, g, h] 0) + inner ℝ (![a, b, c, d] 1) (![e, f, g, h] 1) + inner ℝ (![a, b, c, d] 2) (![e, f, g, h] 2) + inner ℝ (![a, b, c, d] 3) (![e, f, g, h] 3) = … -/ rfl
macro "fock " m:term : tactic => `(tactic| simp only [vQ, vP, vG, vI, vT, vX, vA, vC, v2, v4, Ex, IP_v, ga, Ga, Fin.sum_univ_two, inner_add_left, inner_add_right, inner_sub_left, inner_sub_right, real_inner_smul_left, real_inner_smul_right, inner_zero_left, inner_zero_right, fun p q r s t u => eq_sub_of_add_eq (SpinOrbitals.T2 $m p q r s t u), f2, f3, f4, f5, f6, f7, f8, f9, f10, SpinOrbitals.Q, SpinOrbitals.G, SpinOrbitals.normal, dxx, if_true, zero_ne_one, one_ne_zero, if_false])
lemma idAC (p q) : IP (vA m p) (vC m q) = 0 := by fock m; /-> ⊢ 0 + 0 + 0 + 0 = 0 -/ ring
lemma idCA (p q) : IP (vC m p) (vA m q) = 0 := by fock m; ring
lemma id000 (p q r s : ℕ) : IP (vQ m p q) (vQ m r s) = (4) * (rd p r * (rd q s * (1))) + (-2) * (rd p s * (rd q r * (1))) + (-2) * (rd p r * (ga m s q)) + (-2) * (rd q s * (ga m r p)) + (1) * (rd p s * (ga m r q)) + (1) * (rd q r * (ga m s p)) + (1) * (Ga m p q r s) := by
  fock m
  all_goals (try simp only [nl m q p, nr m q p, nh m q p, ng m q p, rd_comm q p, nl m r p, nr m r p, nh m r p, ng m r p, rd_comm r p, nl m s p, nr m s p, nh m s p, ng m s p, rd_comm s p, nl m r q, nr m r q, nh m r q, ng m r q, rd_comm r q, nl m s q, nr m s q, nh m s q, ng m s q, rd_comm s q, nl m s r, nr m s r, nh m s r, ng m s r, rd_comm s r])
  all_goals ring
lemma t000_0 : ∑<nL p, ∑<nL q, ∑<nL r, ∑<nL s, Zm 0 (p * nL + q) (r * nL + s) * ((4) * (rd p r * (rd q s * (1)))) = (4) * (∑<nL p, ∑<nL q, Zm 0 (p * nL + q) (p * nL + q)) * 1 := by
  prm [0, 1, 2, 3]
  all_goals (try exp_sum)
  --> ⊢ … = ∑ x ∈ range nL, ∑ i ∈ range nL, 4 * Zm 0 (x * nL + i) (x * nL + i) * 1
  refine sc fun _ _ => sc fun _ _ => ?_
  --> x✝³ : ℕ;  x✝² : x✝³ < nL;  x✝¹ : ℕ;  x✝ : x✝¹ < nL
  --> ⊢ ∑ r ∈ range nL, ∑ s ∈ range nL, Zm 0 (x✝³ * nL + x✝¹) (r * nL + s) * (4 * (rd x✝³ r * (rd x✝¹ s * 1))) = 4 * Zm 0 (x✝³ * nL + x✝¹) (x✝³ * nL + x✝¹) * 1
  simp [rd, *] <;> ring
lemma t000_1 : ∑<nL p, ∑<nL q, ∑<nL r, ∑<nL s, Zm 0 (p * nL + q) (r * nL + s) * ((-2) * (rd p s * (rd q r * (1)))) = (-2) * (∑<nL p, ∑<nL q, Zm 0 (p * nL + q) (q * nL + p)) * 1 := by
  prm [0, 1, 3, 2]
  --> ⊢ ∑ x ∈ range nL, ∑ x_1 ∈ range nL, ∑ y ∈ range nL, ∑ x_2 ∈ range nL, Zm 0 (x * nL + x_1) (x_2 * nL + y) * (-2 * (rd x y * (rd x_1 x_2 * 1))) = …
  all_goals (try exp_sum)
  --> ⊢ … = ∑ x ∈ range nL, ∑ i ∈ range nL, -2 * Zm 0 (x * nL + i) (i * nL + x) * 1
  refine sc fun _ _ => sc fun _ _ => ?_
  --> x✝³ : ℕ;  x✝² : x✝³ < nL;  x✝¹ : ℕ;  x✝ : x✝¹ < nL
  --> ⊢ ∑ y ∈ range nL, ∑ x ∈ range nL, Zm 0 (x✝³ * nL + x✝¹) (x * nL + y) * (-2 * (rd x✝³ y * (rd x✝¹ x * 1))) = -2 * Zm 0 (x✝³ * nL + x✝¹) (x✝¹ * nL + x✝³) * 1
  simp [rd, *] <;> ring
lemma t000_2 : ∑<nL p, ∑<nL q, ∑<nL r, ∑<nL s, Zm 0 (p * nL + q) (r * nL + s) * ((-2) * (rd p r * (ga m s q))) = ∑<nL a, ∑<nL b, (-2) * (∑<nL p, Zm 0 (p * nL + b) (p * nL + a)) * ga m a b := by
  prm [2, 1, 3, 0]
  --> ⊢ ∑ y ∈ range nL, ∑ x ∈ range nL, ∑ x_1 ∈ range nL, ∑ x_2 ∈ range nL, Zm 0 (x_1 * nL + x) (x_2 * nL + y) * (-2 * (rd x_1 x_2 * ga m y x)) = …
  all_goals (try exp_sum)
  --> ⊢ … = ∑ x ∈ range nL, ∑ x_1 ∈ range nL, ∑ i ∈ range nL, -2 * Zm 0 (i * nL + x_1) (i * nL + x) * ga m x x_1
  refine sc fun _ _ => sc fun _ _ => sc fun _ _ => ?_
  --> x✝⁵ : ℕ;  x✝⁴ : x✝⁵ < nL;  x✝³ : ℕ;  x✝² : x✝³ < nL;  x✝¹ : ℕ;  x✝ : x✝¹ < nL
  --> ⊢ ∑ x ∈ range nL, Zm 0 (x✝¹ * nL + x✝³) (x * nL + x✝⁵) * (-2 * (rd x✝¹ x * ga m x✝⁵ x✝³)) = -2 * Zm 0 (x✝¹ * nL + x✝³) (x✝¹ * nL + x✝⁵) * ga m x✝⁵ x✝³
  simp [rd, *] <;> ring
lemma t000_3 : ∑<nL p, ∑<nL q, ∑<nL r, ∑<nL s, Zm 0 (p * nL + q) (r * nL + s) * ((-2) * (rd q s * (ga m r p))) = ∑<nL a, ∑<nL b, (-2) * (∑<nL q, Zm 0 (b * nL + q) (a * nL + q)) * ga m a b := by
  prm [1, 2, 0, 3]
  --> ⊢ ∑ y ∈ range nL, ∑ x ∈ range nL, ∑ x_1 ∈ range nL, ∑ s ∈ range nL, Zm 0 (x * nL + x_1) (y * nL + s) * (-2 * (rd x_1 s * ga m y x)) = …
  all_goals (try exp_sum)
  --> ⊢ … = ∑ x ∈ range nL, ∑ x_1 ∈ range nL, ∑ i ∈ range nL, -2 * Zm 0 (x_1 * nL + i) (x * nL + i) * ga m x x_1
  refine sc fun _ _ => sc fun _ _ => sc fun _ _ => ?_
  --> x✝⁵ : ℕ;  x✝⁴ : x✝⁵ < nL;  x✝³ : ℕ;  x✝² : x✝³ < nL;  x✝¹ : ℕ;  x✝ : x✝¹ < nL
  --> ⊢ ∑ s ∈ range nL, Zm 0 (x✝³ * nL + x✝¹) (x✝⁵ * nL + s) * (-2 * (rd x✝¹ s * ga m x✝⁵ x✝³)) = -2 * Zm 0 (x✝³ * nL + x✝¹) (x✝⁵ * nL + x✝¹) * ga m x✝⁵ x✝³
  simp [rd, *] <;> ring
lemma t000_4 : ∑<nL p, ∑<nL q, ∑<nL r, ∑<nL s, Zm 0 (p * nL + q) (r * nL + s) * ((1) * (rd p s * (ga m r q))) = ∑<nL a, ∑<nL b, (1) * (∑<nL p, Zm 0 (p * nL + b) (a * nL + p)) * ga m a b := by
  prm [2, 1, 0, 3]
  --> ⊢ ∑ y ∈ range nL, ∑ x ∈ range nL, ∑ x_1 ∈ range nL, ∑ s ∈ range nL, Zm 0 (x_1 * nL + x) (y * nL + s) * (1 * (rd x_1 s * ga m y x)) = …
  all_goals (try exp_sum)
  --> ⊢ … = ∑ x ∈ range nL, ∑ x_1 ∈ range nL, ∑ i ∈ range nL, 1 * Zm 0 (i * nL + x_1) (x * nL + i) * ga m x x_1
  refine sc fun _ _ => sc fun _ _ => sc fun _ _ => ?_
  --> x✝⁵ : ℕ;  x✝⁴ : x✝⁵ < nL;  x✝³ : ℕ;  x✝² : x✝³ < nL;  x✝¹ : ℕ;  x✝ : x✝¹ < nL
  --> ⊢ ∑ s ∈ range nL, Zm 0 (x✝¹ * nL + x✝³) (x✝⁵ * nL + s) * (1 * (rd x✝¹ s * ga m x✝⁵ x✝³)) = 1 * Zm 0 (x✝¹ * nL + x✝³) (x✝⁵ * nL + x✝¹) * ga m x✝⁵ x✝³
  simp [rd, *] <;> ring
lemma t000_5 : ∑<nL p, ∑<nL q, ∑<nL r, ∑<nL s, Zm 0 (p * nL + q) (r * nL + s) * ((1) * (rd q r * (ga m s p))) = ∑<nL a, ∑<nL b, (1) * (∑<nL q, Zm 0 (b * nL + q) (q * nL + a)) * ga m a b := by
  prm [1, 2, 3, 0]
  --> ⊢ ∑ y ∈ range nL, ∑ x ∈ range nL, ∑ x_1 ∈ range nL, ∑ x_2 ∈ range nL, Zm 0 (x * nL + x_1) (x_2 * nL + y) * (1 * (rd x_1 x_2 * ga m y x)) = …
  all_goals (try exp_sum)
  --> ⊢ … = ∑ x ∈ range nL, ∑ x_1 ∈ range nL, ∑ i ∈ range nL, 1 * Zm 0 (x_1 * nL + i) (i * nL + x) * ga m x x_1
  refine sc fun _ _ => sc fun _ _ => sc fun _ _ => ?_
  --> x✝⁵ : ℕ;  x✝⁴ : x✝⁵ < nL;  x✝³ : ℕ;  x✝² : x✝³ < nL;  x✝¹ : ℕ;  x✝ : x✝¹ < nL
  --> ⊢ ∑ x ∈ range nL, Zm 0 (x✝³ * nL + x✝¹) (x * nL + x✝⁵) * (1 * (rd x✝¹ x * ga m x✝⁵ x✝³)) = 1 * Zm 0 (x✝³ * nL + x✝¹) (x✝¹ * nL + x✝⁵) * ga m x✝⁵ x✝³
  simp [rd, *] <;> ring
lemma t000_6 : ∑<nL p, ∑<nL q, ∑<nL r, ∑<nL s, Zm 0 (p * nL + q) (r * nL + s) * ((1) * (Ga m p q r s)) = ∑<nL a, ∑<nL b, ∑<nL c, ∑<nL d, (1) * (Zm 0 (a * nL + b) (c * nL + d)) * Ga m a b c d := by
  prm [0, 1, 2, 3]
  all_goals (try exp_sum)
  refine sc fun _ _ => sc fun _ _ => sc fun _ _ => sc fun _ _ => ?_
  --> x✝⁷ : ℕ;  x✝⁶ : x✝⁷ < nL;  x✝⁵ : ℕ;  x✝⁴ : x✝⁵ < nL;  x✝³ : ℕ;  x✝² : x✝³ < nL;  x✝¹ : ℕ
  --> x✝ : x✝¹ < nL
  --> ⊢ Zm 0 (x✝⁷ * nL + x✝⁵) (x✝³ * nL + x✝¹) * (1 * Ga m x✝⁷ x✝⁵ x✝³ x✝¹) = 1 * Zm 0 (x✝⁷ * nL + x✝⁵) (x✝³ * nL + x✝¹) * Ga m x✝⁷ x✝⁵ x✝³ x✝¹
  ring
lemma b000 : ∑<nL p, ∑<nL q, ∑<nL r, ∑<nL s, Zm 0 (p * nL + q) (r * nL + s) * ((4) * (rd p r * (rd q s * (1))) + (-2) * (rd p s * (rd q r * (1))) + (-2) * (rd p r * (ga m s q)) + (-2) * (rd q s * (ga m r p)) + (1) * (rd p s * (ga m r q)) + (1) * (rd q r * (ga m s p)) + (1) * (Ga m p q r s)) = ((4) * (∑<nL p, ∑<nL q, Zm 0 (p * nL + q) (p * nL + q)) * 1) + ((-2) * (∑<nL p, ∑<nL q, Zm 0 (p * nL + q) (q * nL + p)) * 1) + (∑<nL a, ∑<nL b, (-2) * (∑<nL p, Zm 0 (p * nL + b) (p * nL + a)) * ga m a b) + (∑<nL a, ∑<nL b, (-2) * (∑<nL q, Zm 0 (b * nL + q) (a * nL + q)) * ga m a b) + (∑<nL a, ∑<nL b, (1) * (∑<nL p, Zm 0 (p * nL + b) (a * nL + p)) * ga m a b) + (∑<nL a, ∑<nL b, (1) * (∑<nL q, Zm 0 (b * nL + q) (q * nL + a)) * ga m a b) + (∑<nL a, ∑<nL b, ∑<nL c, ∑<nL d, (1) * (Zm 0 (a * nL + b) (c * nL + d)) * Ga m a b c d) := by
  simp only [mul_add, sum_add_distrib, t000_0, t000_1, t000_2, t000_3, t000_4, t000_5, t000_6]
lemma id100 (p q r s : ℕ) : IP (vG m p q) (vG m r s) = (1) * (rd q s * (ga m p r)) + (1) * (Ga m p s q r) := by
  fock m
  all_goals (try simp only [nl m q p, nr m q p, nh m q p, ng m q p, rd_comm q p, nl m r p, nr m r p, nh m r p, ng m r p, rd_comm r p, nl m s p, nr m s p, nh m s p, ng m s p, rd_comm s p, nl m r q, nr m r q, nh m r q, ng m r q, rd_comm r q, nl m s q, nr m s q, nh m s q, ng m s q, rd_comm s q, nl m s r, nr m s r, nh m s r, ng m s r, rd_comm s r])
  all_goals ring
lemma t100_0 : ∑<nL p, ∑<nL q, ∑<nL r, ∑<nL s, Zm 1 (p * nL + q) (r * nL + s) * ((1) * (rd q s * (ga m p r))) = ∑<nL a, ∑<nL b, (1) * (∑<nL q, Zm 1 (a * nL + q) (b * nL + q)) * ga m a b := by
  prm [0, 2, 1, 3]
  --> ⊢ ∑ x ∈ range nL, ∑ y ∈ range nL, ∑ x_1 ∈ range nL, ∑ s ∈ range nL, Zm 1 (x * nL + x_1) (y * nL + s) * (1 * (rd x_1 s * ga m x y)) = …
  all_goals (try exp_sum)
  --> ⊢ … = ∑ x ∈ range nL, ∑ x_1 ∈ range nL, ∑ i ∈ range nL, 1 * Zm 1 (x * nL + i) (x_1 * nL + i) * ga m x x_1
  refine sc fun _ _ => sc fun _ _ => sc fun _ _ => ?_
  --> x✝⁵ : ℕ;  x✝⁴ : x✝⁵ < nL;  x✝³ : ℕ;  x✝² : x✝³ < nL;  x✝¹ : ℕ;  x✝ : x✝¹ < nL
  --> ⊢ ∑ s ∈ range nL, Zm 1 (x✝⁵ * nL + x✝¹) (x✝³ * nL + s) * (1 * (rd x✝¹ s * ga m x✝⁵ x✝³)) = 1 * Zm 1 (x✝⁵ * nL + x✝¹) (x✝³ * nL + x✝¹) * ga m x✝⁵ x✝³
  simp [rd, *] <;> ring
lemma t100_1 : ∑<nL p, ∑<nL q, ∑<nL r, ∑<nL s, Zm 1 (p * nL + q) (r * nL + s) * ((1) * (Ga m p s q r)) = ∑<nL a, ∑<nL b, ∑<nL c, ∑<nL d, (1) * (Zm 1 (a * nL + c) (d * nL + b)) * Ga m a b c d := by
  prm [0, 2, 3, 1]
  --> ⊢ ∑ x ∈ range nL, ∑ y ∈ range nL, ∑ x_1 ∈ range nL, ∑ x_2 ∈ range nL, Zm 1 (x * nL + x_1) (x_2 * nL + y) * (1 * Ga m x y x_1 x_2) = …
  all_goals (try exp_sum)
  refine sc fun _ _ => sc fun _ _ => sc fun _ _ => sc fun _ _ => ?_
  --> x✝⁷ : ℕ;  x✝⁶ : x✝⁷ < nL;  x✝⁵ : ℕ;  x✝⁴ : x✝⁵ < nL;  x✝³ : ℕ;  x✝² : x✝³ < nL;  x✝¹ : ℕ
  --> x✝ : x✝¹ < nL
  --> ⊢ Zm 1 (x✝⁷ * nL + x✝³) (x✝¹ * nL + x✝⁵) * (1 * Ga m x✝⁷ x✝⁵ x✝³ x✝¹) = 1 * Zm 1 (x✝⁷ * nL + x✝³) (x✝¹ * nL + x✝⁵) * Ga m x✝⁷ x✝⁵ x✝³ x✝¹
  ring
lemma b100 : ∑<nL p, ∑<nL q, ∑<nL r, ∑<nL s, Zm 1 (p * nL + q) (r * nL + s) * ((1) * (rd q s * (ga m p r)) + (1) * (Ga m p s q r)) = (∑<nL a, ∑<nL b, (1) * (∑<nL q, Zm 1 (a * nL + q) (b * nL + q)) * ga m a b) + (∑<nL a, ∑<nL b, ∑<nL c, ∑<nL d, (1) * (Zm 1 (a * nL + c) (d * nL + b)) * Ga m a b c d) := by
  simp only [mul_add, sum_add_distrib, t100_0, t100_1]
lemma id101 (p q : ℕ) : IP (vG m p q) (vI m ) = (1) * (ga m p q) := by
  fock m
  --> ⊢ m.γ (xx p 0) (xx q 0) + m.γ (xx p 1) (xx q 1) + 0 + 0 + 0 = 1 * (m.γ (xx p 0) (xx q 0) + m.γ (xx p 1) (xx q 1))
  all_goals (try simp only [nl m q p, nr m q p, nh m q p, ng m q p, rd_comm q p])
  all_goals ring
lemma t101_0 : ∑<nL p, ∑<nL q, Zm 1 (p * nL + q) (nq) * ((1) * (ga m p q)) = ∑<nL a, ∑<nL b, (1) * (Zm 1 (a * nL + b) (nq)) * ga m a b := by
  prm [0, 1]
  all_goals (try exp_sum)
  refine sc fun _ _ => sc fun _ _ => ?_
  --> x✝³ : ℕ;  x✝² : x✝³ < nL;  x✝¹ : ℕ;  x✝ : x✝¹ < nL
  --> ⊢ Zm 1 (x✝³ * nL + x✝¹) nq * (1 * ga m x✝³ x✝¹) = 1 * Zm 1 (x✝³ * nL + x✝¹) nq * ga m x✝³ x✝¹
  ring
lemma b101 : ∑<nL p, ∑<nL q, Zm 1 (p * nL + q) (nq) * ((1) * (ga m p q)) = (∑<nL a, ∑<nL b, (1) * (Zm 1 (a * nL + b) (nq)) * ga m a b) := by
  simp only [mul_add, sum_add_distrib, t101_0]
lemma id110 (r s : ℕ) : IP (vI m ) (vG m r s) = (1) * (ga m r s) := by
  fock m
  --> ⊢ m.γ (xx r 0) (xx s 0) + m.γ (xx r 1) (xx s 1) + 0 + 0 + 0 = 1 * (m.γ (xx r 0) (xx s 0) + m.γ (xx r 1) (xx s 1))
  all_goals (try simp only [nl m s r, nr m s r, nh m s r, ng m s r, rd_comm s r])
  all_goals ring
lemma t110_0 : ∑<nL r, ∑<nL s, Zm 1 (nq) (r * nL + s) * ((1) * (ga m r s)) = ∑<nL a, ∑<nL b, (1) * (Zm 1 (nq) (a * nL + b)) * ga m a b := by
  prm [0, 1]
  all_goals (try exp_sum)
  refine sc fun _ _ => sc fun _ _ => ?_
  --> x✝³ : ℕ;  x✝² : x✝³ < nL;  x✝¹ : ℕ;  x✝ : x✝¹ < nL
  --> ⊢ Zm 1 nq (x✝³ * nL + x✝¹) * (1 * ga m x✝³ x✝¹) = 1 * Zm 1 nq (x✝³ * nL + x✝¹) * ga m x✝³ x✝¹
  ring
lemma b110 : ∑<nL r, ∑<nL s, Zm 1 (nq) (r * nL + s) * ((1) * (ga m r s)) = (∑<nL a, ∑<nL b, (1) * (Zm 1 (nq) (a * nL + b)) * ga m a b) := by
  simp only [mul_add, sum_add_distrib, t110_0]
lemma id111  : IP (vI m ) (vI m ) = (1) * (1) := by
  fock m
  --> ⊢ 1 + 0 + 0 + 0 = 1 * 1
  all_goals ring
lemma t111_0 : Zm 1 (nq) (nq) * ((1) * (1)) = (1) * (Zm 1 (nq) (nq)) * 1 := by
  prm []
  all_goals (try exp_sum)
  ring
lemma b111 : Zm 1 (nq) (nq) * ((1) * (1)) = ((1) * (Zm 1 (nq) (nq)) * 1) := by
  simp only [mul_add, sum_add_distrib, t111_0]
lemma id200 (p q r s : ℕ) : IP (vT m p q) (vT m r s) = (1.5) * (rd q s * (ga m p r)) + (-0.5) * (Ga m p s q r) + (-1) * (Ga m p s r q) := by
  fock m
  all_goals (try simp only [nl m q p, nr m q p, nh m q p, ng m q p, rd_comm q p, nl m r p, nr m r p, nh m r p, ng m r p, rd_comm r p, nl m s p, nr m s p, nh m s p, ng m s p, rd_comm s p, nl m r q, nr m r q, nh m r q, ng m r q, rd_comm r q, nl m s q, nr m s q, nh m s q, ng m s q, rd_comm s q, nl m s r, nr m s r, nh m s r, ng m s r, rd_comm s r])
  all_goals ring
lemma t200_0 : ∑<nL p, ∑<nL q, ∑<nL r, ∑<nL s, Zm 2 (p * nL + q) (r * nL + s) * ((1.5) * (rd q s * (ga m p r))) = ∑<nL a, ∑<nL b, (1.5) * (∑<nL q, Zm 2 (a * nL + q) (b * nL + q)) * ga m a b := by
  prm [0, 2, 1, 3]
  --> ⊢ ∑ x ∈ range nL, ∑ y ∈ range nL, ∑ x_1 ∈ range nL, ∑ s ∈ range nL, Zm 2 (x * nL + x_1) (y * nL + s) * (1.5 * (rd x_1 s * ga m x y)) = …
  all_goals (try exp_sum)
  --> ⊢ … = ∑ x ∈ range nL, ∑ x_1 ∈ range nL, ∑ i ∈ range nL, 1.5 * Zm 2 (x * nL + i) (x_1 * nL + i) * ga m x x_1
  refine sc fun _ _ => sc fun _ _ => sc fun _ _ => ?_
  --> x✝⁵ : ℕ;  x✝⁴ : x✝⁵ < nL;  x✝³ : ℕ;  x✝² : x✝³ < nL;  x✝¹ : ℕ;  x✝ : x✝¹ < nL
  --> ⊢ ∑ s ∈ range nL, Zm 2 (x✝⁵ * nL + x✝¹) (x✝³ * nL + s) * (1.5 * (rd x✝¹ s * ga m x✝⁵ x✝³)) = 1.5 * Zm 2 (x✝⁵ * nL + x✝¹) (x✝³ * nL + x✝¹) * ga m x✝⁵ x✝³
  simp [rd, *] <;> ring
lemma t200_1 : ∑<nL p, ∑<nL q, ∑<nL r, ∑<nL s, Zm 2 (p * nL + q) (r * nL + s) * ((-0.5) * (Ga m p s q r)) = ∑<nL a, ∑<nL b, ∑<nL c, ∑<nL d, (-0.5) * (Zm 2 (a * nL + c) (d * nL + b)) * Ga m a b c d := by
  prm [0, 2, 3, 1]
  --> ⊢ ∑ x ∈ range nL, ∑ y ∈ range nL, ∑ x_1 ∈ range nL, ∑ x_2 ∈ range nL, Zm 2 (x * nL + x_1) (x_2 * nL + y) * (-0.5 * Ga m x y x_1 x_2) = …
  all_goals (try exp_sum)
  refine sc fun _ _ => sc fun _ _ => sc fun _ _ => sc fun _ _ => ?_
  --> x✝⁷ : ℕ;  x✝⁶ : x✝⁷ < nL;  x✝⁵ : ℕ;  x✝⁴ : x✝⁵ < nL;  x✝³ : ℕ;  x✝² : x✝³ < nL;  x✝¹ : ℕ
  --> x✝ : x✝¹ < nL
  --> ⊢ Zm 2 (x✝⁷ * nL + x✝³) (x✝¹ * nL + x✝⁵) * (-0.5 * Ga m x✝⁷ x✝⁵ x✝³ x✝¹) = -0.5 * Zm 2 (x✝⁷ * nL + x✝³) (x✝¹ * nL + x✝⁵) * Ga m x✝⁷ x✝⁵ x✝³ x✝¹
  ring
lemma t200_2 : ∑<nL p, ∑<nL q, ∑<nL r, ∑<nL s, Zm 2 (p * nL + q) (r * nL + s) * ((-1) * (Ga m p s r q)) = ∑<nL a, ∑<nL b, ∑<nL c, ∑<nL d, (-1) * (Zm 2 (a * nL + d) (c * nL + b)) * Ga m a b c d := by
  prm [0, 3, 2, 1]
  --> ⊢ ∑ x ∈ range nL, ∑ y ∈ range nL, ∑ x_1 ∈ range nL, ∑ x_2 ∈ range nL, Zm 2 (x * nL + x_2) (x_1 * nL + y) * (-1 * Ga m x y x_1 x_2) = …
  all_goals (try exp_sum)
  refine sc fun _ _ => sc fun _ _ => sc fun _ _ => sc fun _ _ => ?_
  --> x✝⁷ : ℕ;  x✝⁶ : x✝⁷ < nL;  x✝⁵ : ℕ;  x✝⁴ : x✝⁵ < nL;  x✝³ : ℕ;  x✝² : x✝³ < nL;  x✝¹ : ℕ
  --> x✝ : x✝¹ < nL
  --> ⊢ Zm 2 (x✝⁷ * nL + x✝¹) (x✝³ * nL + x✝⁵) * (-1 * Ga m x✝⁷ x✝⁵ x✝³ x✝¹) = -1 * Zm 2 (x✝⁷ * nL + x✝¹) (x✝³ * nL + x✝⁵) * Ga m x✝⁷ x✝⁵ x✝³ x✝¹
  ring
lemma b200 : ∑<nL p, ∑<nL q, ∑<nL r, ∑<nL s, Zm 2 (p * nL + q) (r * nL + s) * ((1.5) * (rd q s * (ga m p r)) + (-0.5) * (Ga m p s q r) + (-1) * (Ga m p s r q)) = (∑<nL a, ∑<nL b, (1.5) * (∑<nL q, Zm 2 (a * nL + q) (b * nL + q)) * ga m a b) + (∑<nL a, ∑<nL b, ∑<nL c, ∑<nL d, (-0.5) * (Zm 2 (a * nL + c) (d * nL + b)) * Ga m a b c d) + (∑<nL a, ∑<nL b, ∑<nL c, ∑<nL d, (-1) * (Zm 2 (a * nL + d) (c * nL + b)) * Ga m a b c d) := by
  simp only [mul_add, sum_add_distrib, t200_0, t200_1, t200_2]
lemma id300 (p q r s t u : ℕ) : IP (vX m p q r) (vX m s t u) = (1) * (rd r u * (Ga m p q s t)) + (2) * (rd p s * (rd q t * (ga m r u))) + (-1) * (rd p t * (rd q s * (ga m r u))) + (2) * (rd p s * (Ga m r t q u)) + (-1) * (rd q t * (Ga m r s u p)) + (-1) * (rd p t * (Ga m r s q u)) + (-1) * (rd q s * (Ga m r t p u)) := by
  fock m
  all_goals (try simp only [nl m q p, nr m q p, nh m q p, ng m q p, rd_comm q p, nl m r p, nr m r p, nh m r p, ng m r p, rd_comm r p, nl m s p, nr m s p, nh m s p, ng m s p, rd_comm s p, nl m t p, nr m t p, nh m t p, ng m t p, rd_comm t p, nl m u p, nr m u p, nh m u p, ng m u p, rd_comm u p, nl m r q, nr m r q, nh m r q, ng m r q, rd_comm r q, nl m s q, nr m s q, nh m s q, ng m s q, rd_comm s q, nl m t q, nr m t q, nh m t q, ng m t q, rd_comm t q, nl m u q, nr m u q, nh m u q, ng m u q, rd_comm u q, nl m s r, nr m s r, nh m s r, ng m s r, rd_comm s r, nl m t r, nr m t r, nh m t r, ng m t r, rd_comm t r, nl m u r, nr m u r, nh m u r, ng m u r, rd_comm u r, nl m t s, nr m t s, nh m t s, ng m t s, rd_comm t s, nl m u s, nr m u s, nh m u s, ng m u s, rd_comm u s, nl m u t, nr m u t, nh m u t, ng m u t, rd_comm u t])
  all_goals ring
lemma t300_0 : ∑<nL p, ∑<nL q, ∑<nL r, ∑<nL s, ∑<nL t, ∑<nL u, Zm 3 (ti p q r) (ti s t u) * ((1) * (rd r u * (Ga m p q s t))) = ∑<nL a, ∑<nL b, ∑<nL c, ∑<nL d, (1) * (∑<nL r, Zm 3 (ti a b r) (ti c d r)) * Ga m a b c d := by
  prm [0, 1, 4, 2, 3, 5]
  --> ⊢ ∑ x ∈ range nL, ∑ x_1 ∈ range nL, ∑ x_2 ∈ range nL, ∑ y ∈ range nL, ∑ x_3 ∈ range nL, ∑ u ∈ range nL, Zm 3 (ti x x_1 x_3) (ti x_2 y u) * (1 * (rd x_3 u * Ga m x x_1 x_2 y)) = …
  all_goals (try exp_sum)
  --> ⊢ … = ∑ x ∈ range nL, ∑ x_1 ∈ range nL, ∑ x_2 ∈ range nL, ∑ x_3 ∈ range nL, ∑ i ∈ range nL, 1 * Zm 3 (ti x x_1 i) (ti x_2 x_3 i) * Ga m x x_1 x_2 x_3
  refine sc fun _ _ => sc fun _ _ => sc fun _ _ => sc fun _ _ => sc fun _ _ => ?_
  --> x✝⁹ : ℕ;  x✝⁸ : x✝⁹ < nL;  x✝⁷ : ℕ;  x✝⁶ : x✝⁷ < nL;  x✝⁵ : ℕ;  x✝⁴ : x✝⁵ < nL;  x✝³ : ℕ
  --> x✝² : x✝³ < nL;  x✝¹ : ℕ;  x✝ : x✝¹ < nL
  --> ⊢ ∑ u ∈ range nL, Zm 3 (ti x✝⁹ x✝⁷ x✝¹) (ti x✝⁵ x✝³ u) * (1 * (rd x✝¹ u * Ga m x✝⁹ x✝⁷ x✝⁵ x✝³)) = 1 * Zm 3 (ti x✝⁹ x✝⁷ x✝¹) (ti x✝⁵ x✝³ x✝¹) * Ga m x✝⁹ x✝⁷ x✝⁵ x✝³
  simp [rd, *] <;> ring
lemma t300_1 : ∑<nL p, ∑<nL q, ∑<nL r, ∑<nL s, ∑<nL t, ∑<nL u, Zm 3 (ti p q r) (ti s t u) * ((2) * (rd p s * (rd q t * (ga m r u)))) = ∑<nL a, ∑<nL b, (2) * (∑<nL p, ∑<nL q, Zm 3 (ti p q a) (ti p q b)) * ga m a b := by
  prm [2, 3, 0, 4, 5, 1]
  --> ⊢ ∑ x ∈ range nL, ∑ y ∈ range nL, ∑ x_1 ∈ range nL, ∑ x_2 ∈ range nL, ∑ x_3 ∈ range nL, ∑ x_4 ∈ range nL, Zm 3 (ti x_1 x_2 x) (ti x_3 x_4 y) * (2 * (rd x_1 x_3 * (rd x_2 x_4 * ga m x y))) = …
  all_goals (try exp_sum)
  --> ⊢ … = ∑ x ∈ range nL, ∑ x_1 ∈ range nL, ∑ x_2 ∈ range nL, ∑ i ∈ range nL, 2 * Zm 3 (ti x_2 i x) (ti x_2 i x_1) * ga m x x_1
  refine sc fun _ _ => sc fun _ _ => sc fun _ _ => sc fun _ _ => ?_
  --> x✝⁷ : ℕ;  x✝⁶ : x✝⁷ < nL;  x✝⁵ : ℕ;  x✝⁴ : x✝⁵ < nL;  x✝³ : ℕ;  x✝² : x✝³ < nL;  x✝¹ : ℕ
  --> x✝ : x✝¹ < nL
  --> ⊢ ∑ x ∈ range nL, ∑ x_1 ∈ range nL, Zm 3 (ti x✝³ x✝¹ x✝⁷) (ti x x_1 x✝⁵) * (2 * (rd x✝³ x * (rd x✝¹ x_1 * ga m x✝⁷ x✝⁵))) = 2 * Zm 3 (ti x✝³ x✝¹ x✝⁷) (ti x✝³ x✝¹ x✝⁵) * ga m x✝⁷ x✝⁵
  simp [rd, *] <;> ring
lemma t300_2 : ∑<nL p, ∑<nL q, ∑<nL r, ∑<nL s, ∑<nL t, ∑<nL u, Zm 3 (ti p q r) (ti s t u) * ((-1) * (rd p t * (rd q s * (ga m r u)))) = ∑<nL a, ∑<nL b, (-1) * (∑<nL p, ∑<nL q, Zm 3 (ti p q a) (ti q p b)) * ga m a b := by
  prm [2, 3, 0, 5, 4, 1]
  --> ⊢ ∑ x ∈ range nL, ∑ y ∈ range nL, ∑ x_1 ∈ range nL, ∑ x_2 ∈ range nL, ∑ x_3 ∈ range nL, ∑ x_4 ∈ range nL, Zm 3 (ti x_1 x_2 x) (ti x_4 x_3 y) * (-1 * (rd x_1 x_3 * (rd x_2 x_4 * ga m x y))) = …
  all_goals (try exp_sum)
  --> ⊢ … = ∑ x ∈ range nL, ∑ x_1 ∈ range nL, ∑ x_2 ∈ range nL, ∑ i ∈ range nL, -1 * Zm 3 (ti x_2 i x) (ti i x_2 x_1) * ga m x x_1
  refine sc fun _ _ => sc fun _ _ => sc fun _ _ => sc fun _ _ => ?_
  --> x✝⁷ : ℕ;  x✝⁶ : x✝⁷ < nL;  x✝⁵ : ℕ;  x✝⁴ : x✝⁵ < nL;  x✝³ : ℕ;  x✝² : x✝³ < nL;  x✝¹ : ℕ
  --> x✝ : x✝¹ < nL
  --> ⊢ ∑ x ∈ range nL, ∑ x_1 ∈ range nL, Zm 3 (ti x✝³ x✝¹ x✝⁷) (ti x_1 x x✝⁵) * (-1 * (rd x✝³ x * (rd x✝¹ x_1 * ga m x✝⁷ x✝⁵))) = -1 * Zm 3 (ti x✝³ x✝¹ x✝⁷) (ti x✝¹ x✝³ x✝⁵) * ga m x✝⁷ x✝⁵
  simp [rd, *] <;> ring
lemma t300_3 : ∑<nL p, ∑<nL q, ∑<nL r, ∑<nL s, ∑<nL t, ∑<nL u, Zm 3 (ti p q r) (ti s t u) * ((2) * (rd p s * (Ga m r t q u))) = ∑<nL a, ∑<nL b, ∑<nL c, ∑<nL d, (2) * (∑<nL p, Zm 3 (ti p c a) (ti p b d)) * Ga m a b c d := by
  prm [4, 2, 0, 5, 1, 3]
  --> ⊢ ∑ x ∈ range nL, ∑ y ∈ range nL, ∑ x_1 ∈ range nL, ∑ y_1 ∈ range nL, ∑ x_2 ∈ range nL, ∑ x_3 ∈ range nL, Zm 3 (ti x_2 x_1 x) (ti x_3 y y_1) * (2 * (rd x_2 x_3 * Ga m x y x_1 y_1)) = …
  all_goals (try exp_sum)
  --> ⊢ … = ∑ x ∈ range nL, ∑ x_1 ∈ range nL, ∑ x_2 ∈ range nL, ∑ x_3 ∈ range nL, ∑ i ∈ range nL, 2 * Zm 3 (ti i x_2 x) (ti i x_1 x_3) * Ga m x x_1 x_2 x_3
  refine sc fun _ _ => sc fun _ _ => sc fun _ _ => sc fun _ _ => sc fun _ _ => ?_
  --> x✝⁹ : ℕ;  x✝⁸ : x✝⁹ < nL;  x✝⁷ : ℕ;  x✝⁶ : x✝⁷ < nL;  x✝⁵ : ℕ;  x✝⁴ : x✝⁵ < nL;  x✝³ : ℕ
  --> x✝² : x✝³ < nL;  x✝¹ : ℕ;  x✝ : x✝¹ < nL
  --> ⊢ ∑ x ∈ range nL, Zm 3 (ti x✝¹ x✝⁵ x✝⁹) (ti x x✝⁷ x✝³) * (2 * (rd x✝¹ x * Ga m x✝⁹ x✝⁷ x✝⁵ x✝³)) = 2 * Zm 3 (ti x✝¹ x✝⁵ x✝⁹) (ti x✝¹ x✝⁷ x✝³) * Ga m x✝⁹ x✝⁷ x✝⁵ x✝³
  simp [rd, *] <;> ring
lemma t300_4 : ∑<nL p, ∑<nL q, ∑<nL r, ∑<nL s, ∑<nL t, ∑<nL u, Zm 3 (ti p q r) (ti s t u) * ((-1) * (rd q t * (Ga m r s u p))) = ∑<nL a, ∑<nL b, ∑<nL c, ∑<nL d, (-1) * (∑<nL q, Zm 3 (ti d q a) (ti b q c)) * Ga m a b c d := by
  prm [3, 4, 0, 1, 5, 2]
  --> ⊢ ∑ x ∈ range nL, ∑ x_1 ∈ range nL, ∑ y ∈ range nL, ∑ x_2 ∈ range nL, ∑ x_3 ∈ range nL, ∑ x_4 ∈ range nL, Zm 3 (ti x_2 x_3 x) (ti x_1 x_4 y) * (-1 * (rd x_3 x_4 * Ga m x x_1 y x_2)) = …
  all_goals (try exp_sum)
  --> ⊢ … = ∑ x ∈ range nL, ∑ x_1 ∈ range nL, ∑ x_2 ∈ range nL, ∑ x_3 ∈ range nL, ∑ i ∈ range nL, -1 * Zm 3 (ti x_3 i x) (ti x_1 i x_2) * Ga m x x_1 x_2 x_3
  refine sc fun _ _ => sc fun _ _ => sc fun _ _ => sc fun _ _ => sc fun _ _ => ?_
  --> x✝⁹ : ℕ;  x✝⁸ : x✝⁹ < nL;  x✝⁷ : ℕ;  x✝⁶ : x✝⁷ < nL;  x✝⁵ : ℕ;  x✝⁴ : x✝⁵ < nL;  x✝³ : ℕ
  --> x✝² : x✝³ < nL;  x✝¹ : ℕ;  x✝ : x✝¹ < nL
  --> ⊢ ∑ x ∈ range nL, Zm 3 (ti x✝³ x✝¹ x✝⁹) (ti x✝⁷ x x✝⁵) * (-1 * (rd x✝¹ x * Ga m x✝⁹ x✝⁷ x✝⁵ x✝³)) = -1 * Zm 3 (ti x✝³ x✝¹ x✝⁹) (ti x✝⁷ x✝¹ x✝⁵) * Ga m x✝⁹ x✝⁷ x✝⁵ x✝³
  simp [rd, *] <;> ring
lemma t300_5 : ∑<nL p, ∑<nL q, ∑<nL r, ∑<nL s, ∑<nL t, ∑<nL u, Zm 3 (ti p q r) (ti s t u) * ((-1) * (rd p t * (Ga m r s q u))) = ∑<nL a, ∑<nL b, ∑<nL c, ∑<nL d, (-1) * (∑<nL p, Zm 3 (ti p c a) (ti b p d)) * Ga m a b c d := by
  prm [4, 2, 0, 1, 5, 3]
  --> ⊢ ∑ x ∈ range nL, ∑ x_1 ∈ range nL, ∑ x_2 ∈ range nL, ∑ y ∈ range nL, ∑ x_3 ∈ range nL, ∑ x_4 ∈ range nL, Zm 3 (ti x_3 x_2 x) (ti x_1 x_4 y) * (-1 * (rd x_3 x_4 * Ga m x x_1 x_2 y)) = …
  all_goals (try exp_sum)
  --> ⊢ … = ∑ x ∈ range nL, ∑ x_1 ∈ range nL, ∑ x_2 ∈ range nL, ∑ x_3 ∈ range nL, ∑ i ∈ range nL, -1 * Zm 3 (ti i x_2 x) (ti x_1 i x_3) * Ga m x x_1 x_2 x_3
  refine sc fun _ _ => sc fun _ _ => sc fun _ _ => sc fun _ _ => sc fun _ _ => ?_
  --> x✝⁹ : ℕ;  x✝⁸ : x✝⁹ < nL;  x✝⁷ : ℕ;  x✝⁶ : x✝⁷ < nL;  x✝⁵ : ℕ;  x✝⁴ : x✝⁵ < nL;  x✝³ : ℕ
  --> x✝² : x✝³ < nL;  x✝¹ : ℕ;  x✝ : x✝¹ < nL
  --> ⊢ ∑ x ∈ range nL, Zm 3 (ti x✝¹ x✝⁵ x✝⁹) (ti x✝⁷ x x✝³) * (-1 * (rd x✝¹ x * Ga m x✝⁹ x✝⁷ x✝⁵ x✝³)) = -1 * Zm 3 (ti x✝¹ x✝⁵ x✝⁹) (ti x✝⁷ x✝¹ x✝³) * Ga m x✝⁹ x✝⁷ x✝⁵ x✝³
  simp [rd, *] <;> ring
lemma t300_6 : ∑<nL p, ∑<nL q, ∑<nL r, ∑<nL s, ∑<nL t, ∑<nL u, Zm 3 (ti p q r) (ti s t u) * ((-1) * (rd q s * (Ga m r t p u))) = ∑<nL a, ∑<nL b, ∑<nL c, ∑<nL d, (-1) * (∑<nL q, Zm 3 (ti c q a) (ti q b d)) * Ga m a b c d := by
  prm [2, 4, 0, 5, 1, 3]
  --> ⊢ ∑ x ∈ range nL, ∑ y ∈ range nL, ∑ x_1 ∈ range nL, ∑ y_1 ∈ range nL, ∑ x_2 ∈ range nL, ∑ x_3 ∈ range nL, Zm 3 (ti x_1 x_2 x) (ti x_3 y y_1) * (-1 * (rd x_2 x_3 * Ga m x y x_1 y_1)) = …
  all_goals (try exp_sum)
  --> ⊢ … = ∑ x ∈ range nL, ∑ x_1 ∈ range nL, ∑ x_2 ∈ range nL, ∑ x_3 ∈ range nL, ∑ i ∈ range nL, -1 * Zm 3 (ti x_2 i x) (ti i x_1 x_3) * Ga m x x_1 x_2 x_3
  refine sc fun _ _ => sc fun _ _ => sc fun _ _ => sc fun _ _ => sc fun _ _ => ?_
  --> x✝⁹ : ℕ;  x✝⁸ : x✝⁹ < nL;  x✝⁷ : ℕ;  x✝⁶ : x✝⁷ < nL;  x✝⁵ : ℕ;  x✝⁴ : x✝⁵ < nL;  x✝³ : ℕ
  --> x✝² : x✝³ < nL;  x✝¹ : ℕ;  x✝ : x✝¹ < nL
  --> ⊢ ∑ x ∈ range nL, Zm 3 (ti x✝⁵ x✝¹ x✝⁹) (ti x x✝⁷ x✝³) * (-1 * (rd x✝¹ x * Ga m x✝⁹ x✝⁷ x✝⁵ x✝³)) = -1 * Zm 3 (ti x✝⁵ x✝¹ x✝⁹) (ti x✝¹ x✝⁷ x✝³) * Ga m x✝⁹ x✝⁷ x✝⁵ x✝³
  simp [rd, *] <;> ring
lemma b300 : ∑<nL p, ∑<nL q, ∑<nL r, ∑<nL s, ∑<nL t, ∑<nL u, Zm 3 (ti p q r) (ti s t u) * ((1) * (rd r u * (Ga m p q s t)) + (2) * (rd p s * (rd q t * (ga m r u))) + (-1) * (rd p t * (rd q s * (ga m r u))) + (2) * (rd p s * (Ga m r t q u)) + (-1) * (rd q t * (Ga m r s u p)) + (-1) * (rd p t * (Ga m r s q u)) + (-1) * (rd q s * (Ga m r t p u))) = (∑<nL a, ∑<nL b, ∑<nL c, ∑<nL d, (1) * (∑<nL r, Zm 3 (ti a b r) (ti c d r)) * Ga m a b c d) + (∑<nL a, ∑<nL b, (2) * (∑<nL p, ∑<nL q, Zm 3 (ti p q a) (ti p q b)) * ga m a b) + (∑<nL a, ∑<nL b, (-1) * (∑<nL p, ∑<nL q, Zm 3 (ti p q a) (ti q p b)) * ga m a b) + (∑<nL a, ∑<nL b, ∑<nL c, ∑<nL d, (2) * (∑<nL p, Zm 3 (ti p c a) (ti p b d)) * Ga m a b c d) + (∑<nL a, ∑<nL b, ∑<nL c, ∑<nL d, (-1) * (∑<nL q, Zm 3 (ti d q a) (ti b q c)) * Ga m a b c d) + (∑<nL a, ∑<nL b, ∑<nL c, ∑<nL d, (-1) * (∑<nL p, Zm 3 (ti p c a) (ti b p d)) * Ga m a b c d) + (∑<nL a, ∑<nL b, ∑<nL c, ∑<nL d, (-1) * (∑<nL q, Zm 3 (ti c q a) (ti q b d)) * Ga m a b c d) := …  -- left out, as it's much like another proof
lemma id301 (p q r s : ℕ) : IP (vX m p q r) (vA m s) = (1) * (Ga m s r p q) := …  -- left out, as it's much like another proof
lemma t301_0 : ∑<nL p, ∑<nL q, ∑<nL r, ∑<nL s, Zm 3 (ti p q r) (s) * ((1) * (Ga m s r p q)) = ∑<nL a, ∑<nL b, ∑<nL c, ∑<nL d, (1) * (Zm 3 (ti c d b) (a)) * Ga m a b c d := by
  prm [2, 3, 1, 0]
  --> ⊢ ∑ y ∈ range nL, ∑ x ∈ range nL, ∑ x_1 ∈ range nL, ∑ x_2 ∈ range nL, Zm 3 (ti x_1 x_2 x) y * (1 * Ga m y x x_1 x_2) = …
  all_goals (try exp_sum)
  refine sc fun _ _ => sc fun _ _ => sc fun _ _ => sc fun _ _ => ?_
  --> x✝⁷ : ℕ;  x✝⁶ : x✝⁷ < nL;  x✝⁵ : ℕ;  x✝⁴ : x✝⁵ < nL;  x✝³ : ℕ;  x✝² : x✝³ < nL;  x✝¹ : ℕ
  --> x✝ : x✝¹ < nL
  --> ⊢ Zm 3 (ti x✝³ x✝¹ x✝⁵) x✝⁷ * (1 * Ga m x✝⁷ x✝⁵ x✝³ x✝¹) = 1 * Zm 3 (ti x✝³ x✝¹ x✝⁵) x✝⁷ * Ga m x✝⁷ x✝⁵ x✝³ x✝¹
  ring
lemma b301 : ∑<nL p, ∑<nL q, ∑<nL r, ∑<nL s, Zm 3 (ti p q r) (s) * ((1) * (Ga m s r p q)) = (∑<nL a, ∑<nL b, ∑<nL c, ∑<nL d, (1) * (Zm 3 (ti c d b) (a)) * Ga m a b c d) := by
  simp only [mul_add, sum_add_distrib, t301_0]
lemma id302 (p q r s : ℕ) : IP (vX m p q r) (vC m s) = (-1) * (Ga m s r p q) + (2) * (rd p s * (ga m r q)) + (-1) * (rd q s * (ga m r p)) := by
  fock m
  all_goals (try simp only [nl m q p, nr m q p, nh m q p, ng m q p, rd_comm q p, nl m r p, nr m r p, nh m r p, ng m r p, rd_comm r p, nl m s p, nr m s p, nh m s p, ng m s p, rd_comm s p, nl m r q, nr m r q, nh m r q, ng m r q, rd_comm r q, nl m s q, nr m s q, nh m s q, ng m s q, rd_comm s q, nl m s r, nr m s r, nh m s r, ng m s r, rd_comm s r])
  all_goals ring
lemma t302_0 : ∑<nL p, ∑<nL q, ∑<nL r, ∑<nL s, Zm 3 (ti p q r) (nL + s) * ((-1) * (Ga m s r p q)) = ∑<nL a, ∑<nL b, ∑<nL c, ∑<nL d, (-1) * (Zm 3 (ti c d b) (nL + a)) * Ga m a b c d := by
  prm [2, 3, 1, 0]
  --> ⊢ ∑ y ∈ range nL, ∑ x ∈ range nL, ∑ x_1 ∈ range nL, ∑ x_2 ∈ range nL, Zm 3 (ti x_1 x_2 x) (nL + y) * (-1 * Ga m y x x_1 x_2) = …
  all_goals (try exp_sum)
  refine sc fun _ _ => sc fun _ _ => sc fun _ _ => sc fun _ _ => ?_
  --> x✝⁷ : ℕ;  x✝⁶ : x✝⁷ < nL;  x✝⁵ : ℕ;  x✝⁴ : x✝⁵ < nL;  x✝³ : ℕ;  x✝² : x✝³ < nL;  x✝¹ : ℕ
  --> x✝ : x✝¹ < nL
  --> ⊢ Zm 3 (ti x✝³ x✝¹ x✝⁵) (nL + x✝⁷) * (-1 * Ga m x✝⁷ x✝⁵ x✝³ x✝¹) = -1 * Zm 3 (ti x✝³ x✝¹ x✝⁵) (nL + x✝⁷) * Ga m x✝⁷ x✝⁵ x✝³ x✝¹
  ring
lemma t302_1 : ∑<nL p, ∑<nL q, ∑<nL r, ∑<nL s, Zm 3 (ti p q r) (nL + s) * ((2) * (rd p s * (ga m r q))) = ∑<nL a, ∑<nL b, (2) * (∑<nL p, Zm 3 (ti p b a) (nL + p)) * ga m a b := by
  prm [2, 1, 0, 3]
  --> ⊢ ∑ y ∈ range nL, ∑ x ∈ range nL, ∑ x_1 ∈ range nL, ∑ s ∈ range nL, Zm 3 (ti x_1 x y) (nL + s) * (2 * (rd x_1 s * ga m y x)) = …
  all_goals (try exp_sum)
  --> ⊢ … = ∑ x ∈ range nL, ∑ x_1 ∈ range nL, ∑ i ∈ range nL, 2 * Zm 3 (ti i x_1 x) (nL + i) * ga m x x_1
  refine sc fun _ _ => sc fun _ _ => sc fun _ _ => ?_
  --> x✝⁵ : ℕ;  x✝⁴ : x✝⁵ < nL;  x✝³ : ℕ;  x✝² : x✝³ < nL;  x✝¹ : ℕ;  x✝ : x✝¹ < nL
  --> ⊢ ∑ s ∈ range nL, Zm 3 (ti x✝¹ x✝³ x✝⁵) (nL + s) * (2 * (rd x✝¹ s * ga m x✝⁵ x✝³)) = 2 * Zm 3 (ti x✝¹ x✝³ x✝⁵) (nL + x✝¹) * ga m x✝⁵ x✝³
  simp [rd, *] <;> ring
lemma t302_2 : ∑<nL p, ∑<nL q, ∑<nL r, ∑<nL s, Zm 3 (ti p q r) (nL + s) * ((-1) * (rd q s * (ga m r p))) = ∑<nL a, ∑<nL b, (-1) * (∑<nL q, Zm 3 (ti b q a) (nL + q)) * ga m a b := …  -- left out, as it's much like another proof
lemma b302 : ∑<nL p, ∑<nL q, ∑<nL r, ∑<nL s, Zm 3 (ti p q r) (nL + s) * ((-1) * (Ga m s r p q) + (2) * (rd p s * (ga m r q)) + (-1) * (rd q s * (ga m r p))) = (∑<nL a, ∑<nL b, ∑<nL c, ∑<nL d, (-1) * (Zm 3 (ti c d b) (nL + a)) * Ga m a b c d) + (∑<nL a, ∑<nL b, (2) * (∑<nL p, Zm 3 (ti p b a) (nL + p)) * ga m a b) + (∑<nL a, ∑<nL b, (-1) * (∑<nL q, Zm 3 (ti b q a) (nL + q)) * ga m a b) := by
  simp only [mul_add, sum_add_distrib, t302_0, t302_1, t302_2]
lemma id310 (p s t u : ℕ) : IP (vA m p) (vX m s t u) = (1) * (Ga m p u s t) := by
  fock m
  --> ⊢ m.Γ (xx s 0) (xx t 0) (xx p 0) (xx u 0) + m.Γ (xx s 0) (xx t 1) (xx p 0) (xx u 1) + (m.Γ (xx s 1) (xx t 0) (xx p 1) (xx u 0) + m.Γ (xx s 1) (xx t 1) (xx p 1) (xx u 1)) + (0 + 0) + (0 + 0) = 1 * (m.Γ (xx p 0) (xx u 0) (xx s 0) (xx t 0) + m.Γ (xx p 0) (xx u 1) (xx s 0) (xx t 1) + (m.Γ (xx p 1) (xx u 0) (xx s 1) (xx t 0) + m.Γ (xx p 1) (xx u 1) (xx s 1) (xx t 1)))
  all_goals (try simp only [nl m s p, nr m s p, nh m s p, ng m s p, rd_comm s p, nl m t p, nr m t p, nh m t p, ng m t p, rd_comm t p, nl m u p, nr m u p, nh m u p, ng m u p, rd_comm u p, nl m t s, nr m t s, nh m t s, ng m t s, rd_comm t s, nl m u s, nr m u s, nh m u s, ng m u s, rd_comm u s, nl m u t, nr m u t, nh m u t, ng m u t, rd_comm u t])
  --> ⊢ … + … + (0 + 0) + (0 + 0) = 1 * (m.Γ (xx p 0) (xx u 0) (xx s 0) (xx t 0) + m.Γ (xx p 0) (xx u 1) (xx s 0) (xx t 1) + (m.Γ (xx p 1) (xx u 0) (xx s 1) (xx t 0) + m.Γ (xx p 1) (xx u 1) (xx s 1) (xx t 1)))
  all_goals ring
lemma t310_0 : ∑<nL p, ∑<nL s, ∑<nL t, ∑<nL u, Zm 3 (p) (ti s t u) * ((1) * (Ga m p u s t)) = ∑<nL a, ∑<nL b, ∑<nL c, ∑<nL d, (1) * (Zm 3 (a) (ti c d b)) * Ga m a b c d := by
  prm [0, 2, 3, 1]
  --> ⊢ ∑ x ∈ range nL, ∑ y ∈ range nL, ∑ x_1 ∈ range nL, ∑ x_2 ∈ range nL, Zm 3 x (ti x_1 x_2 y) * (1 * Ga m x y x_1 x_2) = …
  all_goals (try exp_sum)
  refine sc fun _ _ => sc fun _ _ => sc fun _ _ => sc fun _ _ => ?_
  --> x✝⁷ : ℕ;  x✝⁶ : x✝⁷ < nL;  x✝⁵ : ℕ;  x✝⁴ : x✝⁵ < nL;  x✝³ : ℕ;  x✝² : x✝³ < nL;  x✝¹ : ℕ
  --> x✝ : x✝¹ < nL
  --> ⊢ Zm 3 x✝⁷ (ti x✝³ x✝¹ x✝⁵) * (1 * Ga m x✝⁷ x✝⁵ x✝³ x✝¹) = 1 * Zm 3 x✝⁷ (ti x✝³ x✝¹ x✝⁵) * Ga m x✝⁷ x✝⁵ x✝³ x✝¹
  ring
lemma b310 : ∑<nL p, ∑<nL s, ∑<nL t, ∑<nL u, Zm 3 (p) (ti s t u) * ((1) * (Ga m p u s t)) = (∑<nL a, ∑<nL b, ∑<nL c, ∑<nL d, (1) * (Zm 3 (a) (ti c d b)) * Ga m a b c d) := by
  simp only [mul_add, sum_add_distrib, t310_0]
lemma id320 (p s t u : ℕ) : IP (vC m p) (vX m s t u) = (-1) * (Ga m p u s t) + (2) * (rd s p * (ga m u t)) + (-1) * (rd t p * (ga m u s)) := by
  fock m
  all_goals (try simp only [nl m s p, nr m s p, nh m s p, ng m s p, rd_comm s p, nl m t p, nr m t p, nh m t p, ng m t p, rd_comm t p, nl m u p, nr m u p, nh m u p, ng m u p, rd_comm u p, nl m t s, nr m t s, nh m t s, ng m t s, rd_comm t s, nl m u s, nr m u s, nh m u s, ng m u s, rd_comm u s, nl m u t, nr m u t, nh m u t, ng m u t, rd_comm u t])
  all_goals ring
lemma t320_0 : ∑<nL p, ∑<nL s, ∑<nL t, ∑<nL u, Zm 3 (nL + p) (ti s t u) * ((-1) * (Ga m p u s t)) = ∑<nL a, ∑<nL b, ∑<nL c, ∑<nL d, (-1) * (Zm 3 (nL + a) (ti c d b)) * Ga m a b c d := by
  prm [0, 2, 3, 1]
  --> ⊢ ∑ x ∈ range nL, ∑ y ∈ range nL, ∑ x_1 ∈ range nL, ∑ x_2 ∈ range nL, Zm 3 (nL + x) (ti x_1 x_2 y) * (-1 * Ga m x y x_1 x_2) = …
  all_goals (try exp_sum)
  refine sc fun _ _ => sc fun _ _ => sc fun _ _ => sc fun _ _ => ?_
  --> x✝⁷ : ℕ;  x✝⁶ : x✝⁷ < nL;  x✝⁵ : ℕ;  x✝⁴ : x✝⁵ < nL;  x✝³ : ℕ;  x✝² : x✝³ < nL;  x✝¹ : ℕ
  --> x✝ : x✝¹ < nL
  --> ⊢ Zm 3 (nL + x✝⁷) (ti x✝³ x✝¹ x✝⁵) * (-1 * Ga m x✝⁷ x✝⁵ x✝³ x✝¹) = -1 * Zm 3 (nL + x✝⁷) (ti x✝³ x✝¹ x✝⁵) * Ga m x✝⁷ x✝⁵ x✝³ x✝¹
  ring
lemma t320_1 : ∑<nL p, ∑<nL s, ∑<nL t, ∑<nL u, Zm 3 (nL + p) (ti s t u) * ((2) * (rd s p * (ga m u t))) = ∑<nL a, ∑<nL b, (2) * (∑<nL s, Zm 3 (nL + s) (ti s b a)) * ga m a b := by
  prm [3, 2, 1, 0]
  --> ⊢ ∑ y ∈ range nL, ∑ x ∈ range nL, ∑ x_1 ∈ range nL, ∑ x_2 ∈ range nL, Zm 3 (nL + x_2) (ti x_1 x y) * (2 * (rd x_1 x_2 * ga m y x)) = …
  all_goals (try exp_sum)
  --> ⊢ … = ∑ x ∈ range nL, ∑ x_1 ∈ range nL, ∑ i ∈ range nL, 2 * Zm 3 (nL + i) (ti i x_1 x) * ga m x x_1
  refine sc fun _ _ => sc fun _ _ => sc fun _ _ => ?_
  --> x✝⁵ : ℕ;  x✝⁴ : x✝⁵ < nL;  x✝³ : ℕ;  x✝² : x✝³ < nL;  x✝¹ : ℕ;  x✝ : x✝¹ < nL
  --> ⊢ ∑ x ∈ range nL, Zm 3 (nL + x) (ti x✝¹ x✝³ x✝⁵) * (2 * (rd x✝¹ x * ga m x✝⁵ x✝³)) = 2 * Zm 3 (nL + x✝¹) (ti x✝¹ x✝³ x✝⁵) * ga m x✝⁵ x✝³
  simp [rd, *] <;> ring
lemma t320_2 : ∑<nL p, ∑<nL s, ∑<nL t, ∑<nL u, Zm 3 (nL + p) (ti s t u) * ((-1) * (rd t p * (ga m u s))) = ∑<nL a, ∑<nL b, (-1) * (∑<nL t, Zm 3 (nL + t) (ti b t a)) * ga m a b := by
  prm [3, 1, 2, 0]
  --> ⊢ ∑ y ∈ range nL, ∑ x ∈ range nL, ∑ x_1 ∈ range nL, ∑ x_2 ∈ range nL, Zm 3 (nL + x_2) (ti x x_1 y) * (-1 * (rd x_1 x_2 * ga m y x)) = …
  all_goals (try exp_sum)
  --> ⊢ … = ∑ x ∈ range nL, ∑ x_1 ∈ range nL, ∑ i ∈ range nL, -1 * Zm 3 (nL + i) (ti x_1 i x) * ga m x x_1
  refine sc fun _ _ => sc fun _ _ => sc fun _ _ => ?_
  --> x✝⁵ : ℕ;  x✝⁴ : x✝⁵ < nL;  x✝³ : ℕ;  x✝² : x✝³ < nL;  x✝¹ : ℕ;  x✝ : x✝¹ < nL
  --> ⊢ ∑ x ∈ range nL, Zm 3 (nL + x) (ti x✝³ x✝¹ x✝⁵) * (-1 * (rd x✝¹ x * ga m x✝⁵ x✝³)) = -1 * Zm 3 (nL + x✝¹) (ti x✝³ x✝¹ x✝⁵) * ga m x✝⁵ x✝³
  simp [rd, *] <;> ring
lemma b320 : ∑<nL p, ∑<nL s, ∑<nL t, ∑<nL u, Zm 3 (nL + p) (ti s t u) * ((-1) * (Ga m p u s t) + (2) * (rd s p * (ga m u t)) + (-1) * (rd t p * (ga m u s))) = (∑<nL a, ∑<nL b, ∑<nL c, ∑<nL d, (-1) * (Zm 3 (nL + a) (ti c d b)) * Ga m a b c d) + (∑<nL a, ∑<nL b, (2) * (∑<nL s, Zm 3 (nL + s) (ti s b a)) * ga m a b) + (∑<nL a, ∑<nL b, (-1) * (∑<nL t, Zm 3 (nL + t) (ti b t a)) * ga m a b) := by
  simp only [mul_add, sum_add_distrib, t320_0, t320_1, t320_2]
lemma id311 (p s : ℕ) : IP (vA m p) (vA m s) = (1) * (ga m p s) := by
  fock m
  --> ⊢ m.γ (xx p 0) (xx s 0) + m.γ (xx p 1) (xx s 1) + 0 + 0 = 1 * (m.γ (xx p 0) (xx s 0) + m.γ (xx p 1) (xx s 1))
  all_goals (try simp only [nl m s p, nr m s p, nh m s p, ng m s p, rd_comm s p])
  all_goals ring
lemma t311_0 : ∑<nL p, ∑<nL s, Zm 3 (p) (s) * ((1) * (ga m p s)) = ∑<nL a, ∑<nL b, (1) * (Zm 3 (a) (b)) * ga m a b := by
  prm [0, 1]
  all_goals (try exp_sum)
  refine sc fun _ _ => sc fun _ _ => ?_
  --> x✝³ : ℕ;  x✝² : x✝³ < nL;  x✝¹ : ℕ;  x✝ : x✝¹ < nL
  --> ⊢ Zm 3 x✝³ x✝¹ * (1 * ga m x✝³ x✝¹) = 1 * Zm 3 x✝³ x✝¹ * ga m x✝³ x✝¹
  ring
lemma b311 : ∑<nL p, ∑<nL s, Zm 3 (p) (s) * ((1) * (ga m p s)) = (∑<nL a, ∑<nL b, (1) * (Zm 3 (a) (b)) * ga m a b) := by
  simp only [mul_add, sum_add_distrib, t311_0]
lemma id322 (p s : ℕ) : IP (vC m p) (vC m s) = (2) * (rd p s * (1)) + (-1) * (ga m p s) := by
  fock m
  --> ⊢ 0 + 0 + (rd p s - m.γ (xx s 0) (xx p 0)) + (rd p s - m.γ (xx s 1) (xx p 1)) = 2 * (rd p s * 1) + -1 * (m.γ (xx p 0) (xx s 0) + m.γ (xx p 1) (xx s 1))
  all_goals (try simp only [nl m s p, nr m s p, nh m s p, ng m s p, rd_comm s p])
  --> ⊢ 0 + 0 + (rd p s - m.γ (xx p 0) (xx s 0)) + (rd p s - m.γ (xx p 1) (xx s 1)) = …
  all_goals ring
lemma t322_0 : ∑<nL p, ∑<nL s, Zm 3 (nL + p) (nL + s) * ((2) * (rd p s * (1))) = (2) * (∑<nL p, Zm 3 (nL + p) (nL + p)) * 1 := by
  prm [0, 1]
  all_goals (try exp_sum)
  --> ⊢ … = ∑ i ∈ range nL, 2 * Zm 3 (nL + i) (nL + i) * 1
  refine sc fun _ _ => ?_
  --> x✝¹ : ℕ;  x✝ : x✝¹ < nL
  --> ⊢ ∑ s ∈ range nL, Zm 3 (nL + x✝¹) (nL + s) * (2 * (rd x✝¹ s * 1)) = 2 * Zm 3 (nL + x✝¹) (nL + x✝¹) * 1
  simp [rd, *] <;> ring
lemma t322_1 : ∑<nL p, ∑<nL s, Zm 3 (nL + p) (nL + s) * ((-1) * (ga m p s)) = ∑<nL a, ∑<nL b, (-1) * (Zm 3 (nL + a) (nL + b)) * ga m a b := by
  prm [0, 1]
  all_goals (try exp_sum)
  refine sc fun _ _ => sc fun _ _ => ?_
  --> x✝³ : ℕ;  x✝² : x✝³ < nL;  x✝¹ : ℕ;  x✝ : x✝¹ < nL
  --> ⊢ Zm 3 (nL + x✝³) (nL + x✝¹) * (-1 * ga m x✝³ x✝¹) = -1 * Zm 3 (nL + x✝³) (nL + x✝¹) * ga m x✝³ x✝¹
  ring
lemma b322 : ∑<nL p, ∑<nL s, Zm 3 (nL + p) (nL + s) * ((2) * (rd p s * (1)) + (-1) * (ga m p s)) = ((2) * (∑<nL p, Zm 3 (nL + p) (nL + p)) * 1) + (∑<nL a, ∑<nL b, (-1) * (Zm 3 (nL + a) (nL + b)) * ga m a b) := by
  simp only [mul_add, sum_add_distrib, t322_0, t322_1]
lemma id600 (p r : ℕ) : IP (vC m p) (vC m r) = (2) * (rd p r * (1)) + (-1) * (ga m p r) := by
  fock m
  all_goals (try simp only [nl m r p, nr m r p, nh m r p, ng m r p, rd_comm r p])
  all_goals ring
lemma t600_0 : ∑<nL p, ∑<nL r, Zm 6 (p) (r) * ((2) * (rd p r * (1))) = (2) * (∑<nL p, Zm 6 (p) (p)) * 1 := by
  prm [0, 1]
  all_goals (try exp_sum)
  --> ⊢ ∑ p ∈ range nL, ∑ r ∈ range nL, Zm 6 p r * (2 * (rd p r * 1)) = ∑ i ∈ range nL, 2 * Zm 6 i i * 1
  refine sc fun _ _ => ?_
  --> x✝¹ : ℕ;  x✝ : x✝¹ < nL  ⊢ ∑ r ∈ range nL, Zm 6 x✝¹ r * (2 * (rd x✝¹ r * 1)) = 2 * Zm 6 x✝¹ x✝¹ * 1
  simp [rd, *] <;> ring
lemma t600_1 : ∑<nL p, ∑<nL r, Zm 6 (p) (r) * ((-1) * (ga m p r)) = ∑<nL a, ∑<nL b, (-1) * (Zm 6 (a) (b)) * ga m a b := by
  prm [0, 1]
  all_goals (try exp_sum)
  refine sc fun _ _ => sc fun _ _ => ?_
  --> x✝³ : ℕ;  x✝² : x✝³ < nL;  x✝¹ : ℕ;  x✝ : x✝¹ < nL
  --> ⊢ Zm 6 x✝³ x✝¹ * (-1 * ga m x✝³ x✝¹) = -1 * Zm 6 x✝³ x✝¹ * ga m x✝³ x✝¹
  ring
lemma b600 : ∑<nL p, ∑<nL r, Zm 6 (p) (r) * ((2) * (rd p r * (1)) + (-1) * (ga m p r)) = ((2) * (∑<nL p, Zm 6 (p) (p)) * 1) + (∑<nL a, ∑<nL b, (-1) * (Zm 6 (a) (b)) * ga m a b) := by
  simp only [mul_add, sum_add_distrib, t600_0, t600_1]
lemma t400_0 : ∑<nL p, ∑<nL r, Zm 4 (p) (r) * ((7) * (ga m p r)) = ∑<nL a, ∑<nL b, (7) * (Zm 4 (a) (b)) * ga m a b := by
  prm [0, 1]
  all_goals (try exp_sum)
  refine sc fun _ _ => sc fun _ _ => ?_
  --> x✝³ : ℕ;  x✝² : x✝³ < nL;  x✝¹ : ℕ;  x✝ : x✝¹ < nL
  --> ⊢ Zm 4 x✝³ x✝¹ * (7 * ga m x✝³ x✝¹) = 7 * Zm 4 x✝³ x✝¹ * ga m x✝³ x✝¹
  ring
lemma b400 : ∑<nL p, ∑<nL r, Zm 4 (p) (r) * ((7) * (ga m p r)) = (∑<nL a, ∑<nL b, (7) * (Zm 4 (a) (b)) * ga m a b) := by
  simp only [mul_add, sum_add_distrib, t400_0]
lemma t500_0 : ∑<nL p, ∑<nL r, Zm 5 (p) (r) * ((16) * (rd p r * (1))) = (16) * (∑<nL p, Zm 5 (p) (p)) * 1 := by
  prm [0, 1]
  all_goals (try exp_sum)
  refine sc fun _ _ => ?_
  simp [rd, *] <;> ring
lemma t500_1 : ∑<nL p, ∑<nL r, Zm 5 (p) (r) * ((-7) * (ga m p r)) = ∑<nL a, ∑<nL b, (-7) * (Zm 5 (a) (b)) * ga m a b := by
  prm [0, 1]
  all_goals (try exp_sum)
  refine sc fun _ _ => sc fun _ _ => ?_
  ring
lemma b500 : ∑<nL p, ∑<nL r, Zm 5 (p) (r) * ((16) * (rd p r * (1)) + (-7) * (ga m p r)) = ((16) * (∑<nL p, Zm 5 (p) (p)) * 1) + (∑<nL a, ∑<nL b, (-7) * (Zm 5 (a) (b)) * ga m a b) := by
  simp only [mul_add, sum_add_distrib, t500_0, t500_1]

lemma contr : psd nL (fun p r => 7 * ga m p r - ∑<nL q, Ga m p q r q) ∧ psd nL fun p r => (16 * (rd p r * 1) + -7 * ga m p r) + ∑<nL q, Ga m p q r q - 2 * (∑<nL q, ga m q q) * rd p r := by
  have hI (t : Fin 2) : ∀ r ∈ (range nL).image (xx · t), r % 2 = t := by simp [xx]; /-> ⊢ ∀ a < nL, ↑t ≤ 1 -/ omega
  have si (t) (f : ℕ → ℝ) : ∑ r ∈ (range nL).image (xx · t), f r = ∑<nL q, f (xx q t) := sum_image fun _ _ _ _ h => by simpa [xx] using h
  have xm (p s) : xx p s % 2 = s := by unfold xx; /-> ⊢ (2 * p + ↑s) % 2 = ↑s -/ omega
  have sc4 (t : Fin 2) : spinCount 8 4 t = 4 := by fin_cases t <;> rfl
  have a (s t : Fin 2) := m.psd_contraction _ (hI t) nL (xx · s)
  --> a : ∀ (s t : Fin 2), psd nL fun i j => (↑(spinCount 8 4 ↑t) - SpinOrbitals.δ (xx j s % 2) ↑t) * m.γ (xx i s) (xx j s) - ∑ r ∈ image (fun x => xx x t) (range nL), m.Γ (xx i s) r (xx j s) r
  have b (s t : Fin 2) := m.psd_outside _ (hI t) nL fun p => m.c (xx p s) m.Ψ
  --> b : ∀ (s t : Fin 2), psd nL fun i j => inner ℝ ((m.c (xx i s)) m.Ψ) ((m.total ↑t) ((m.c (xx j s)) m.Ψ)) - ∑ r ∈ image (fun x => xx x t) (range nL), inner ℝ ((m.a r) ((m.c (xx i s)) m.Ψ)) ((m.a r) ((m.c (xx j s)) m.Ψ))
  constructor
  --> ⊢ psd nL fun p r => 7 * ga m p r - ∑ q ∈ range nL, Ga m p q r q
  · refine psd_congr (psd_add (psd_add (a 0 0) (a 0 1)) (psd_add (a 1 0) (a 1 1))) fun p _ r _ => ?_
    --> p : ℕ;  x✝¹ : p < nL;  r : ℕ;  x✝ : r < nL  ⊢ (long)
    simp only [si, xm, sc4, ga, Ga, Fin.sum_univ_two, sum_add_distrib]; simp [SpinOrbitals.δ]; ring
  --> ⊢ psd nL fun p r => 16 * (rd p r * 1) + -7 * ga m p r + ∑ q ∈ range nL, Ga m p q r q - (2 * ∑ q ∈ range nL, ga m q q) * rd p r
  · refine psd_congr (psd_add (psd_add (b 0 0) (b 0 1)) (psd_add (b 1 0) (b 1 1))) fun p hp r hr => ?_
    --> p : ℕ;  hp : p < nL;  r : ℕ;  hr : r < nL  ⊢ (long)
    simp only [si, m.total_c, m.total_Ψ, map_smul, m.ac, inner_add_right, inner_sub_left, inner_sub_right, real_inner_smul_left, real_inner_smul_right, f10, f4, f5, m.G, m.normal, dxx, xm, sc4, ga, Ga, Fin.sum_univ_two, fun a b c d => (m.Γ_swap_left a (xx r b) c d).trans (congrArg _ (m.Γ_swap_right ..)), nh m r p]
    simp [SpinOrbitals.δ, rd, mul_sub, sum_add_distrib, sum_sub_distrib, hp, hr, ng m r p, eq_comm (a := r) (b := p)]
    split_ifs <;> ring
theorem sos (S : Sos.Facts) (s6 : 6 ≤ nL) : -Z0 ≤ ∑<nL p, ∑<nL q, Md p q * ga m p q + 42 * par 5 * (∑<6 a, ga m a a) + (∑<nq p, ∑<nq q, WW p q * Ga m (p / nL) (p % nL) (q / nL) (q % nL)) / 2 := by
  have h0 := BZ_pos (S.1.1 0 (by simp)) ((∑<nL p, ∑<nL q, sg1 (p * nL + q) (vQ m p q)))
  --> h0 : 0 ≤ ((BZ 0) (∑ p ∈ range nL, ∑ q ∈ range nL, sg1 (p * nL + q) (vQ m p q))) (∑ p ∈ range nL, ∑ q ∈ range nL, sg1 (p * nL + q) (vQ m p q))
  skip
  simp only [LinearMap.map_sum₂] at h0; simp only [map_sum, BZ_sg, id000, idAC, idCA, mul_zero, sum_const_zero] at h0
  --> h0 : 0 ≤ ∑ x ∈ range nL, ∑ x_1 ∈ range nL, ∑ x_2 ∈ range nL, ∑ x_3 ∈ range nL, Zm 0 (x * nL + x_1) (x_2 * nL + x_3) * (4 * (rd x x_2 * (rd x_1 x_3 * 1)) + -2 * (rd x x_3 * (rd x_1 x_2 * 1)) + -2 * (rd x x_2 * ga m x_3 x_1) + -2 * (rd x_1 x_3 * ga m x_2 x) + 1 * (rd x x_3 * ga m x_2 x_1) + 1 * (rd x_1 x_2 * ga m x_3 x) + 1 * Ga m x x_1 x_2 x_3)
  rw [b000] at h0
  have h1 := BZ_pos (S.1.1 1 (by simp)) ((∑<nL p, ∑<nL q, sg1 (p * nL + q) (vG m p q)) + (sg1 (nq) (vI m )))
  --> h1 : 0 ≤ ((BZ 1) (∑ p ∈ range nL, ∑ q ∈ range nL, sg1 (p * nL + q) (vG m p q) + sg1 nq (vI m))) (∑ p ∈ range nL, ∑ q ∈ range nL, sg1 (p * nL + q) (vG m p q) + sg1 nq (vI m))
  simp only [LinearMap.map_add₂] at h1; simp only [map_add] at h1
  --> h1 : 0 ≤ ((BZ 1) (∑ p ∈ range nL, …)) (∑ p ∈ range nL, …) + ((BZ 1) (∑ p ∈ range nL, ∑ q ∈ range nL, sg1 (p * nL + q) (vG m p q))) (sg1 nq (vI m)) + (((BZ 1) (sg1 nq (vI m))) (∑ p ∈ range nL, ∑ q ∈ range nL, sg1 (p * nL + q) (vG m p q)) + ((BZ 1) (sg1 nq (vI m))) (sg1 nq (vI m)))
  simp only [LinearMap.map_sum₂] at h1; simp only [map_sum, BZ_sg, id100, id101, id110, id111, idAC, idCA, mul_zero, sum_const_zero] at h1
  --> h1 : 0 ≤ ∑ x ∈ range nL, ∑ x_1 ∈ range nL, ∑ x_2 ∈ range nL, ∑ x_3 ∈ range nL, Zm 1 (x * nL + x_1) (x_2 * nL + x_3) * (1 * (rd x_1 x_3 * ga m x x_2) + 1 * Ga m x x_3 x_1 x_2) + ∑ x ∈ range nL, ∑ x_1 ∈ range nL, Zm 1 (x * nL + x_1) nq * (1 * ga m x x_1) + (∑ x ∈ range nL, ∑ x_1 ∈ range nL, Zm 1 nq (x * nL + x_1) * (1 * ga m x x_1) + Zm 1 nq nq * (1 * 1))
  rw [b100, b101, b110, b111] at h1
  --> h1 : 0 ≤ ∑ a ∈ range nL, ∑ b ∈ range nL, (1 * ∑ q ∈ range nL, Zm 1 (a * nL + q) (b * nL + q)) * ga m a b + ∑ a ∈ range nL, ∑ b ∈ range nL, ∑ c ∈ range nL, ∑ d ∈ range nL, 1 * Zm 1 (a * nL + c) (d * nL + b) * Ga m a b c d + ∑ a ∈ range nL, ∑ b ∈ range nL, 1 * Zm 1 (a * nL + b) nq * ga m a b + (∑ a ∈ range nL, ∑ b ∈ range nL, 1 * Zm 1 nq (a * nL + b) * ga m a b + 1 * Zm 1 nq nq * 1)
  have h2 := BZ_pos (S.1.1 2 (by simp)) ((∑<nL p, ∑<nL q, sg1 (p * nL + q) (vT m p q)))
  --> h2 : 0 ≤ ((BZ 2) (∑ p ∈ range nL, ∑ q ∈ range nL, sg1 (p * nL + q) (vT m p q))) (∑ p ∈ range nL, ∑ q ∈ range nL, sg1 (p * nL + q) (vT m p q))
  skip
  simp only [LinearMap.map_sum₂] at h2; simp only [map_sum, BZ_sg, id200, idAC, idCA, mul_zero, sum_const_zero] at h2
  --> h2 : 0 ≤ ∑ x ∈ range nL, ∑ x_1 ∈ range nL, ∑ x_2 ∈ range nL, ∑ x_3 ∈ range nL, Zm 2 (x * nL + x_1) (x_2 * nL + x_3) * (1.5 * (rd x_1 x_3 * ga m x x_2) + -0.5 * Ga m x x_3 x_1 x_2 + -1 * Ga m x x_3 x_2 x_1)
  rw [b200] at h2
  --> h2 : 0 ≤ ∑ a ∈ range nL, ∑ b ∈ range nL, (1.5 * ∑ q ∈ range nL, Zm 2 (a * nL + q) (b * nL + q)) * ga m a b + ∑ a ∈ range nL, ∑ b ∈ range nL, ∑ c ∈ range nL, ∑ d ∈ range nL, -0.5 * Zm 2 (a * nL + c) (d * nL + b) * Ga m a b c d + ∑ a ∈ range nL, ∑ b ∈ range nL, ∑ c ∈ range nL, ∑ d ∈ range nL, -1 * Zm 2 (a * nL + d) (c * nL + b) * Ga m a b c d
  have h3 := BZ_pos (S.1.1 3 (by simp)) ((∑<nL p, ∑<nL q, ∑<nL r, sg1 (ti p q r) (vX m p q r)) + (∑<nL p, sg1 (p) (vA m p)) + (∑<nL p, sg1 (nL + p) (vC m p)))
  --> h3 : 0 ≤ ((BZ 3) (∑ p ∈ range nL, ∑ q ∈ range nL, ∑ r ∈ range nL, sg1 (ti p q r) (vX m p q r) + ∑ p ∈ range nL, sg1 p (vA m p) + ∑ p ∈ range nL, sg1 (nL + p) (vC m p))) (∑ p ∈ range nL, ∑ q ∈ range nL, ∑ r ∈ range nL, sg1 (ti p q r) (vX m p q r) + ∑ p ∈ range nL, sg1 p (vA m p) + ∑ p ∈ range nL, sg1 (nL + p) (vC m p))
  simp only [LinearMap.map_add₂] at h3; simp only [map_add] at h3
  simp only [LinearMap.map_sum₂] at h3; simp only [map_sum, BZ_sg, id300, id301, id302, id310, id320, id311, id322, idAC, idCA, mul_zero, sum_const_zero] at h3
  rw [b300, b301, b302, b310, b320, b311, b322] at h3
  have h6 := BZ_pos (S.1.1 6 (by simp)) ((∑<nL p, sg1 (p) (vC m p)))
  --> h6 : 0 ≤ ((BZ 6) (∑ p ∈ range nL, sg1 p (vC m p))) (∑ p ∈ range nL, sg1 p (vC m p))
  skip
  simp only [LinearMap.map_sum₂] at h6; simp only [map_sum, BZ_sg, id600, idAC, idCA, mul_zero, sum_const_zero] at h6
  --> h6 : 0 ≤ ∑ x ∈ range nL, ∑ x_1 ∈ range nL, Zm 6 x x_1 * (2 * (rd x x_1 * 1) + -1 * ga m x x_1)
  rw [b600] at h6

  --> h6 : 0 ≤ (2 * ∑ p ∈ range nL, Zm 6 p p) * 1 + ∑ a ∈ range nL, ∑ b ∈ range nL, -1 * Zm 6 a b * ga m a b
  have zs (c i j) : Zm c i j = Zm c j i := by simp only [Zm, and_comm, max_comm, min_comm]
  have h4 := psd_trace (contr m).1 (S.1.2.1 ▸ S.1.1 4 (by simp)) fun _ _ _ _ => zs ..
  --> h4 : 0 ≤ ∑ i ∈ range nL, ∑ j ∈ range nL, (7 * ga m i j - ∑ q ∈ range nL, Ga m i q j q) * Zm 4 i j
  have h5 := psd_trace (contr m).2 (S.1.2.2 ▸ S.1.1 5 (by simp)) fun _ _ _ _ => zs ..
  --> h5 : 0 ≤ ∑ i ∈ range nL, ∑ j ∈ range nL, (16 * (rd i j * 1) + -7 * ga m i j + ∑ q ∈ range nL, Ga m i q j q - (2 * ∑ q ∈ range nL, ga m q q) * rd i j) * Zm 5 i j
  simp only [mul_comm _ (Zm _ _ _), mul_sub, mul_add (Zm _ _ _) (_ + _), sum_add_distrib, sum_sub_distrib] at h4 h5
  --> h4 : 0 ≤ ∑ x ∈ range nL, ∑ x_1 ∈ range nL, Zm 4 x x_1 * (7 * ga m x x_1) - ∑ x ∈ range nL, ∑ x_1 ∈ range nL, Zm 4 x x_1 * ∑ q ∈ range nL, Ga m x q x_1 q
  --> h5 : 0 ≤ ∑ x ∈ range nL, ∑ x_1 ∈ range nL, Zm 5 x x_1 * (16 * (rd x x_1 * 1) + -7 * ga m x x_1) + ∑ x ∈ range nL, ∑ x_1 ∈ range nL, Zm 5 x x_1 * ∑ q ∈ range nL, Ga m x q x_1 q - ∑ x ∈ range nL, ∑ x_1 ∈ range nL, Zm 5 x x_1 * ((2 * ∑ q ∈ range nL, ga m q q) * rd x x_1)
  rw [b400] at h4; rw [b500] at h5
  --> h4 : 0 ≤ ∑ a ∈ range nL, ∑ b ∈ range nL, 7 * Zm 4 a b * ga m a b - …
  --> h5 : 0 ≤ (16 * ∑ p ∈ range nL, Zm 5 p p) * 1 + ∑ a ∈ range nL, ∑ b ∈ range nL, -7 * Zm 5 a b * ga m a b + … - …
  have r2 := IP_pos S.2.1 (vA m)
  --> r2 : 0 ≤ ∑ i ∈ range nL, ∑ j ∈ range nL, R2m i j * (IP (vA m i)) (vA m j)
  have r4 := IP_pos S.2.2.1 fun P => vP m (P / nL) (P % nL)
  --> r4 : 0 ≤ ∑ i ∈ range nq, ∑ j ∈ range nq, (R4m (i / nL) (i % nL) (j / nL) (j % nL) + R4m (i % nL) (i / nL) (j % nL) (j / nL)) * (IP (vP m (i / nL) (i % nL))) (vP m (j / nL) (j % nL))
  have idP (p q r s) : IP (vP m p q) (vP m r s) = Ga m p q r s := by fock m; /-> ⊢ m.Γ (xx p 0) (xx q 0) (xx r 0) (xx s 0) + m.Γ (xx p 0) (xx q 1) (xx r 0) (xx s 1) + m.Γ (xx p 1) (xx q 0) (xx r 1) (xx s 0) + m.Γ (xx p 1) (xx q 1) (xx r 1) (xx s 1) = m.Γ (xx p 0) (xx q 0) (xx r 0) (xx s 0) + m.Γ (xx p 0) (xx q 1) (xx r 0) (xx s 1) + (m.Γ (xx p 1) (xx q 0) (xx r 1) (xx s 0) + m.Γ (xx p 1) (xx q 1) (xx r 1) (xx s 1)) -/ ring
  have fl (f : ℕ → ℕ → ℕ → ℕ → ℝ) : ∑<nq P, ∑<nq Q, f (P / nL) (P % nL) (Q / nL) (Q % nL) = ∑<nL p, ∑<nL q, ∑<nL r, ∑<nL s, f p q r s := by
    rw [← sum_q]; /-> ⊢ … = ∑ P ∈ range nq, ∑ r ∈ range nL, ∑ s ∈ range nL, f (P / nL) (P % nL) r s -/ exact sc fun _ _ => sum_q _
  simp only [idP] at r4; rw [fl fun p q r s => (R4m p q r s + R4m q p s r) * Ga m p q r s] at r4
  --> r4 : 0 ≤ ∑ p ∈ range nL, ∑ q ∈ range nL, ∑ r ∈ range nL, ∑ s ∈ range nL, (R4m p q r s + R4m q p s r) * Ga m p q r s
  have sy : ∑<nL p, ∑<nL q, ∑<nL r, ∑<nL s, R4m q p s r * Ga m p q r s = ∑<nL p, ∑<nL q, ∑<nL r, ∑<nL s, R4m p q r s * Ga m p q r s := by
    prm [1,0,3,2]; refine sc fun p _ => sc fun q _ => sc fun r _ => sc fun s _ => ?_
    --> p : ℕ;  x✝³ : p < nL;  q : ℕ;  x✝² : q < nL;  r : ℕ;  x✝¹ : r < nL;  s : ℕ;  x✝ : s < nL
    --> ⊢ R4m p q r s * Ga m q p s r = R4m p q r s * Ga m p q r s
    simp only [Ga, Fin.sum_univ_two, nl m q p, nr m s r]; /-> ⊢ R4m p q r s * (- -m.Γ (xx p 0) (xx q 0) (xx r 0) (xx s 0) + - -m.Γ (xx p 1) (xx q 0) (xx r 1) (xx s 0) + (- -m.Γ (xx p 0) (xx q 1) (xx r 0) (xx s 1) + - -m.Γ (xx p 1) (xx q 1) (xx r 1) (xx s 1))) = R4m p q r s * (m.Γ (xx p 0) (xx q 0) (xx r 0) (xx s 0) + m.Γ (xx p 0) (xx q 1) (xx r 0) (xx s 1) + (m.Γ (xx p 1) (xx q 0) (xx r 1) (xx s 0) + m.Γ (xx p 1) (xx q 1) (xx r 1) (xx s 1))) -/ ring
  simp only [add_mul, sum_add_distrib] at r4; rw [sy] at r4
  --> r4 : 0 ≤ ∑ x ∈ range nL, ∑ x_1 ∈ range nL, ∑ x_2 ∈ range nL, ∑ x_3 ∈ range nL, R4m x x_1 x_2 x_3 * Ga m x x_1 x_2 x_3 + ∑ p ∈ range nL, ∑ q ∈ range nL, ∑ r ∈ range nL, ∑ s ∈ range nL, R4m p q r s * Ga m p q r s
  have w := fl fun p q r s => WW (p * nL + q) (r * nL + s) * Ga m p q r s
  --> w : ∑ P ∈ range nq, ∑ Q ∈ range nq, WW (P / nL * nL + P % nL) (Q / nL * nL + Q % nL) * Ga m (P / nL) (P % nL) (Q / nL) (Q % nL) = ∑ p ∈ range nL, ∑ q ∈ range nL, ∑ r ∈ range nL, ∑ s ∈ range nL, WW (p * nL + q) (r * nL + s) * Ga m p q r s
  simp only [Nat.div_add_mod'] at w; rw [w]
  --> w : ∑ x ∈ range nq, ∑ x_1 ∈ range nq, WW x x_1 * Ga m (x / nL) (x % nL) (x_1 / nL) (x_1 % nL) = …
  --> ⊢ -Z0 ≤ … + (∑ p ∈ range nL, ∑ q ∈ range nL, ∑ r ∈ range nL, ∑ s ∈ range nL, WW (p * nL + q) (r * nL + s) * Ga m p q r s) / 2
  have c (c) : ∑<nL p, ∑<nL q, ∑<nL r, ∑<nL s, Zm c p r * dl q s * Ga m p q r s = ∑<nL p, ∑<nL r, Zm c p r * ∑<nL q, Ga m p q r q := by
    swp 1; exp_sum; /-> ⊢ ∑ x ∈ range nL, ∑ y ∈ range nL, ∑ x_1 ∈ range nL, ∑ s ∈ range nL, Zm c x y * dl x_1 s * Ga m x x_1 y s = ∑ x ∈ range nL, ∑ x_1 ∈ range nL, ∑ i ∈ range nL, Zm c x x_1 * Ga m x i x_1 i -/ exact sc fun _ _ => sc fun _ _ => sc fun _ h => by simp [dl, h]
  have d (f : ℕ → ℝ) : ∑<nL p, ∑<nL q, f p * dl p q * ga m p q = ∑<nL p, f p * ga m p p := sc fun _ h => by simp [dl, h]
  have e (x : ℝ) : ∑<nL p, ∑<nL q, Zm 5 p q * (x * rd p q) = (∑<nL p, Zm 5 p p) * x := by rw [sum_mul]; /-> ⊢ ∑ p ∈ range nL, ∑ q ∈ range nL, Zm 5 p q * (x * rd p q) = ∑ i ∈ range nL, Zm 5 i i * x -/ exact sc fun _ h => by simp [rd, h]
  have g : ∑<nL p, (if p < 6 then 42 * par 5 else 0) * ga m p p = 42 * par 5 * ∑<6 a, ga m a a := by simp only [ite_mul, zero_mul, sum_lt s6, mul_sum]
  rw [e] at h5; simp only [id311, one_mul] at r2
  --> h5 : 0 ≤ … - (∑ p ∈ range nL, Zm 5 p p) * (2 * ∑ q ∈ range nL, ga m q q)
  --> r2 : 0 ≤ ∑ x ∈ range nL, ∑ x_1 ∈ range nL, R2m x x_1 * ga m x x_1
  simp only [R2m, Z2, add_mul, sub_mul, sum_add_distrib, sum_sub_distrib, d, g] at r2; rw [← mul_sum] at r2
  simp only [R4m, Z4, add_mul, sub_mul, sum_add_distrib, sum_sub_distrib, c, div_mul_eq_mul_div, ← sum_div] at r4
  rw [Z0]; /-> ⊢ -(4 * ∑ p ∈ range nL, ∑ q ∈ range nL, Zm 0 (p * nL + q) (p * nL + q) + -2 * ∑ p ∈ range nL, ∑ q ∈ range nL, Zm 0 (p * nL + q) (q * nL + p) + 1 * Zm 1 nq nq + 2 * ∑ p ∈ range nL, Zm 3 (nL + p) (nL + p) + 2 * ∑ p ∈ range nL, Zm 6 p p + 16 * ∑ p ∈ range nL, Zm 5 p p) ≤ … -/ linarith
end Z
end
end

-- Module Low
section
open Finset Real QM Function Numerics
noncomputable section
namespace Z
theorem lower (B : Bas.Facts) (E : Eri.Facts) (O : One.Facts) (F : Gem.Facts) (P : Pair.Facts) (S : Sos.Facts) : Elo ≤ quantity := by
  refine (regular_molecule 8 4 nuclei).le_groundEnergy_iff_states.2 fun ψ ⟨a, b, p, n⟩ => ?_
  --> ψ : (Fin 8 → Space) → ℝ;  x✝ : (molecule 8 4 nuclei).IsState ψ;  a : ContDiff ℝ (↑⊤) ψ
  --> b : HasCompactSupport ψ;  p : (molecule 8 4 nuclei).Allowed ψ;  n : ∫ (x : Fin 8 → Space), ψ x ^ 2 = 1
  --> ⊢ Elo ≤ (molecule 8 4 nuclei).energy ψ
  have t : Test ψ := ⟨a, b⟩
  obtain ⟨s1, s2, s3, -⟩ := szs B
  --> s1 : 6 ≤ nL;  s2 : nL ≤ nC;  s3 : nC ≤ nb
  let Ψ : VN := ⟨ψ, rapidN t.trial.rapid⟩
  obtain ⟨m, h1, h2⟩ := exists_spinOrbitals (up := 4) (n := 2 * nL) (f := fun p => (fo (p / 2)).1) (· % 2) (by simp) p t.trial.rapid n (fun _ _ => (fo_tr _).rapid)
    (psd_congr (A := fun _ _ => 0) (by simp [psd]) fun i _ j _ => by
      --> i : ℕ;  x✝¹ : i < 2 * nL;  j : ℕ;  x✝ : j < 2 * nL
      --> ⊢ 0 = SpinOrbitals.δ i j - SpinOrbitals.δ (i % 2) (j % 2) * ∫ (y : Space), ↑(fo (i / 2)) y * ↑(fo (j / 2)) y
      rw [← ip_def, fo_on B _ (by omega) _ (by omega)]; unfold SpinOrbitals.δ rd; /-> ⊢ 0 = (if i = j then 1 else 0) - (if i % 2 = j % 2 then 1 else 0) * if i / 2 = j / 2 then 1 else 0 -/ split_ifs <;> first | omega | simp)
  --> m : SpinOrbitals (fun x => x % 2) (spinCount 8 4)
  --> h1 : ∀ p < 2 * nL, ∀ q < 2 * nL, p % 2 = q % 2 → m.γ p q = spinRdm₁ 4 ψ (p % 2) ↑(fo (p / 2)) ↑(fo (q / 2))
  --> h2 : ∀ p < 2 * nL, ∀ q < 2 * nL, ∀ r < 2 * nL, ∀ s < 2 * nL, p % 2 = r % 2 → q % 2 = s % 2 → m.Γ p q r s = spinRdm₂ 4 ψ (p % 2) (q % 2) ↑(fo (p / 2)) ↑(fo (q / 2)) ↑(fo (r / 2)) ↑(fo (s / 2))
  have xm (p s) : xx p s % 2 = s := by unfold xx; omega
  have xd (p s) : xx p s / 2 = p := by unfold xx; /-> ⊢ (2 * p + ↑s) / 2 = p -/ omega
  have xl {p} (h : p < nL) (s) : xx p s < 2 * nL := by unfold xx; /-> ⊢ 2 * p + ↑s < 2 * nL -/ omega
  have e1 {p q} (hp : p < nL) (hq : q < nL) : ∑ i, g1 Ψ i (fo p) (fo q) = ga m p q := by
    rw [sum_by_spin 4, sum_range, ga]; refine sum_congr rfl fun s _ => ?_
    --> s : Fin 2;  x✝ : s ∈ univ  ⊢ ∑ i with spin 4 i = ↑s, g1 Ψ i (fo p) (fo q) = m.γ (xx p s) (xx q s)
    rw [h1 _ (xl hp s) _ (xl hq s) (by simp only [xm])]; simp only [xm, xd]; refine sum_congr rfl fun i _ => ?_
    --> i : Fin 8;  x✝ : i ∈ {i | spin 4 i = ↑s}  ⊢ g1 Ψ i (fo p) (fo q) = rdm₁ ψ i ↑(fo p) ↑(fo q)
    rw [g1, ipN_def, rdm₁]; congr 1; ext x; simp only [R1, ip_def, s1_ap, Ψ]; /-> x : Cf  ⊢ ψ x * ((∫ (x_1 : Space), ↑(fo q) x_1 * ψ (update x i x_1)) * ↑(fo p) (x i)) = ↑(fo p) (x i) * ψ x * ∫ (x_1 : Space), ↑(fo q) x_1 * ψ (update x i x_1) -/ ring
  have e2 {p q r s} (hp : p < nL) (hq : q < nL) (hr : r < nL) (hs : s < nL) : ∑ i, ∑ j ∈ univ.erase i, g2 Ψ i j (ten (fo p) (fo q)) (ten (fo r) (fo s)) = Ga m p q r s := by
    rw [sum_by_spin 4, sum_range, Ga]; refine sum_congr rfl fun u _ => ?_
    --> u : Fin 2;  x✝ : u ∈ univ
    --> ⊢ ∑ i with spin 4 i = ↑u, … = ∑ u_1, m.Γ (xx p u) (xx q u_1) (xx r u) (xx s u_1)
    simp only [fun v => h2 _ (xl hp u) _ (xl hq v) _ (xl hr u) _ (xl hs v) (by simp only [xm]) (by simp only [xm]), xm, xd, spinRdm₂]
    --> ⊢ … = ∑ x, ∑ x_1 with spin 4 x_1 = ↑u, ∑ x with spin 4 x = ↑x ∧ x ≠ x_1, rdm₂ ψ x_1 x (fun y => ↑(fo p) (y 0) * ↑(fo q) (y 1)) fun y => ↑(fo r) (y 0) * ↑(fo s) (y 1)
    rw [sum_comm (s := (univ : Finset (Fin 2)))]; refine sum_congr rfl fun i _ => ?_
    --> i : Fin 8;  x✝ : i ∈ {i | spin 4 i = ↑u}  ⊢ … = ∑ x, ∑ x with spin 4 x = ↑x ∧ x ≠ i, rdm₂ ψ i x … …
    rw [← filter_ne', sum_filter, sum_by_spin 4, sum_range]; refine sum_congr rfl fun v _ => ?_
    --> v : Fin 2;  x✝ : v ∈ univ
    --> ⊢ (∑ i_1 with spin 4 i_1 = ↑v, if i_1 ≠ i then g2 Ψ i i_1 ((ten (fo p)) (fo q)) ((ten (fo r)) (fo s)) else 0) = ∑ x with spin 4 x = ↑v ∧ x ≠ i, …
    rw [← sum_filter, filter_filter]; refine sum_congr rfl fun j hj => ?_
    --> j : Fin 8;  hj : j ∈ {x | spin 4 x = ↑v ∧ x ≠ i}
    --> ⊢ g2 Ψ i j ((ten (fo p)) (fo q)) ((ten (fo r)) (fo s)) = rdm₂ ψ i j … …
    have h := (mem_filter.1 hj).2.2
    --> h : j ≠ i
    rw [g2, dif_pos h, ipN_def, rdm₂]; congr 1; ext x
    --> x : Cf
    --> ⊢ ↑Ψ x * ↑(R2 h ((ten (fo p)) (fo q)) ((ten (fo r)) (fo s)) Ψ) x = ↑(fo p) (![x i, x j] 0) * ↑(fo q) (![x i, x j] 1) * ψ x * ∫ (y : Config 2), ↑(fo r) (y 0) * ↑(fo s) (y 1) * ψ (update (update x i (y 0)) j (y 1))
    have I : Integrable fun y : Config 2 => (fo r).1 (y 0) * (fo s).1 (y 1) * ψ (update (update x i (y 0)) j (y 1)) := by
      have := fo_tr r; have := fo_tr s
      --> this✝ : Trial ↑(fo r);  this : Trial ↑(fo s)
      exact (Rapid.mul_slow (f := fun y : Config 2 => (fo r).1 (y 0) * (fo s).1 (y 1)) (by fun_prop) (Bd.slow ((dm Ψ).bN.comp (T := fun y : Config 2 => update (update x i (y 0)) j (y 1)) (by fun_prop)))).integrable
    rw [(integral_two_particles I).2]; simp [R2, ip2_def, u2, update_comm h, Ψ]; /-> ⊢ ψ x * ((∫ (z : Space) (y : Space), ↑(fo r) y * ↑(fo s) z * ψ (update (update x i y) j z)) * (↑(fo p) (x i) * ↑(fo q) (x j))) = ↑(fo p) (x i) * ↑(fo q) (x j) * ψ x * ∫ (z : Space) (y : Space), ↑(fo r) y * ↑(fo s) z * ψ (update (update x i y) j z) -/ ring
  have l := lowr B E O F P Ψ t n
  --> l : 22.5 + 8 * (par 2 - 42 * par 5) - 28 * 1e-5 + ∑ p ∈ range nL, ∑ q ∈ range nL, Md p q * ∑ i, g1 Ψ i (fo p) (fo q) + 42 * par 5 * ∑ a ∈ range 6, ∑ i, g1 Ψ i (fo a) (fo a) + (∑ p ∈ range nq, ∑ q ∈ range nq, WW p q * ∑ i, ∑ j ∈ univ.erase i, g2 Ψ i j (ee p) (ee q)) / 2 ≤ (molecule 8 4 nuclei).energy ↑Ψ
  rw [sc (n := nL) fun p hp => sc fun q hq => by rw [e1 hp hq], sc (n := 6) fun a _ => e1 (p := a) (q := a) (by omega) (by omega),
    sc (n := nq) fun p hp => sc fun q hq => by rw [ee, ee, e2 (dmq hp).1 (dmq hp).2 (dmq hq).1 (dmq hq).2]] at l
  --> l : … + ∑ i ∈ range nL, ∑ i_1 ∈ range nL, Md i i_1 * ga m i i_1 + 42 * par 5 * ∑ i ∈ range 6, ga m i i + (∑ i ∈ range nq, ∑ i_1 ∈ range nq, WW i i_1 * Ga m (i / nL) (i % nL) (i_1 / nL) (i_1 % nL)) / 2 ≤ (molecule 8 4 nuclei).energy ↑Ψ
  refine le_trans ?_ l; have := sos m S s1; rw [Elo]; linarith
end Z
end
end

-- Module Main
def Main.Facts : Prop :=
  ((Numerics.«Eup») ≤ (-(185.69993 : ℝ))) ∧
  ((-(185.84238 : ℝ)) ≤ Numerics.«Elo») ∧
  True
theorem Facts.Bas (h : _root_.Facts) : Bas.Facts :=
  ⟨h.1, h.2.1, h.2.2.1, h.2.2.2.1, h.2.2.2.2.1, trivial⟩
theorem Facts.Eri (h : _root_.Facts) : Eri.Facts :=
  ⟨h.2.2.2.2.2.1, h.2.2.2.2.2.2.1, trivial⟩
theorem Facts.Up (h : _root_.Facts) : Up.Facts :=
  ⟨h.2.2.2.2.2.2.2.1, h.2.2.2.2.2.2.2.2.1, trivial⟩
theorem Facts.One (h : _root_.Facts) : One.Facts := …  -- left out, as it's much like another proof
theorem Facts.Gem (h : _root_.Facts) : Gem.Facts :=
  ⟨h.2.2.2.2.2.2.2.2.2.2.2.2.2.2.2.1, h.2.2.2.2.2.2.2.2.2.2.2.2.2.2.2.2.1, h.2.2.2.2.2.2.2.2.2.2.2.2.2.2.2.2.2.1, h.2.2.2.2.2.2.2.2.2.2.2.2.2.2.2.2.2.2.1, h.2.2.2.2.2.2.2.2.2.2.2.2.2.2.2.2.2.2.2.1, trivial⟩
theorem Facts.Pair (h : _root_.Facts) : Pair.Facts := …  -- left out, as it's much like another proof
theorem Facts.Sos (h : _root_.Facts) : Sos.Facts := …  -- left out, as it's much like another proof
theorem Facts.Main (h : _root_.Facts) : Main.Facts :=
  ⟨h.2.2.2.2.2.2.2.2.2.2.2.2.2.2.2.2.2.2.2.2.2.2.2.2.2.2.2.1, h.2.2.2.2.2.2.2.2.2.2.2.2.2.2.2.2.2.2.2.2.2.2.2.2.2.2.2.2.1, trivial⟩
section
theorem main : Facts → Claim (-185.84238) ∧ ¬Claim (-185.69993) :=
  fun h => ⟨le_trans h.Main.2.1 (Z.lower h.Bas h.Eri h.One h.Gem h.Pair h.Sos),
    not_le.2 ((Z.upper h.Bas h.Eri h.Up).trans_le h.Main.1)⟩
end
```
